# Rate-distortion function of a binary Markov source: bounds proved in Lean

## Problem

A source emits bits. The first is uniform, and each later one differs from the one before with probability 1/25, independently. The number is the rate-distortion function at Hamming distortion 1/16: the limit, per source bit, of the least mutual information in bits between a block of the source and a reproduction that is wrong in at most a sixteenth of its places on average.

## Result

The exact value is between 0.0839927559666220 and 0.08399275668921933. The bounds differ by 8.6e-9 of the upper one. This result is probabilistic: some of the numerical facts use random numbers, and the proof shows that the chance of a false bound passing is at most 10⁻⁹.

## The claim in Lean 4

```lean
import Mathlib

namespace Problem

noncomputable section

abbrev Word (n : ℕ) := Fin (n + 1) → Bool

def source {n : ℕ} (x : Word n) : ℝ :=
  1 / 2 * ∏ i : Fin n, if x i.castSucc = x i.succ then 24 / 25 else 1 / 25

/-- `W x y` is the probability that `x` is reproduced as `y`. -/
def Faithful (n : ℕ) (W : Word n → Word n → ℝ) : Prop :=
  (∀ x, W x ∈ stdSimplex ℝ (Word n)) ∧
    ∑ x, ∑ y, source x * W x y * (hammingDist x y : ℝ) ≤ ((n : ℝ) + 1) / 16

def information (n : ℕ) (W : Word n → Word n → ℝ) : ℝ :=
  ∑ x, ∑ y, source x * W x y * Real.logb 2 (W x y / ∑ x', source x' * W x' y)

def blockRate (n : ℕ) : ℝ := sInf (information n '' {W | Faithful n W})

end

end Problem

noncomputable def value : ℝ :=
  Filter.limsup (fun n : ℕ => Problem.blockRate n / ((n : ℝ) + 1)) Filter.atTop

def Lower (b : ℝ) : Prop := b ≤ value

def Upper (b : ℝ) : Prop := value ≤ b
```

## Numerical facts for the lower bound

The proof assumes some finite numerical facts, as the proposition `Facts`, with their definitions in the namespace `Numerics`. They were checked in ball arithmetic by a generated program, which isn't shown.

Some assertions are random. `Passes d` says that those hold for a draw `d` of independent uniform numbers, whose law is `Chance.law`. Of them, `Facts` says only that they hold with probability above 10⁻⁹.

## Proof for the lower bound

Comments that start with `-->` or `/->` are Lean's own output: what is new in the first goal and its hypotheses before the next tactic, apart from very long entries. In them, … is a subterm that hasn't changed since that goal or hypothesis was last shown.

```lean
set_option Elab.async false
section -- Lo.Norm


/-! Euclidean and Frobenius norms, and the Lorentz cone. -/
noncomputable section
namespace RD
open Finset Matrix

variable {ι : Type} [Fintype ι]

@[irreducible] def nrm : Seminorm ℝ (ι → ℝ) :=
  (normSeminorm ℝ (EuclideanSpace ℝ ι)).comp (WithLp.linearEquiv 2 ℝ (ι → ℝ)).symm.toLinearMap

theorem nrm_eq (x : ι → ℝ) : nrm x = √(∑ i, x i ^ 2) := by simp [nrm, EuclideanSpace.norm_eq]

theorem nrm_sq (x : ι → ℝ) : nrm x ^ 2 = ∑ i, x i ^ 2 := by rw [nrm_eq, Real.sq_sqrt (by positivity)]

theorem nrm_mono {x y : ι → ℝ} (h : ∀ i, |x i| ≤ y i) : nrm x ≤ nrm y := by
  simp only [nrm_eq, ← sq_abs (x _)]
  --> ⊢ √(∑ x_1, |x x_1| ^ 2) ≤ √(∑ i, y i ^ 2)
  gcongr
  --> h : ∀ (i : ι), |x✝ i| ≤ y i;  x : ι;  a✝ : x ∈ univ  ⊢ |x✝ x| ≤ y x
  exact h _

theorem abs_le_nrm (x : ι → ℝ) (i : ι) : |x i| ≤ nrm x := by
  rw [nrm_eq]
  --> ⊢ |x i| ≤ √(∑ i, x i ^ 2)
  exact Real.abs_le_sqrt (single_le_sum (f := fun i => x i ^ 2) (fun _ _ => sq_nonneg _) (mem_univ i))

theorem nrm_pos {x : ι → ℝ} (h : x ≠ 0) : 0 < nrm x := by
  obtain ⟨i, hi⟩ := Function.ne_iff.1 h
  --> i : ι;  hi : x i ≠ 0 i
  exact (abs_pos.2 hi).trans_le (abs_le_nrm x i)

theorem abs_dot_le (x y : ι → ℝ) : |x ⬝ᵥ y| ≤ nrm x * nrm y := by
  refine abs_le_of_sq_le_sq ?_ (by positivity)
  --> ⊢ (x ⬝ᵥ y) ^ 2 ≤ (nrm x * nrm y) ^ 2
  rw [mul_pow, nrm_sq, nrm_sq]
  --> ⊢ (x ⬝ᵥ y) ^ 2 ≤ (∑ i, x i ^ 2) * ∑ i, y i ^ 2
  exact sum_mul_sq_le_sq_mul_sq ..

theorem dot_le (x y : ι → ℝ) : x ⬝ᵥ y ≤ nrm x * nrm y := (le_abs_self _).trans (abs_dot_le x y)

section
variable {E : Type} [AddCommGroup E] [Module ℝ E] (n : Seminorm ℝ E)

theorem semi_nonneg (x : E) : 0 ≤ n x := apply_nonneg n x

theorem semi_smul (c : ℝ) (x : E) : n (c • x) = |c| * n x := map_smul_eq_mul n c x

theorem semi_sum {α : Type} (s : Finset α) (f : α → E) : n (∑ i ∈ s, f i) ≤ ∑ i ∈ s, n (f i) :=
  le_sum_of_subadditive n (map_zero n).le (map_add_le_add n) s f

variable {n} {x y z : E} {a b : ℝ}

theorem semi_add (ha : n x ≤ a) (hb : n y ≤ b) (e : z = x + y := by module) : n z ≤ a + b :=
  e ▸ (map_add_le_add n x y).trans (add_le_add ha hb)

theorem semi_sub (ha : n x ≤ a) (hb : n y ≤ b) (e : z = x - y := by module) : n z ≤ a + b :=
  e ▸ (map_sub_le_add n x y).trans (add_le_add ha hb)

theorem semi_mul (c : ℝ) (ha : n x ≤ a) : n (c • x) ≤ |c| * a := by grw [semi_smul, ha]

end

theorem nrm_le_const {x : ι → ℝ} {c : ℝ} [Nonempty ι] (h : ∀ i, |x i| ≤ c) : nrm x ≤ √(Fintype.card ι) * c := by
  grw [nrm_mono h]
  --> ⊢ (nrm fun i => c) ≤ √↑(Fintype.card ι) * c
  simp [nrm_eq, (abs_nonneg _).trans (h Classical.ofNonempty)]

@[irreducible] def fro : Seminorm ℝ (Matrix ι ι ℝ) :=
  nrm.comp ⟨⟨fun A (p : ι × ι) => A p.1 p.2, fun _ _ => rfl⟩, fun _ _ => rfl⟩ (σ₁₂ := .id ℝ)

theorem fro_eq (A : Matrix ι ι ℝ) : fro A = √(∑ i, ∑ j, A i j ^ 2) := by simp [fro, nrm_eq, Fintype.sum_prod_type]; /-> ⊢ √(∑ x, ∑ y, { toFun := fun A p => A p.1 p.2, map_add' := ⋯ } A (x, y) ^ 2) = √(∑ i, ∑ j, A i j ^ 2) -/ rfl

theorem fro_rows (A : Matrix ι ι ℝ) : fro A = nrm fun i => nrm (A i) := by rw [nrm_eq]; /-> ⊢ fro A = √(∑ i, nrm (A i) ^ 2) -/ simp only [nrm_sq, fro_eq]

@[simp] theorem fro_transpose (A : Matrix ι ι ℝ) : fro Aᵀ = fro A := by rw [fro_eq, fro_eq, sum_comm]; /-> ⊢ √(∑ y, ∑ x, Aᵀ x y ^ 2) = √(∑ i, ∑ j, A i j ^ 2) -/ rfl

theorem fro_le {A : Matrix ι ι ℝ} {y : ι → ℝ} (h : ∀ i, nrm (A i) ≤ y i) : fro A ≤ nrm y :=
  (fro_rows A).trans_le (nrm_mono fun i => (abs_of_nonneg (by positivity)).trans_le (h i))

theorem fro_scale (A : Matrix ι ι ℝ) {c : ℝ} (h : 0 ≤ c) : (nrm fun i => nrm (A i) * c) = fro A * c := by
  simp only [mul_comm _ c, fro_rows]
  --> ⊢ (nrm fun i => c * nrm (A i)) = c * nrm fun i => nrm (A i)
  exact (semi_smul nrm c _).trans (by rw [abs_of_nonneg h])

theorem nrm_mulVec (A : Matrix ι ι ℝ) (x : ι → ℝ) : nrm (A *ᵥ x) ≤ fro A * nrm x :=
  (nrm_mono fun i => abs_dot_le (A i) x).trans (fro_scale A (by positivity)).le

theorem nrm_vecMul (x : ι → ℝ) (A : Matrix ι ι ℝ) : nrm (x ᵥ* A) ≤ nrm x * fro A := by
  grw [← mulVec_transpose, nrm_mulVec, fro_transpose, mul_comm]

theorem fro_mul (A B : Matrix ι ι ℝ) : fro (A * B) ≤ fro A * fro B :=
  (fro_le (A := A * B) fun i => nrm_vecMul (A i) B).trans (fro_scale A (by positivity)).le

variable {A A' B B' : Matrix ι ι ℝ} {a b : ℝ}

theorem fro_mul_sub (ha : fro (A' - A) ≤ a) (hb : fro (B' - B) ≤ b) :
    fro (A' * B' - A * B) ≤ fro A' * b + a * (fro B' + b) := by
  have : fro B ≤ fro B' + b := semi_sub le_rfl hb
  have : 0 ≤ a := le_trans (by positivity) ha
  refine semi_add (x := A' * (B' - B)) (y := (A' - A) * B) ?_ ?_ (by noncomm_ring) <;> grw [fro_mul] <;> gcongr

theorem fro_flip (h : fro (A' - A) ≤ a) : fro (A'ᵀ - Aᵀ) ≤ a := by rwa [← transpose_sub, fro_transpose]

theorem fro_mulVec (h : fro (A' - A) ≤ a) (x : ι → ℝ) : nrm (A' *ᵥ x - A *ᵥ x) ≤ a * nrm x := by
  grw [← sub_mulVec, nrm_mulVec, h]

theorem fro_vecMul (h : fro (A' - A) ≤ a) (x : ι → ℝ) : nrm (x ᵥ* A' - x ᵥ* A) ≤ a * nrm x := by
  simpa only [mulVec_transpose] using fro_mulVec (fro_flip h) x

variable [DecidableEq ι]

theorem isUnit_of_near (h : fro (A * B - 1) ≤ 0.001) : IsUnit B := by
  rw [isUnit_iff_isUnit_det, isUnit_iff_ne_zero, Ne, ← exists_mulVec_eq_zero_iff]
  --> ⊢ ¬∃ v, v ≠ 0 ∧ B *ᵥ v = 0
  rintro ⟨x, hx, e⟩
  --> x : ι → ℝ;  hx : x ≠ 0;  e : B *ᵥ x = 0  ⊢ False
  have := fro_mulVec h x
  --> this : nrm ((A * B) *ᵥ x - 1 *ᵥ x) ≤ 1e-3 * nrm x
  simp only [← mulVec_mulVec, e, mulVec_zero, one_mulVec, zero_sub, map_neg_eq_map] at this
  --> this : nrm x ≤ 1e-3 * nrm x
  linarith [nrm_pos hx]

theorem exists_inverse (h : fro (A * B - 1) ≤ 0.001) : ∃ C, B * C = 1 ∧ C * B = 1 ∧ fro C ≤ 1.002 * fro A := by
  obtain ⟨C, h1, h2⟩ := isUnit_iff_exists.1 (isUnit_of_near h)
  --> C : Matrix ι ι ℝ;  h1 : B * C = 1;  h2 : C * B = 1
  have : fro C ≤ _ := semi_sub (le_refl (fro A)) (fro_mul (A * B - 1) C) (by simp [sub_mul, mul_assoc, h1])
  --> this : fro C ≤ fro A + fro (A * B - 1) * fro C
  grw [h] at this
  --> this : fro C ≤ fro A + 1e-3 * fro C
  exact ⟨C, h1, h2, by linarith [semi_nonneg fro C]⟩

variable [Zero ι]

def rest : (ι → ℝ) →ₗ[ℝ] ι → ℝ := .pi fun i => if i = 0 then 0 else .proj i

omit [Fintype ι] in
@[simp] theorem rest_apply (x : ι → ℝ) (i : ι) : rest x i = if i = 0 then 0 else x i := by
  split <;> simp [rest, *]

def side : Seminorm ℝ (ι → ℝ) := nrm.comp rest

theorem side_sq (x : ι → ℝ) : side x ^ 2 = nrm x ^ 2 - x 0 ^ 2 := by
  simp [side, nrm_sq, sum_ite, filter_ne']

theorem side_le (x : ι → ℝ) : side x ≤ nrm x := le_of_sq_le_sq (by nlinarith [side_sq x]) (by positivity)

theorem side_one : side ((1 : Matrix ι ι ℝ) 0) = 0 := by simpa [nrm_sq, one_apply] using side_sq ((1 : Matrix ι ι ℝ) 0)

/-- The dual of the norm whose ball is a cylinder of height `β`. -/
def cyl (β : ℝ) : Seminorm ℝ (ι → ℝ) := (normSeminorm ℝ ℝ).comp (β • LinearMap.proj (R := ℝ) (0 : ι)) + side

theorem cyl_eq (β : ℝ) (x : ι → ℝ) : cyl β x = |β * x 0| + side x := rfl

theorem cyl_le {β c : ℝ} (x : ι → ℝ) (h : 0 ≤ c ∧ β ^ 2 + 1 ≤ c ^ 2 := by norm_num) : cyl β x ≤ c * nrm x := by
  refine le_of_sq_le_sq ?_ (mul_nonneg h.1 (by positivity))
  --> ⊢ (cyl β) x ^ 2 ≤ (c * nrm x) ^ 2
  grw [mul_pow, ← h.2, cyl_eq, eq_add_of_sub_eq (side_sq x).symm, abs_mul, ← sq_abs β, ← sq_abs (x 0)]
  --> ⊢ (|β| * |x 0| + side x) ^ 2 ≤ (|β| ^ 2 + 1) * (side x ^ 2 + |x 0| ^ 2)
  linarith [sq_nonneg (|β| * side x - |x 0|)]

theorem lorentz_near {X Y : ι → ℝ} {e c : ℝ} (h : nrm (Y - X) ≤ e) (hY : c * side Y + 1.42 * e ≤ Y 0)
    (hc : 1 ≤ c ∧ c ≤ 1.003 := by norm_num) : c * side X ≤ X 0 := by
  have h1 : cyl 1 (Y - X) ≤ 1.415 * _ := cyl_le _
  --> h1 : (cyl 1) (Y - X) ≤ 1.415 * nrm (Y - X)
  have h2 : side X ≤ side Y + side (Y - X) := semi_sub le_rfl le_rfl
  rw [cyl_eq, one_mul, Pi.sub_apply] at h1
  --> h1 : |Y 0 - X 0| + side (Y - X) ≤ 1.415 * nrm (Y - X)
  nlinarith [le_abs_self (Y 0 - X 0), abs_nonneg (Y 0 - X 0), semi_nonneg side (Y - X)]

theorem lorentz_dot {X Y : ι → ℝ} (hX : side X ≤ X 0) (hY : side Y ≤ Y 0) : 0 ≤ X ⬝ᵥ Y := by
  have : _ ≤ side X * side Y := abs_dot_le (rest X) (rest Y)
  --> this : |rest X ⬝ᵥ rest Y| ≤ side X * side Y
  have e : rest X ⬝ᵥ rest Y = X ⬝ᵥ Y - X 0 * Y 0 := by simp +contextual [dotProduct, sum_ite, filter_ne']
  have h0 := (semi_nonneg side X).trans hX
  --> h0 : 0 ≤ X 0
  grw [hX, hY, e] at this
  --> this : |X ⬝ᵥ Y - X 0 * Y 0| ≤ X 0 * Y 0
  linarith [(abs_le.1 this).1]

theorem lorentz_dual {T V : Matrix ι ι ℝ} (h : fro (T * V - 1) ≤ 0.001) {x r : ι → ℝ}
    (hx : side (x ᵥ* V) ≤ (x ᵥ* V) 0) (hr : 1.003 * side (T *ᵥ r) ≤ (T *ᵥ r) 0) : 0 ≤ x ⬝ᵥ r := by
  obtain ⟨Y, rfl⟩ := mulVec_surjective_iff_isUnit.2 (isUnit_of_near h) r
  --> Y : ι → ℝ;  hr : 1.003 * side (T *ᵥ V *ᵥ Y) ≤ (T *ᵥ V *ᵥ Y) 0  ⊢ 0 ≤ x ⬝ᵥ V *ᵥ Y
  have h1 := fro_mulVec h Y
  --> h1 : nrm ((T * V) *ᵥ Y - 1 *ᵥ Y) ≤ 1e-3 * nrm Y
  rw [one_mulVec, ← mulVec_mulVec] at h1
  --> h1 : nrm (T *ᵥ V *ᵥ Y - Y) ≤ 1e-3 * nrm Y
  generalize T *ᵥ V *ᵥ Y = Z at *
  --> Z : ι → ℝ;  hr : 1.003 * side Z ≤ Z 0;  h1 : nrm (Z - Y) ≤ 1e-3 * nrm Y
  have h2 : nrm Y ≤ nrm Z + _ := semi_sub le_rfl h1
  --> h2 : nrm Y ≤ nrm Z + 1e-3 * nrm Y
  have h0 := semi_nonneg side Z
  --> h0 : 0 ≤ side Z
  have : nrm Z ≤ Z 0 + side Z := le_of_sq_le_sq (by nlinarith [side_sq Z]) (by linarith)
  rw [dotProduct_mulVec]
  --> ⊢ 0 ≤ x ᵥ* V ⬝ᵥ Y
  exact lorentz_dot hx (by simpa using lorentz_near (c := 1) h1 (by linarith))

theorem sq_add_le {a b s : ℝ} (h : 0 < s) : (a + b) ^ 2 ≤ (1 + s) * a ^ 2 + (1 + 1 / s) * b ^ 2 := by
  field_simp
  --> ⊢ (a + b) ^ 2 * s ≤ a ^ 2 * s * (1 + s) + b ^ 2 * (s + 1)
  linarith [sq_nonneg (s * a - b)]

end RD

end
end

section -- Base.Tactic


open Lean Meta Elab Tactic

/-- `rfl`, checked only by the kernel, which shares the work on repeated subterms. It can't unfold the constants listed. -/
elab "kernel_rfl" hide:(colGt ident)* : tactic => liftMetaFinishingTactic fun g => do
  let cs ← hide.mapM fun x => return mkConst (← realizeGlobalConstNoOverload x)
  withLocalDeclsDND (← cs.mapM fun c => return (`f, ← inferType c)) fun xs => do
    let goal := (← instantiateMVars (← g.getType)).consumeMData.replace fun e => (cs.idxOf? e).map (xs[·]!)
    g.assign ((← mkAuxTheorem goal (← mkEqRefl goal.appArg!)).replaceFVars xs cs)

/-- The assertion called `x`, if the assertions of the program are called `names`. -/
def RD.nthFact (names : String) (x : Ident) : MacroM Term := do
  let some i := (names.splitOn " ").idxOf? x.getId.toString | Macro.throwError "no such fact"
  `(And.left $(← i.foldM (fun _ _ t => `(And.right $t)) (← `((Fact.out : $(mkIdent `Facts))))))

end

section -- Lo.Store




/-! Exact products of packed digits, and error bounds for the stored matrices. -/
noncomputable section
set_option maxHeartbeats 200000
namespace RD
open Finset Numerics
open scoped Matrix

macro "fact%" x:ident : term => nthFact "par unit cone reach states goto src mass margin right left kids walk inverse corner \
  fine coarse order root pos edges walls proxies bound chance" x

instance : NeZero K := ⟨Nat.succ_ne_zero _⟩
instance : NeZero K2 := ⟨Nat.succ_ne_zero _⟩
instance : NeZero NC := ⟨Nat.succ_ne_zero _⟩

theorem K2_eq : K2 = 2 * K := by unfold K2 K; /-> ⊢ 2 * K0 + 1 + 1 = 2 * (K0 + 1) -/ ring
theorem kid_two (x : ℕ) : kid x 2 = x := if_pos (.inl rfl)
theorem one_lt_ratio (s u a : ℕ) : 1 < ratio s u a := lt_add_of_pos_right _ (by positivity)

set_option allowUnsafeReducibility true in
attribute [irreducible] K K2 NC stored wide limbs expo addr blk row kid chain age suffix target proxy coef zed pot states node
  goto slot fan src last share ratio station mass

def Packed (X : ℕ → ℕ) (p : ℕ) : Prop :=
  ∃ w : ℕ → ℕ, (∀ j < 16, X (17 * p + j) = clean (w j)) ∧ X (17 * p + 16) = ∑ j ∈ range 16, own (w j)

theorem packed_mem (p : ℕ) : Packed mem p :=
  ⟨fun j => stored (17 * p + j), fun j hj => if_pos (by omega), if_neg (by omega)⟩

def fuse (s : ℕ) : ℕ := s / 4294967296 * (s % 4294967296)

def wino (X : ℕ → ℕ) (p q : ℕ) : ℕ :=
  432345564227567616 + ∑ j ∈ range 16, fuse (X (p - (j + 1)) + swp (q - (j + 1))) - (X p + swp q)

theorem wino_unroll (f : ℕ → ℕ) (c : ℕ) : c + ∑ j ∈ range 16, f (j + 1) =
    c + f 1 + f 2 + f 3 + f 4 + f 5 + f 6 + f 7 + f 8 + f 9 + f 10 + f 11 + f 12 + f 13 + f 14 + f 15 + f 16 := by
  simp [sum_range_succ, add_assoc]

def winos (X : ℕ → ℕ) (p q n : ℕ) : ℕ := ∑ c ∈ range n, wino X (17 * (p + c) + 16) (17 * (q + c) + 16)

theorem winos_eq (X : ℕ → ℕ) (p q n : ℕ) : winos X p q n = ∑ c ∈ range n,
    let p := 17 * (p + c) + 16; let q := 17 * (q + c) + 16; let f (j) := fuse (X (p - j) + swp (q - j))
    432345564227567616 + f 1 + f 2 + f 3 + f 4 + f 5 + f 6 + f 7 + f 8 + f 9 + f 10 + f 11 + f 12 + f 13 + f 14 + f 15 + f 16 -
      (X p + swp q) :=
  sum_congr rfl fun c _ => by rw [wino, wino_unroll fun j => fuse (X (_ - j) + swp (_ - j))]

theorem cross_eq (p q n : ℕ) : cross p q n = winos mem p q n := by
  rw [winos_eq]
  --> ⊢ cross p q n = ∑ c ∈ range n, have p := 17 * (p + c) + 16; have q := 17 * (q + c) + 16; have f := fun j => fuse (mem (p - j) + swp (q - j)); 432345564227567616 + f 1 + f 2 + f 3 + f 4 + f 5 + f 6 + f 7 + f 8 + f 9 + f 10 + f 11 + f 12 + f 13 + f 14 + f 15 + f 16 - (mem p + swp q)
  dsimp only [fuse]
  kernel_rfl

def dig (X : ℕ → ℕ) (p j : ℕ) : ℝ := halve (X (17 * (p + j / 32) + j % 32 / 2)) j - 67108864

theorem clean_parts (w : ℕ) : clean w / 4294967296 = w / 4294967296 % 134217728 ∧ clean w % 4294967296 = w % 134217728 := by
  unfold clean
  --> ⊢ (w / 4294967296 % 134217728 * 4294967296 + w % 134217728) / 4294967296 = w / 4294967296 % 134217728 ∧ (w / 4294967296 % 134217728 * 4294967296 + w % 134217728) % 4294967296 = w % 134217728
  omega

theorem own_clean (w : ℕ) : own (clean w) = own w := by
  rw [own, own, (clean_parts w).1, Nat.mod_mod, show clean w % 134217728 = w % 134217728 by unfold clean; /-> ⊢ (w / 4294967296 % 134217728 * 4294967296 + w % 134217728) % 134217728 = w % 134217728 -/ omega]

theorem abs_halve_le (w j : ℕ) : |(halve (clean w) j - 67108864 : ℝ)| ≤ 67108864 := by
  have : (halve (clean w) j : ℝ) ≤ 134217728 := by
    simp only [halve, clean_parts]
    --> ⊢ ↑(if j % 2 = 0 then w % 134217728 else w / 4294967296 % 134217728) ≤ 134217728
    norm_cast
    --> ⊢ (if j % 2 = 0 then w % 134217728 else w / 4294967296 % 134217728) ≤ 134217728
    split <;> omega
  exact abs_le.2 ⟨by simp, by linarith⟩

theorem abs_dig_le (p j : ℕ) : |dig mem p j| ≤ 67108864 := by
  rw [dig, mem, if_pos (by omega)]
  --> ⊢ |↑(halve (clean (stored (17 * (p + j / 32) + j % 32 / 2))) j) - 67108864| ≤ 67108864
  apply abs_halve_le

theorem fuse_eq (w v : ℕ) : (fuse (clean w + turn (clean v)) : ℝ) = own w + own v - 2 ^ 54 +
    ∑ j ∈ range 2, (halve (clean w) j - 67108864 : ℝ) * (halve (clean v) j - 67108864) := by
  have : fuse (clean w + turn (clean v)) =
      (w / 4294967296 % 134217728 + v % 134217728) * (w % 134217728 + v / 4294967296 % 134217728) := by
    simp only [fuse, turn, clean_parts]
    --> ⊢ (clean w + (v % 134217728 * 4294967296 + v / 4294967296 % 134217728)) / 4294967296 * ((clean w + (v % 134217728 * 4294967296 + v / 4294967296 % 134217728)) % 4294967296) = …
    unfold clean
    --> ⊢ (w / 4294967296 % 134217728 * 4294967296 + w % 134217728 + …) / 4294967296 * ((w / 4294967296 % 134217728 * 4294967296 + w % 134217728 + …) % 4294967296) = …
    refine congrArg₂ _ ?_ ?_ <;> omega
  simp [this, sum_range_succ, halve, clean_parts, own]
  ring

theorem sum_blocks (f : ℕ → ℝ) (m n : ℕ) : ∑ j ∈ range (m * n), f j = ∑ c ∈ range n, ∑ j ∈ range m, f (m * c + j) := by
  induction n <;> simp [mul_add, sum_range_add, *]

theorem winos_spec {X : ℕ → ℕ} {p n : ℕ} (h : ∀ c < n, Packed X (p + c)) (q : ℕ) :
    (winos X p q n : ℝ) = n * 144115188075855872 + ∑ j ∈ range (32 * n), dig X p j * dig mem q j := by
  suffices ∀ c ∈ range n, (wino X (17 * (p + c) + 16) (17 * (q + c) + 16) : ℝ) =
      144115188075855872 + ∑ j ∈ range (2 * 16), dig X p (32 * c + j) * dig mem q (32 * c + j) by
    --> this : ∀ c ∈ range n, ↑(wino X (17 * (p + c) + 16) (17 * (q + c) + 16)) = 144115188075855872 + ∑ j ∈ range (2 * 16), dig X p (32 * c + j) * dig mem q (32 * c + j)
    rw [winos, Nat.cast_sum, sum_congr rfl this, sum_add_distrib, sum_blocks]
    --> ⊢ ∑ x ∈ range n, 144115188075855872 + ∑ x ∈ range n, ∑ j ∈ range (2 * 16), dig X p (32 * x + j) * dig mem q (32 * x + j) = ↑n * 144115188075855872 + ∑ c ∈ range n, ∑ j ∈ range 32, dig X p (32 * c + j) * dig mem q (32 * c + j)
    simp
  intro c hc
  --> c : ℕ;  hc : c ∈ range n
  obtain ⟨w, w1, w2⟩ := h c (mem_range.1 hc)
  --> w : ℕ → ℕ;  w1 : ∀ j < 16, X (17 * (p + c) + j) = clean (w j)
  --> w2 : X (17 * (p + c) + 16) = ∑ j ∈ range 16, own (w j)
  obtain ⟨v, v1, v2⟩ := packed_mem (q + c)
  --> v : ℕ → ℕ;  v1 : ∀ j < 16, mem (17 * (q + c) + j) = clean (v j)
  --> v2 : mem (17 * (q + c) + 16) = ∑ j ∈ range 16, own (v j)
  have e (X p) {j k} (hj : j < 16) (hk : k < 2) :
      dig X p (32 * c + (2 * j + k)) = halve (X (17 * (p + c) + j)) k - 67108864 := by
    rw [dig, halve, halve, show (32 * c + (2 * j + k)) % 2 = k % 2 by omega,
      show (32 * c + (2 * j + k)) / 32 = c by omega, show (32 * c + (2 * j + k)) % 32 / 2 = j by omega]
  have s1 : ∑ j ∈ range 16, fuse (X (17 * (p + c) + 16 - (j + 1)) + swp (17 * (q + c) + 16 - (j + 1))) =
      ∑ j ∈ range 16, fuse (clean (w j) + turn (clean (v j))) := by
    rw [← sum_range_reflect]
    --> ⊢ ∑ j ∈ range 16, fuse (X (17 * (p + c) + 16 - (16 - 1 - j + 1)) + swp (17 * (q + c) + 16 - (16 - 1 - j + 1))) = …
    refine sum_congr rfl fun j hj => ?_
    --> j : ℕ;  hj : j ∈ range 16
    --> ⊢ fuse (X (17 * (p + c) + 16 - (16 - 1 - j + 1)) + swp (17 * (q + c) + 16 - (16 - 1 - j + 1))) = fuse (clean (w j) + turn (clean (v j)))
    rw [mem_range] at hj
    --> hj : j < 16
    have this (x) : x + 16 - (16 - 1 - j + 1) = x + j := by omega
    rw [this, this, swp, if_pos (by omega), w1 j hj, v1 j hj]
  have := sum_le_sum (s := range 16) fun j _ => sum_le_sum (s := range 2) fun k _ =>
    neg_le_of_abs_le (norm_mul_le_of_le (α := ℝ) (abs_halve_le (w j) k) (abs_halve_le (v j) k))
  --> this : ∑ i ∈ range 16, ∑ i ∈ range 2, -(67108864 * 67108864) ≤ ∑ i ∈ range 16, ∑ i_1 ∈ range 2, (↑(halve (clean (w i)) i_1) - 67108864) * (↑(halve (clean (v i)) i_1) - 67108864)
  have s2 : ∑ j ∈ range 16, ∑ k ∈ range 2, dig X p (32 * c + (2 * j + k)) * dig mem q (32 * c + (2 * j + k)) =
      ∑ j ∈ range 16, ∑ k ∈ range 2, (halve (clean (w j)) k - 67108864 : ℝ) * (halve (clean (v j)) k - 67108864) := by
    refine sum_congr rfl fun j hj => sum_congr rfl fun k hk => ?_
    --> j : ℕ;  hj : j ∈ range 16;  k : ℕ;  hk : k ∈ range 2
    --> ⊢ dig X p (32 * c + (2 * j + k)) * dig mem q (32 * c + (2 * j + k)) = (↑(halve (clean (w j)) k) - 67108864) * (↑(halve (clean (v j)) k) - 67108864)
    rw [mem_range] at hj hk
    --> hj : j < 16;  hk : k < 2
    rw [e _ _ hj hk, e _ _ hj hk, w1 j hj, v1 j hj]
  rw [sum_blocks, s2, wino, s1, swp, if_neg (by omega), w2, v2,
    Nat.cast_sub ((Nat.cast_le (α := ℝ)).1 _)] <;>
  · simp only [Nat.cast_add, Nat.cast_sum, fuse_eq, sum_add_distrib, sum_sub_distrib, sum_const, card_range, nsmul_eq_mul,
      Nat.cast_ofNat] at this ⊢
    linarith only [this]

abbrev Vec (n : ℕ) := Fin (32 * n) → ℝ
abbrev Mat (n : ℕ) := Matrix (Fin (32 * n)) (Fin (32 * n)) ℝ

def vec (n A i : ℕ) : Vec n := fun j => ent A i j
def mat (n A : ℕ) : Mat n := .of fun i => vec n A i
def dots (n o A i B : ℕ) : Vec n := fun j => dot n o A i B j

theorem half_gt (n : ℕ) : 0 < half n := by unfold half; positivity
theorem half_add (m n : ℕ) : half (m + n) = half m * half n := by simp [half, pow_add, mul_comm]

theorem ent_eq (A i j : ℕ) :
    ent A i j = if j < 32 * wide A then ∑ p ∈ range (limbs A), half (expo A + 27 * p) * dig mem (addr A i p) j else 0 := rfl

@[push_cast] theorem cast_apart (a b : ℕ) : (apart a b : ℝ) = |(a - b : ℝ)| := by
  simp [apart, Nat.cast_sub min_le_max, max_sub_min_eq_abs']

theorem cell_eq (p j : ℕ) : (cell p j : ℝ) = dig mem p j + 67108864 := (sub_add_cancel ..).symm

theorem apart_cell (p j : ℕ) : (apart (cell p j) 67108864 : ℝ) = |dig mem p j| := by
  rw [cast_apart, cell_eq, Nat.cast_ofNat, add_sub_cancel_right]

set_option allowUnsafeReducibility true in
attribute [irreducible] mem swp halve cell apart dig ent half cross clean own

theorem dot_spec (n o A i B j : ℕ) : |dot n o A i B j - vec n A i ⬝ᵥ vec n B j| ≤ fuzz o A i B := by
  have e : vec n A i ⬝ᵥ vec n B j = ∑ c ∈ range (32 * min n (min (wide A) (wide B))), ent A i c * ent B j c := by
    refine (sum_range fun c => ent A i c * ent B j c).symm.trans (sum_subset (by simp) fun c => ?_).symm
    --> c : ℕ
    --> ⊢ c ∈ range (32 * n) → c ∉ range (32 * min n (min (wide A) (wide B))) → ent A i c * ent B j c = 0
    grind [ent_eq]
  rw [e, sum_congr rfl fun c hc => by rw [ent_eq, ent_eq, if_pos (by grind), if_pos (by grind), sum_mul_sum], sum_comm]
  --> ⊢ |dot n o A i B j - ∑ y ∈ range (limbs A), ∑ x ∈ range (32 * min n (min (wide A) (wide B))), ∑ j_1 ∈ range (limbs B), half (expo A + 27 * y) * dig mem (addr A i y) x * (half (expo B + 27 * j_1) * dig mem (addr B j j_1) x)| ≤ fuzz o A i B
  simp only [dot, cross_eq, winos_spec fun _ _ => packed_mem _, Nat.cast_mul, Nat.cast_ofNat, add_sub_cancel_left]
  --> ⊢ |∑ x ∈ range (limbs A), ∑ x_1 ∈ range (min (limbs B) (o - x)), half (expo A + 27 * x + (expo B + 27 * x_1)) * ∑ j_1 ∈ …, dig mem (addr A i x) j_1 * dig mem (addr B j x_1) j_1 - ∑ y ∈ range (limbs A), ∑ x ∈ range (32 * min n (min (wide A) (wide B))), …| ≤ fuzz o A i B
  rw [← sum_sub_distrib]
  --> ⊢ |∑ x ∈ range (limbs A), (… - ∑ x_1 ∈ …, ∑ j_1 ∈ range (limbs B), half (expo A + 27 * x) * dig mem (addr A i x) x_1 * (half (expo B + 27 * j_1) * dig mem (addr B j j_1) x_1))| ≤ fuzz o A i B
  refine norm_sum_le_of_le (E := ℝ) _ fun p _ => ?_
  --> p : ℕ;  x✝ : p ∈ range (limbs A)  ⊢ (long)
  rw [sum_comm, ← range_inter_range (limbs B), ← sum_ite_mem, ← sum_sub_distrib]
  refine norm_sum_le_of_le _ fun q _ => ?_
  --> q : ℕ;  x✝ : q ∈ range (limbs B)
  --> ⊢ ‖(if q ∈ range (o - p) then half (expo A + 27 * p + (expo B + 27 * q)) * ∑ j_1 ∈ …, dig mem (addr A i p) j_1 * dig mem (addr B j q) j_1 else 0) - ∑ x ∈ …, half (expo A + 27 * p) * dig mem (addr A i p) x * (half (expo B + 27 * q) * dig mem (addr B j q) x)‖ ≤ if o ≤ p + q then half (expo A + 27 * p + (expo B + 27 * q)) * ↑(∑ j ∈ range (32 * wide A), apart (cell (addr A i p) j) 67108864) * 67108864 else 0
  simp only [mul_mul_mul_comm (half _) (dig ..), ← half_add, ← mul_sum, mem_range, ← not_le, Nat.sub_le_iff_le_add', ite_not]
  --> ⊢ ‖(if o ≤ p + q then 0 else …) - … * ∑ i_1 ∈ range (32 * min n (min (wide A) (wide B))), dig mem (addr A i p) i_1 * dig mem (addr B j q) i_1‖ ≤ if o ≤ p + q then half (expo A + 27 * p + (expo B + 27 * q)) * … * 67108864 else 0
  split
  --> h✝ : o ≤ p + q
  --> ⊢ ‖0 - half (expo A + 27 * p + (expo B + 27 * q)) * ∑ i_1 ∈ range (32 * min n (min (wide A) (wide B))), dig mem (addr A i p) i_1 * dig mem (addr B j q) i_1‖ ≤ half (expo A + 27 * p + (expo B + 27 * q)) * ↑(∑ j ∈ range (32 * wide A), apart (cell (addr A i p) j) 67108864) * 67108864
  · rw [zero_sub, norm_neg, norm_mul, Real.norm_of_nonneg (half_gt _).le, mul_assoc, Nat.cast_sum, sum_mul]
    --> ⊢ … * ‖…‖ ≤ … * ∑ i_1 ∈ range (32 * wide A), ↑(apart (cell (addr A i p) i_1) 67108864) * 67108864
    exact mul_le_mul_of_nonneg_left ((norm_sum_le_of_le _ fun c _ => norm_mul_le_of_le (α := ℝ) (apart_cell ..).ge
      (abs_dig_le ..)).trans (sum_le_sum_of_subset_of_nonneg (by simp) fun _ _ _ => by positivity)) (half_gt _).le
  --> h✝ : ¬o ≤ p + q
  --> ⊢ ‖half (expo A + 27 * p + (expo B + 27 * q)) * ∑ j_1 ∈ range (32 * min n (min (wide A) (wide B))), dig mem (addr A i p) j_1 * dig mem (addr B j q) j_1 - half (expo A + 27 * p + (expo B + 27 * q)) * ∑ i_1 ∈ range (32 * min n (min (wide A) (wide B))), dig mem (addr A i p) i_1 * dig mem (addr B j q) i_1‖ ≤ 0
  · simp

theorem fuzz_nonneg (o A i B : ℕ) : 0 ≤ fuzz o A i B := (abs_nonneg _).trans (dot_spec 0 o A i B 0)

theorem chunk_spec (A i c : ℕ) : (nrm fun j : Fin 32 => ent A i (32 * c + j)) ≤ chunk A i c := by
  have this (j : Fin 32) : 32 * c + j < 32 * wide A ↔ c < wide A := by omega
  simp only [ent_eq, chunk, this]
  --> ⊢ (nrm fun j => if c < wide A then ∑ p ∈ range (limbs A), half (expo A + 27 * p) * dig mem (addr A i p) (32 * c + ↑j) else 0) ≤ if c < wide A then ∑ p ∈ range (limbs A), half (expo A + 27 * p) * √↑(∑ j ∈ range 32, apart (cell (addr A i p) (32 * c + j)) 67108864 ^ 2) else 0
  split
  --> h✝ : c < wide A  ⊢ (nrm fun j => …) ≤ …
  · refine le_trans (congrArg nrm (by ext; simp)).le ((semi_sum nrm (range (limbs A)) fun p =>
      half (expo A + 27 * p) • fun j : Fin 32 => dig mem (addr A i p) (32 * c + j)).trans (sum_le_sum fun p _ => ?_))
    --> p : ℕ;  x✝ : p ∈ range (limbs A)
    --> ⊢ nrm (half (expo A + 27 * p) • fun j => dig mem (addr A i p) (32 * c + ↑j)) ≤ …
    simp only [semi_smul, abs_of_pos (half_gt _)]
    --> ⊢ (half (expo A + 27 * p) * nrm …) ≤ …
    simp only [nrm_eq, sum_range, Nat.cast_sum, Nat.cast_pow, apart_cell, sq_abs, le_rfl]
  --> h✝ : ¬c < wide A  ⊢ (nrm fun j => 0) ≤ 0
  · exact (map_zero nrm).le

theorem chunk_nonneg (A i c : ℕ) : 0 ≤ chunk A i c := (semi_nonneg ..).trans (chunk_spec ..)

theorem size_spec (n A i : ℕ) : nrm (vec n A i) ≤ size n A i := by
  simp only [nrm_eq, vec, size]
  --> ⊢ √(∑ i_1, ent A i ↑i_1 ^ 2) ≤ √(∑ c ∈ range n, chunk A i c ^ 2)
  rw [← sum_range (ent A i · ^ 2), sum_blocks]
  --> ⊢ √(∑ c ∈ range n, ∑ j ∈ range 32, ent A i (32 * c + j) ^ 2) ≤ √(∑ c ∈ range n, chunk A i c ^ 2)
  gcongr
  --> c : ℕ;  a✝ : c ∈ range n  ⊢ ∑ j ∈ range 32, ent A i (32 * c + j) ^ 2 ≤ chunk A i c ^ 2
  grw [← chunk_spec, nrm_sq, sum_range]

theorem frob_spec (n A : ℕ) : fro (mat n A) ≤ frob n A :=
  (fro_le (A := mat n A) fun i => size_spec n A i).trans_eq (by rw [nrm_eq, frob, sum_range])

variable {n A B : ℕ} {X Y : Mat n} {a b c d e : ℝ}

def Close (A : ℕ) (X : Mat n) (a : ℝ) : Prop := fro (mat n A - X) ≤ a

theorem Close.refl (n A : ℕ) : Close A (mat n A) 0 := by simp [Close]

theorem Close.of (n A : ℕ) (f : ℕ → ℕ → ℝ) :
    Close (n := n) A (.of fun i j => f i j) √(∑ i ∈ range (32 * n), ∑ j ∈ range (32 * n), (ent A i j - f i j) ^ 2) := by
  simp [Close, fro_eq, sum_range, mat, vec]

theorem Close.flip (h : Close A X a) (B : ℕ) : Close B Xᵀ (skew n A B + a) :=
  semi_add (x := mat n B - (mat n A)ᵀ) (Close.of n B fun i j => ent A j i) (fro_flip h)

theorem Close.size (h : Close A X a) : fro X ≤ frob n A + a := semi_sub (frob_spec n A) h

theorem Close.mulVec (h : Close A X a) {x : Vec n} (hx : nrm x ≤ e) : nrm (X *ᵥ x) ≤ (frob n A + a) * e :=
  (nrm_mulVec ..).trans (mul_le_mul_of_nonneg h.size hx (semi_nonneg ..) ((semi_nonneg ..).trans hx))

theorem Close.nonneg (h : Close A X a) : 0 ≤ a := (semi_nonneg ..).trans h

variable [NeZero n]

variable (n) in
theorem dots_spec (o A i B : ℕ) : nrm (dots n o A i B - mat n B *ᵥ vec n A i) ≤ blur n o A i B := by
  refine (nrm_le_const (c := fuzz o A i B) fun j => ?_).trans_eq (by simp [blur])
  --> j : Fin (32 * n)  ⊢ |(dots n o A i B - mat n B *ᵥ vec n A i) j| ≤ fuzz o A i B
  rw [Pi.sub_apply, Matrix.mulVec, dotProduct_comm]
  --> ⊢ |dots n o A i B j - vec n A i ⬝ᵥ fun j_1 => mat n B j j_1| ≤ fuzz o A i B
  exact dot_spec n o A i B j

theorem Close.dots (h : Close B X b) (o A i : ℕ) (hs : nrm (vec n A i) ≤ a) :
    nrm (dots n o A i B - X *ᵥ vec n A i) ≤ blur n o A i B + b * a :=
  semi_add (dots_spec n o A i B) ((fro_mulVec h _).trans (mul_le_mul_of_nonneg_left hs h.nonneg))

variable (n) in
theorem miss_spec (A i M B j : ℕ) : nrm (vec n B j - mat n M *ᵥ vec n A i) ≤ miss n A i M B j :=
  semi_add (x := vec n B j - dots n (vorder B) A i M) (by rw [nrm_eq, sum_range]; rfl) (dots_spec ..)

theorem Close.miss (h : Close B X b) (A i C j : ℕ) (hs : nrm (vec n A i) ≤ a) :
    nrm (vec n C j - X *ᵥ vec n A i) ≤ miss n A i B C j + b * a :=
  semi_add (miss_spec ..) ((fro_mulVec h _).trans (mul_le_mul_of_nonneg_left hs h.nonneg))

theorem Close.mult (ha : Close A X a) (hb : Close B Y b) (C : ℕ) : Close C (X * Yᵀ) (mult n A a B b C) := by
  refine semi_add (x := mat n C - mat n A * (mat n B)ᵀ) ?_ ((fro_mul_sub ha (fro_flip hb)).trans ?_)
  --> ⊢ fro (mat n C - mat n A * (mat n B)ᵀ) ≤ √(∑ i ∈ range (32 * n), Numerics.miss n A i B C i ^ 2)
  · rw [sum_range, ← nrm_eq]
    --> ⊢ fro (mat n C - mat n A * (mat n B)ᵀ) ≤ nrm fun i => Numerics.miss n A (↑i) B C ↑i
    refine fro_le fun i => le_of_eq_of_le ?_ (miss_spec ..)
    --> i : Fin (32 * n)
    --> ⊢ nrm ((mat n C - mat n A * (mat n B)ᵀ) i) = nrm (vec n C ↑i - mat n B *ᵥ vec n A ↑i)
    rw [← Matrix.vecMul_transpose]
    --> ⊢ nrm ((mat n C - mat n A * (mat n B)ᵀ) i) = nrm (vec n C ↑i - vec n A ↑i ᵥ* (mat n B)ᵀ)
    rfl
  --> ⊢ fro (mat n A) * b + a * (fro (mat n B)ᵀ + b) ≤ frob n A * b + a * (frob n B + b)
  · have := ha.nonneg
    --> this : 0 ≤ a
    have := hb.nonneg
    --> this : 0 ≤ b
    grw [fro_transpose, frob_spec, frob_spec]

theorem Close.times (ha : Close A X a) (hb : Close B Y b) (C : ℕ) : Close C (X * Y) (times n A a B b C) :=
  ha.mult (hb.flip _) C

variable (n) in
theorem unity_spec (A B C : ℕ) : fro (mat n A * mat n B - 1) ≤ unity n A B C :=
  semi_sub (Close.of n C _) ((Close.refl n A).times (.refl n B) C) (by ext; /-> i✝ j✝ : Fin (32 * n)  ⊢ (mat n A * mat n B - 1) i✝ j✝ = ((mat n C - Matrix.of fun i j => ↑(if ↑i = ↑j then 1 else 0)) - (mat n C - mat n A * mat n B)) i✝ j✝ -/ simp [Matrix.one_apply, Fin.ext_iff])

def quad (a b : ℝ) (x : Vec n) : ℝ := a * x 0 ^ 2 + b * side x ^ 2

theorem gram_eq (B : ℕ) (a b : ℝ) (i j : Fin (32 * n)) :
    gram n B a b i j = b * ∑ c, mat n B i c * mat n B j c + (a - b) * (mat n B i 0 * mat n B j 0) := by
  have := dot_spec n (2 * limbs B) B i B j
  --> this : |dot n (2 * limbs B) B (↑i) B ↑j - vec n B ↑i ⬝ᵥ vec n B ↑j| ≤ fuzz (2 * limbs B) B (↑i) B
  rw [fuzz, sum_eq_zero fun p hp => sum_eq_zero fun q hq => if_neg (by grind), abs_nonpos_iff, sub_eq_zero] at this
  --> this : dot n (2 * limbs B) B (↑i) B ↑j = vec n B ↑i ⬝ᵥ vec n B ↑j
  rw [gram, this, mul_assoc]
  --> ⊢ b * vec n B ↑i ⬝ᵥ vec n B ↑j + (a - b) * (ent B (↑i) 0 * ent B (↑j) 0) = …
  rfl

theorem gram_spec (B : ℕ) (a b : ℝ) (x : Vec n) :
    ∑ i, ∑ j : Fin _, x i * gram n B a b i j * x j = quad a b (x ᵥ* mat n B) := by
  trans b * ∑ c, (x ᵥ* mat n B) c ^ 2 + (a - b) * (x ᵥ* mat n B) 0 ^ 2
  --> ⊢ ∑ i, ∑ j, x i * gram n B a b ↑i ↑j * x j = b * ∑ c, (x ᵥ* mat n B) c ^ 2 + (a - b) * (x ᵥ* mat n B) 0 ^ 2
  · simp only [gram_eq, sq, Matrix.vecMul, dotProduct, sum_mul_sum]
    --> ⊢ ∑ x_1, ∑ x_2, x x_1 * (b * ∑ c, mat n B x_1 c * mat n B x_2 c + (a - b) * (mat n B x_1 0 * mat n B x_2 0)) * x x_2 = b * ∑ x_1, ∑ i, ∑ j, x i * mat n B i x_1 * (x j * mat n B j x_1) + (a - b) * ∑ i, ∑ j, x i * mat n B i 0 * (x j * mat n B j 0)
    rw [← sum_comm_cycle]
    --> ⊢ … = b * ∑ x_1, ∑ y, ∑ z, x x_1 * mat n B x_1 z * (x y * mat n B y z) + …
    simp only [mul_add, add_mul, mul_sum, sum_mul, sum_add_distrib]
    --> ⊢ ∑ x_1, ∑ x_2, ∑ i, x x_1 * (b * (mat n B x_1 i * mat n B x_2 i)) * x x_2 + ∑ x_1, ∑ x_2, x x_1 * ((a - b) * (mat n B x_1 0 * mat n B x_2 0)) * x x_2 = ∑ x_1, ∑ x_2, ∑ i, b * (x x_1 * mat n B x_1 i * (x x_2 * mat n B x_2 i)) + ∑ x_1, ∑ i, (a - b) * (x x_1 * mat n B x_1 0 * (x i * mat n B i 0))
    simp only [mul_comm, mul_left_comm, mul_assoc]
  --> ⊢ b * ∑ c, (x ᵥ* mat n B) c ^ 2 + (a - b) * (x ᵥ* mat n B) 0 ^ 2 = quad a b (x ᵥ* mat n B)
  · rw [quad, side_sq, nrm_sq]
    --> ⊢ … = a * (x ᵥ* mat n B) 0 ^ 2 + b * (∑ i, (x ᵥ* mat n B) i ^ 2 - (x ᵥ* mat n B) 0 ^ 2)
    ring

theorem form_spec (h : psd (32 * n) fun i j => if i < j then 0 else if j < i then 2 * (gram n A a b i j + gram n B c d i j)
    else gram n A a b i j + gram n B c d i j + e) (x : Vec n) :
    0 ≤ quad a b (x ᵥ* mat n A) + quad c d (x ᵥ* mat n B) + e * nrm x ^ 2 := by
  have := h fun i => x (.ofNat _ i)
  --> this : 0 ≤ ∑ i ∈ range (32 * n), ∑ j ∈ range (32 * n), x (Fin.ofNat (32 * n) i) * (fun i j => if i < j then 0 else if j < i then 2 * (gram n A a b i j + gram n B c d i j) else gram n A a b i j + gram n B c d i j + e) i j * x (Fin.ofNat (32 * n) j)
  simp only [sum_range, Fin.ofNat_val_eq_self, Fin.val_fin_lt] at this
  --> this : 0 ≤ ∑ x_1, ∑ x_2, (x x_1 * if x_1 < x_2 then 0 else if x_2 < x_1 then 2 * (gram n A a b ↑x_1 ↑x_2 + gram n B c d ↑x_1 ↑x_2) else gram n A a b ↑x_1 ↑x_2 + gram n B c d ↑x_1 ↑x_2 + e) * x x_2
  refine nonneg_add_self_iff.1 ((add_nonneg this (this.trans_eq sum_comm)).trans_eq ?_)
  have : e * nrm x ^ 2 = ∑ i, ∑ j, if i = j then e * x i ^ 2 else 0 := by simp [nrm_sq, mul_sum]
  simp only [← gram_spec, this, ← sum_add_distrib]
  congr! 2 with i _ j _
  --> i : Fin (32 * n);  a✝¹ : i ∈ univ;  j : Fin (32 * n);  a✝ : j ∈ univ  ⊢ (long)
  have this (B a b) : gram n B a b j i = gram n B a b i j := by simp only [gram_eq, mul_comm]
  rw [this, this]
  grind

end RD

end
end

section -- Base.Words


/-! Blocks as lists of walls, and the two finite-block bounds on `blockRate`. -/
noncomputable section
namespace RD
open Finset Real Problem

abbrev W := List Bool

def pb (b : Bool) : ℝ := if b then 1 / 25 else 24 / 25

@[simp] theorem pb_true : pb true = 1 / 25 := rfl
@[simp] theorem pb_false : pb false = 24 / 25 := rfl
theorem pb_pos (b : Bool) : 0 < pb b := by cases b <;> simp

def prob (w : W) : ℝ := (w.map pb).prod

@[simp] theorem prob_nil : prob [] = 1 := rfl
@[simp] theorem prob_cons (b : Bool) (w : W) : prob (b :: w) = pb b * prob w := by simp [prob]
@[simp] theorem prob_append (u w : W) : prob (u ++ w) = prob u * prob w := by simp [prob]

theorem prob_pos (w : W) : 0 < prob w := by
  induction w with
  --> ⊢ 0 < prob []
  | nil => simp
  --> b : Bool;  w : List Bool;  ih : 0 < prob w  ⊢ 0 < prob (b :: w)
  | cons b w ih => simpa using mul_pos (pb_pos b) ih

def words : ℕ → Finset W
  | 0 => {[]}
  | n + 1 => (univ ×ˢ words n).image fun p => p.1 :: p.2

@[simp] theorem words_zero : words 0 = {[]} := rfl

theorem sum_words_succ (n : ℕ) (f : W → ℝ) :
    ∑ w ∈ words (n + 1), f w = ∑ b, ∑ w ∈ words n, f (b :: w) := by
  rw [words, sum_image, sum_product]
  --> ⊢ Set.InjOn (fun p => p.1 :: p.2) ↑(univ ×ˢ words n)
  intro a _ b _ h
  --> a : Bool × W;  a✝¹ : a ∈ ↑(univ ×ˢ words n);  b : Bool × W;  a✝ : b ∈ ↑(univ ×ˢ words n)
  --> h : (fun p => p.1 :: p.2) a = (fun p => p.1 :: p.2) b  ⊢ a = b
  simpa [Prod.ext_iff] using h

@[simp] theorem mem_words {n : ℕ} {w : W} : w ∈ words n ↔ w.length = n := by
  induction n generalizing w with
  --> ⊢ w ∈ words 0 ↔ List.length w = 0
  | zero => simp
  --> ih : ∀ {w : W}, w ∈ words n ↔ List.length w = n  ⊢ w ∈ words (n + 1) ↔ List.length w = n + 1
  | succ n ih => rcases w with _ | ⟨_ | _, w⟩ <;> simp [words, ih]

def avg (n : ℕ) (f : W → ℝ) : ℝ := ∑ w ∈ words n, prob w * f w

@[simp] theorem avg_zero (f : W → ℝ) : avg 0 f = f [] := by simp [avg]

theorem avg_succ (n : ℕ) (f : W → ℝ) : avg (n + 1) f = avg n fun w => ∑ b, pb b * f (b :: w) := by
  simp only [avg, sum_words_succ, prob_cons, mul_sum]
  --> ⊢ ∑ x, ∑ x_1 ∈ words n, pb x * prob x_1 * f (x :: x_1) = ∑ x ∈ words n, ∑ i, prob x * (pb i * f (i :: x))
  rw [sum_comm]
  --> ⊢ ∑ y ∈ words n, ∑ x, pb x * prob y * f (x :: y) = ∑ x ∈ words n, ∑ i, prob x * (pb i * f (i :: x))
  exact sum_congr rfl fun _ _ => sum_congr rfl fun _ _ => by ring

@[simp] theorem avg_const (n : ℕ) (c : ℝ) : avg n (fun _ => c) = c := by
  induction n generalizing c with
  --> ⊢ (avg 0 fun x => c) = c
  | zero => simp
  --> ih : ∀ (c : ℝ), (avg n fun x => c) = c  ⊢ (avg (n + 1) fun x => c) = c
  | succ n ih => rw [avg_succ, ih]; simp; /-> ⊢ 25⁻¹ * c + 24 / 25 * c = c -/ ring

theorem avg_mono (n : ℕ) {f g : W → ℝ} (h : ∀ w, f w ≤ g w) : avg n f ≤ avg n g :=
  sum_le_sum fun w _ => mul_le_mul_of_nonneg_left (h w) (prob_pos w).le

theorem avg_add (n : ℕ) (f g : W → ℝ) : avg n (fun w => f w + g w) = avg n f + avg n g := by
  simp [avg, mul_add, sum_add_distrib]

theorem avg_sub (n : ℕ) (f g : W → ℝ) : avg n (fun w => f w - g w) = avg n f - avg n g := by
  simp [avg, mul_sub]

theorem avg_mul (n : ℕ) (c : ℝ) (f : W → ℝ) : avg n (fun w => c * f w) = c * avg n f := by
  simp [avg, mul_sum, mul_left_comm]

/-- The distance between blocks with walls `w` and `u`, whose first bits differ if `σ`. -/
def mis (σ : Bool) : W → W → ℕ
  | b :: w, c :: u => σ.toNat + mis (σ ^^ b ^^ c) w u
  | _, _ => σ.toNat

def walls {n : ℕ} (x : Word n) : W := List.ofFn fun i : Fin n => x i.castSucc ^^ x i.succ

@[simp] theorem length_walls {n : ℕ} (x : Word n) : (walls x).length = n := by simp [walls]

theorem walls_succ {n : ℕ} (x : Word (n + 1)) : walls x = (x 0 ^^ Fin.tail x 0) :: walls (Fin.tail x) := by
  simp [walls, Fin.tail]

theorem sum_word {n : ℕ} (F : Bool → W → ℝ) :
    ∑ x : Word n, F (x 0) (walls x) = ∑ σ, ∑ w ∈ words n, F σ w := by
  induction n generalizing F with
  | zero =>
    --> ⊢ ∑ x, F (x 0) (walls x) = ∑ σ, ∑ w ∈ words 0, F σ w
    rw [← (Fin.consEquiv _).sum_comp, Fintype.sum_prod_type]
    --> ⊢ ∑ x, ∑ y, F ((Fin.consEquiv fun i => Bool) (x, y) 0) (walls ((Fin.consEquiv fun i => Bool) (x, y))) = ∑ σ, ∑ w ∈ words 0, F σ w
    simp [walls]
  | succ n ih =>
    --> ih : ∀ (F : Bool → W → ℝ), ∑ x, F (x 0) (walls x) = ∑ σ, ∑ w ∈ words n, F σ w
    --> ⊢ ∑ x, F (x 0) (walls x) = ∑ σ, ∑ w ∈ words (n + 1), F σ w
    rw [← (Fin.consEquiv _).sum_comp, Fintype.sum_prod_type]
    --> ⊢ ∑ x, ∑ y, F ((Fin.consEquiv fun i => Bool) (x, y) 0) (walls ((Fin.consEquiv fun i => Bool) (x, y))) = ∑ σ, ∑ w ∈ words (n + 1), F σ w
    refine sum_congr rfl fun σ _ => ?_
    --> σ : Bool;  x✝ : σ ∈ univ
    --> ⊢ ∑ y, F ((Fin.consEquiv fun i => Bool) (σ, y) 0) (walls ((Fin.consEquiv fun i => Bool) (σ, y))) = ∑ w ∈ words (n + 1), F σ w
    simp only [walls_succ, Fin.consEquiv, Equiv.coe_fn_mk, Fin.cons_zero, Fin.tail_cons]
    --> ⊢ ∑ x, F σ ((σ ^^ x 0) :: walls x) = ∑ w ∈ words (n + 1), F σ w
    rw [ih fun τ w => F σ ((σ ^^ τ) :: w), sum_words_succ]
    --> ⊢ ∑ σ_1, ∑ w ∈ words n, F σ ((σ ^^ σ_1) :: w) = ∑ b, ∑ w ∈ words n, F σ (b :: w)
    cases σ <;> simp [add_comm]

theorem source_eq {n : ℕ} (x : Word n) : source x = prob (walls x) / 2 := by
  rw [source, one_div_mul_eq_div, prob, walls, List.map_ofFn, List.prod_ofFn]
  --> ⊢ (∏ i, if x i.castSucc = x i.succ then 24 / 25 else 1 / 25) / 2 = (∏ i, (pb ∘ fun i => x i.castSucc ^^ x i.succ) i) / 2
  simp [pb]

theorem source_pos {n : ℕ} (x : Word n) : 0 < source x := by
  rw [source_eq]; exact half_pos (prob_pos _)

theorem sum_source_mul {n : ℕ} (f : W → ℝ) : ∑ x : Word n, source x * f (walls x) = avg n f := by
  simp only [source_eq]
  --> ⊢ ∑ x, prob (walls x) / 2 * f (walls x) = avg n f
  rw [sum_word fun _ w => prob w / 2 * f w, sum_comm]
  --> ⊢ ∑ y ∈ words n, ∑ x, prob y / 2 * f y = avg n f
  exact sum_congr rfl fun _ _ => by simp; /-> x✝¹ : W;  x✝ : x✝¹ ∈ words n  ⊢ 2 * (prob x✝¹ / 2 * f x✝¹) = prob x✝¹ * f x✝¹ -/ ring

@[simp] theorem sum_source {n : ℕ} : ∑ x : Word n, source x = 1 := by
  simpa using sum_source_mul (n := n) fun _ => 1

theorem hamming_eq {n : ℕ} (x y : Word n) : hammingDist x y = mis (x 0 ^^ y 0) (walls x) (walls y) := by
  have e (a b : Bool) : (if a ≠ b then 1 else 0) = (a ^^ b).toNat := by revert a b; /-> ⊢ ∀ (a b : Bool), (if a ≠ b then 1 else 0) = (a ^^ b).toNat -/ decide
  simp only [hammingDist, card_filter, e]
  --> ⊢ ∑ x_1, (x x_1 ^^ y x_1).toNat = mis (x 0 ^^ y 0) (walls x) (walls y)
  induction n with
  --> x y : Word 0
  | zero => simp [walls, mis]
  | succ n ih =>
    --> ih : ∀ (x y : Word n), ∑ x_1, (x x_1 ^^ y x_1).toNat = mis (x 0 ^^ y 0) (walls x) (walls y)
    --> x y : Word (n + 1)
    rw [Fin.sum_univ_succ, walls_succ, walls_succ, mis]
    --> ⊢ (x 0 ^^ y 0).toNat + ∑ i, (x i.succ ^^ y i.succ).toNat = (x 0 ^^ y 0).toNat + mis (x 0 ^^ y 0 ^^ (x 0 ^^ Fin.tail x 0) ^^ (y 0 ^^ Fin.tail y 0)) (walls (Fin.tail x)) (walls (Fin.tail y))
    congr 1
    --> ⊢ ∑ i, (x i.succ ^^ y i.succ).toNat = …
    refine (ih (Fin.tail x) (Fin.tail y)).trans ?_
    --> ⊢ mis (Fin.tail x 0 ^^ Fin.tail y 0) (walls (Fin.tail x)) (walls (Fin.tail y)) = …
    cases x 0 <;> cases y 0 <;> simp

theorem hamming_le {n : ℕ} (x y : Word n) : (hammingDist x y : ℝ) ≤ n + 1 := by
  have := hammingDist_le_card_fintype (x := x) (y := y)
  --> this : hammingDist x y ≤ Fintype.card (Fin (n + 1))
  rw [Fintype.card_fin] at this
  --> this : hammingDist x y ≤ n + 1
  exact_mod_cast this

theorem information_eq (n : ℕ) (V : Word n → Word n → ℝ) : information n V * log 2 =
    ∑ x, ∑ y, source x * V x y * log (V x y / ∑ x', source x' * V x' y) := by
  simp only [information, logb, ← mul_div_assoc, ← sum_div]
  --> ⊢ (∑ i, ∑ i_1, source i * V i i_1 * log (V i i_1 / ∑ x', source x' * V x' i_1)) / log 2 * log 2 = …
  field_simp

section
variable {n : ℕ} {V : Word n → Word n → ℝ} (hV : ∀ x, V x ∈ stdSimplex ℝ (Word n))
include hV

theorem sum_joint (f : Word n → ℝ) : ∑ x, ∑ y, source x * V x y * f x = ∑ x, source x * f x := by
  simp [← sum_mul, ← mul_sum, (hV _).2]

theorem sum_joint_one : ∑ x, ∑ y, source x * V x y = 1 := by
  simpa using sum_joint hV fun _ => 1

theorem marginal_nonneg (y : Word n) : 0 ≤ ∑ x, source x * V x y :=
  sum_nonneg fun x _ => mul_nonneg (source_pos x).le ((hV x).1 y)

theorem marginal_pos {x y : Word n} (h : 0 < V x y) : 0 < ∑ x, source x * V x y :=
  sum_pos' (fun x _ => mul_nonneg (source_pos x).le ((hV x).1 y)) ⟨x, mem_univ _, mul_pos (source_pos x) h⟩

theorem le_information (g : Word n → Word n → ℝ) (hg : ∀ y, ∑ x, source x * exp (g x y) ≤ 1) :
    ∑ x, ∑ y, source x * V x y * g x y ≤ information n V * log 2 := by
  have key (x y) : source x * V x y * g x y + source x * V x y ≤
      source x * V x y * log (V x y / ∑ x', source x' * V x' y) +
        source x * exp (g x y) * ∑ x', source x' * V x' y := by
    have hx := source_pos x
    --> hx : 0 < source x
    rcases ((hV x).1 y).eq_or_lt with h | h
    --> h : 0 = V x y
    · have := marginal_nonneg hV y
      --> this : 0 ≤ ∑ x, source x * V x y
      simp only [← h, mul_zero, zero_mul, zero_add]
      --> ⊢ 0 ≤ source x * rexp (g x y) * ∑ x', source x' * V x' y
      positivity
    --> h : 0 < V x y
    have hq := marginal_pos hV h
    --> hq : 0 < ∑ x, source x * V x y
    generalize ∑ x', source x' * V x' y = q at *
    --> q : ℝ;  hq : 0 < q
    --> ⊢ source x * V x y * g x y + source x * V x y ≤ source x * V x y * log (V x y / q) + source x * rexp (g x y) * q
    have := add_one_le_exp (g x y - log (V x y / q))
    --> this : g x y - log (V x y / q) + 1 ≤ rexp (g x y - log (V x y / q))
    rw [exp_sub, exp_log (by positivity), div_div_eq_mul_div, le_div_iff₀ h] at this
    --> this : (g x y - log (V x y / q) + 1) * V x y ≤ rexp (g x y) * q
    nlinarith
  have h1 := sum_le_sum (s := univ) fun x _ => sum_le_sum (s := univ) fun y _ => key x y
  --> h1 : ∑ i, ∑ i_1, (source i * V i i_1 * g i i_1 + source i * V i i_1) ≤ ∑ i, ∑ i_1, (source i * V i i_1 * log (V i i_1 / ∑ x', source x' * V x' i_1) + source i * rexp (g i i_1) * ∑ x', source x' * V x' i_1)
  have h2 := sum_le_sum (s := univ) fun y _ => mul_le_of_le_one_left (marginal_nonneg hV y) (hg y)
  --> h2 : ∑ i, (∑ x, source x * rexp (g x i)) * ∑ x, source x * V x i ≤ ∑ i, ∑ x, source x * V x i
  simp only [sum_mul] at h2
  --> h2 : ∑ x, ∑ i, source i * rexp (g i x) * ∑ x_1, source x_1 * V x_1 x ≤ ∑ i, ∑ x, source x * V x i
  rw [sum_comm, sum_comm (f := fun y x => source x * V x y)] at h2
  --> h2 : ∑ y, ∑ x, source y * rexp (g y x) * ∑ x_1, source x_1 * V x_1 x ≤ ∑ y, ∑ x, source y * V y x
  simp only [sum_add_distrib] at h1
  --> h1 : ∑ x, ∑ x_1, source x * V x x_1 * g x x_1 + ∑ x, ∑ x_1, source x * V x x_1 ≤ ∑ x, ∑ x_1, source x * V x x_1 * log (V x x_1 / ∑ x', source x' * V x' x_1) + ∑ x, ∑ x_1, source x * rexp (g x x_1) * ∑ x', source x' * V x' x_1
  rw [information_eq]
  --> ⊢ ∑ x, ∑ y, source x * V x y * g x y ≤ ∑ x, ∑ y, source x * V x y * log (V x y / ∑ x', source x' * V x' y)
  linarith

theorem information_le (Q : Word n → ℝ) (g : Word n → Word n → ℝ) (h0 : ∀ y, 0 ≤ Q y) (h1 : ∑ y, Q y ≤ 1)
    (hg : ∀ x y, V x y ≤ Q y * exp (g x y)) :
    information n V * log 2 ≤ ∑ x, ∑ y, source x * V x y * g x y := by
  have key (x y) : source x * V x y * log (V x y / ∑ x', source x' * V x' y) + source x * V x y ≤
      source x * V x y * g x y + source x * V x y * (Q y / ∑ x', source x' * V x' y) := by
    have hx := source_pos x
    --> hx : 0 < source x
    rcases ((hV x).1 y).eq_or_lt with h | h
    --> h : 0 = V x y
    · simp [← h]
    --> h : 0 < V x y
    have hq := marginal_pos hV h
    --> hq : 0 < ∑ x, source x * V x y
    have hQ : 0 < Q y := (mul_pos_iff_of_pos_right (exp_pos _)).1 (h.trans_le (hg x y))
    generalize ∑ x', source x' * V x' y = q at *
    --> q : ℝ;  hq : 0 < q
    --> ⊢ source x * V x y * log (V x y / q) + source x * V x y ≤ source x * V x y * g x y + source x * V x y * (Q y / q)
    rw [← mul_add_one, ← mul_add]
    --> ⊢ source x * V x y * (log (V x y / q) + 1) ≤ source x * V x y * (g x y + Q y / q)
    gcongr _ * ?_
    --> ⊢ log (V x y / q) + 1 ≤ g x y + Q y / q
    have a := log_le_sub_one_of_pos (div_pos hQ hq)
    --> a : log (Q y / q) ≤ Q y / q - 1
    have b := log_le_log h (hg x y)
    --> b : log (V x y) ≤ log (Q y * rexp (g x y))
    simp (disch := positivity) only [log_div, log_mul, log_exp] at a b ⊢
    --> a : log (Q y) - log q ≤ Q y / q - 1;  b : log (V x y) ≤ log (Q y) + g x y
    --> ⊢ log (V x y) - log q + 1 ≤ g x y + Q y / q
    linarith
  have h2 := sum_le_sum (s := univ) fun x _ => sum_le_sum (s := univ) fun y _ => key x y
  --> h2 : ∑ i, ∑ i_1, (source i * V i i_1 * log (V i i_1 / ∑ x', source x' * V x' i_1) + source i * V i i_1) ≤ ∑ i, ∑ i_1, (source i * V i i_1 * g i i_1 + source i * V i i_1 * (Q i_1 / ∑ x', source x' * V x' i_1))
  have h3 : ∑ x, ∑ y, source x * V x y * (Q y / ∑ x', source x' * V x' y) ≤ ∑ y, Q y := by
    rw [sum_comm]
    --> ⊢ ∑ y, ∑ x, source x * V x y * (Q y / ∑ x', source x' * V x' y) ≤ ∑ y, Q y
    refine sum_le_sum fun y _ => ?_
    --> y : Word n;  x✝ : y ∈ univ  ⊢ ∑ x, source x * V x y * (Q y / ∑ x', source x' * V x' y) ≤ Q y
    rw [← sum_mul, mul_div_left_comm]
    --> ⊢ Q y * ((∑ i, source i * V i y) / ∑ x', source x' * V x' y) ≤ Q y
    exact mul_le_of_le_one_right (h0 y) (div_self_le_one _)
  simp only [sum_add_distrib, sum_joint_one hV] at h2
  --> h2 : ∑ x, ∑ x_1, source x * V x x_1 * log (V x x_1 / ∑ x', source x' * V x' x_1) + 1 ≤ ∑ x, ∑ x_1, source x * V x x_1 * g x x_1 + ∑ x, ∑ x_1, source x * V x x_1 * (Q x_1 / ∑ x', source x' * V x' x_1)
  rw [information_eq]
  --> ⊢ ∑ x, ∑ y, source x * V x y * log (V x y / ∑ x', source x' * V x' y) ≤ ∑ x, ∑ y, source x * V x y * g x y
  linarith

theorem information_nonneg : 0 ≤ information n V := by
  have := le_information hV (fun _ _ => 0) (by simp)
  simpa [log_pos one_lt_two] using this

end

theorem faithful_id (n : ℕ) : Faithful n fun x y => if x = y then 1 else 0 :=
  ⟨fun x => ite_eq_mem_stdSimplex ℝ x, by simp; /-> ⊢ 0 ≤ (↑n + 1) / 16 -/ positivity⟩

theorem blockRate_le {n : ℕ} {V : Word n → Word n → ℝ} (h : Faithful n V) :
    blockRate n * log 2 ≤ information n V * log 2 := by
  gcongr
  --> ⊢ blockRate n ≤ information n V
  refine csInf_le ⟨0, ?_⟩ ⟨V, h, rfl⟩
  --> ⊢ 0 ∈ lowerBounds (information n '' {W | Faithful n W})
  rintro _ ⟨V, h, rfl⟩
  --> h✝ : Faithful n V✝;  h : V ∈ {W | Faithful n W}  ⊢ 0 ≤ information n V
  exact information_nonneg h.1

theorem le_blockRate {n : ℕ} {c : ℝ} (h : ∀ V, Faithful n V → c ≤ information n V * log 2) :
    c ≤ blockRate n * log 2 := by
  simp only [← div_le_iff₀ (log_pos one_lt_two)] at *
  --> h : ∀ (V : Word n → Word n → ℝ), Faithful n V → c / log 2 ≤ information n V
  --> ⊢ c / log 2 ≤ blockRate n
  refine le_csInf ⟨_, _, faithful_id n, rfl⟩ ?_
  --> ⊢ ∀ b ∈ information n '' {W | Faithful n W}, c / log 2 ≤ b
  rintro _ ⟨V, hV, rfl⟩
  --> V : Word n → Word n → ℝ;  hV : V ∈ {W | Faithful n W}  ⊢ c / log 2 ≤ information n V
  exact h V hV

theorem blockRate_mem (n : ℕ) : blockRate n / (n + 1) ∈ Set.Icc (0 : ℝ) 1 := by
  have l2 := log_pos one_lt_two
  --> l2 : 0 < log 2
  constructor
  --> ⊢ 0 ≤ blockRate n / (↑n + 1)
  · have := le_blockRate (n := n) fun V h => mul_nonneg (information_nonneg h.1) l2.le
    --> this : 0 ≤ blockRate n * log 2
    exact div_nonneg (by nlinarith) (by positivity)
  --> ⊢ blockRate n / (↑n + 1) ≤ 1
  have := information_le (faithful_id n).1 (fun _ => (2 ^ (n + 1))⁻¹) (fun _ _ => log (2 ^ (n + 1)))
    (by simp) (by simp) fun x y => by rw [exp_log (by positivity)]; /-> x y : Word n  ⊢ (if x = y then 1 else 0) ≤ (2 ^ (n + 1))⁻¹ * 2 ^ (n + 1) -/ split <;> simp
  --> this : (information n fun x y => if x = y then 1 else 0) * log 2 ≤ ∑ x, ∑ y, (source x * if x = y then 1 else 0) * log (2 ^ (n + 1))
  rw [sum_joint (faithful_id n).1, ← sum_mul, sum_source, log_pow] at this
  --> this : (information n fun x y => if x = y then 1 else 0) * log 2 ≤ 1 * (↑(n + 1) * log 2)
  push_cast at this
  --> this : (information n fun x y => if x = y then 1 else 0) * log 2 ≤ 1 * ((↑n + 1) * log 2)
  rw [div_le_one (by positivity)]
  --> ⊢ blockRate n ≤ ↑n + 1
  nlinarith [blockRate_le (faithful_id n)]

theorem block_lower (n : ℕ) (F : W → ℝ) {s c : ℝ} (hs : s ≤ 0)
    (h : ∀ σ u, u.length = n → avg n (fun w => exp (F w) * exp s ^ mis σ w u) ≤ exp c) :
    avg n F + s * ((n + 1) / 16) - c ≤ blockRate n * log 2 := by
  refine le_blockRate fun V hV => le_trans ?_
    (le_information hV.1 (fun x y => (F (walls x) - c) + hammingDist x y * s) fun y => ?_)
  --> V : Word n → Word n → ℝ;  hV : Faithful n V
  --> ⊢ avg n F + s * ((↑n + 1) / 16) - c ≤ ∑ x, ∑ y, source x * V x y * (F (walls x) - c + ↑(hammingDist x y) * s)
  · simp only [mul_add, sum_add_distrib, sum_joint hV.1]
    --> ⊢ avg n F + s * ((↑n + 1) / 16) - c ≤ ∑ x, source x * (F (walls x) - c) + ∑ x, ∑ x_1, source x * V x x_1 * (↑(hammingDist x x_1) * s)
    simp only [← mul_assoc, ← sum_mul]
    --> ⊢ avg n F + s * ((↑n + 1) / 16) - c ≤ ∑ x, source x * (F (walls x) - c) + (∑ i, ∑ i_1, source i * V i i_1 * ↑(hammingDist i i_1)) * s
    rw [sum_source_mul fun w => F w - c, avg_sub, avg_const]
    --> ⊢ avg n F + s * ((↑n + 1) / 16) - c ≤ avg n F - c + (∑ i, ∑ i_1, source i * V i i_1 * ↑(hammingDist i i_1)) * s
    nlinarith [hV.2]
  --> V : Word n → Word n → ℝ;  hV : Faithful n V;  y : Word n
  --> ⊢ ∑ x, source x * rexp (F (walls x) - c + ↑(hammingDist x y) * s) ≤ 1
  · simp only [source_eq, hamming_eq, exp_add, exp_sub, exp_nat_mul]
    --> ⊢ ∑ x, prob (walls x) / 2 * (rexp (F (walls x)) / rexp c * rexp s ^ mis (x 0 ^^ y 0) (walls x) (walls y)) ≤ 1
    rw [sum_word fun σ w => prob w / 2 * (exp (F w) / exp c * exp s ^ mis (σ ^^ y 0) w (walls y))]
    --> ⊢ ∑ σ, ∑ w ∈ words n, prob w / 2 * (rexp (F w) / rexp c * rexp s ^ mis (σ ^^ y 0) w (walls y)) ≤ 1
    refine (sum_le_sum fun σ _ => le_trans ?_ (div_le_div_of_nonneg_right
      (h (σ ^^ y 0) _ (length_walls y)) (c := 2 * exp c) (by positivity))).trans ?_
    --> σ : Bool;  x✝ : σ ∈ univ
    --> ⊢ … ≤ (avg n fun w => rexp (F w) * rexp s ^ mis (σ ^^ y 0) w (walls y)) / (2 * rexp c)
    · rw [avg, sum_div]
      --> ⊢ … ≤ ∑ i ∈ words n, prob i * (rexp (F i) * rexp s ^ mis (σ ^^ y 0) i (walls y)) / (2 * rexp c)
      exact (sum_congr rfl fun _ _ => by ring).le
    --> ⊢ ∑ i, rexp c / (2 * rexp c) ≤ 1
    · simp [field]

/-- The partition function of the reproduction weights `Q`. -/
def partn (Q : W → ℝ) (t : ℝ) (w : W) : ℝ := ∑ σ, ∑ u ∈ words w.length, Q u * t ^ mis σ w u

theorem partn_walls (Q : W → ℝ) (t : ℝ) {n : ℕ} (x : Word n) :
    ∑ y : Word n, Q (walls y) * t ^ hammingDist x y = partn Q t (walls x) := by
  simp only [hamming_eq]
  --> ⊢ ∑ x_1, Q (walls x_1) * t ^ mis (x 0 ^^ x_1 0) (walls x) (walls x_1) = partn Q t (walls x)
  rw [sum_word fun σ u => Q u * t ^ mis (x 0 ^^ σ) (walls x) u]
  --> ⊢ ∑ σ, ∑ w ∈ words n, Q w * t ^ mis (x 0 ^^ σ) (walls x) w = partn Q t (walls x)
  cases x 0 <;> simp [partn, add_comm]

theorem block_upper (n : ℕ) (Q : W → ℝ) (h0 : ∀ u, 0 ≤ Q u) (h1 : ∃ u ∈ words n, 0 < Q u) {c : ℝ}
    (hc : 2 * ∑ u ∈ words n, Q u ≤ exp c) :
    ∃ d : ℝ → ℝ, Continuous d ∧ (∀ s, d s ∈ Set.Icc 0 (n + 1 : ℝ)) ∧
      (∀ s s', avg n (fun w => log (partn Q (exp s) w)) + (s' - s) * d s ≤ avg n fun w => log (partn Q (exp s') w)) ∧
      ∀ s, d s ≤ (n + 1) / 16 → blockRate n * log 2 ≤ c - avg n (fun w => log (partn Q (exp s) w)) + d s * s := by
  have hZ (s) (x : Word n) : 0 < partn Q (exp s) (walls x) := by
    obtain ⟨u, hu, h⟩ := h1
    --> u : W;  hu : u ∈ words n;  h : 0 < Q u
    exact sum_pos (fun σ _ => sum_pos' (fun u _ => by have := h0 u; /-> hu : u✝ ∈ words n;  h : 0 < Q u✝;  σ : Bool;  x✝¹ : σ ∈ univ;  x✝ : u ∈ words (List.length (walls x));  this : 0 ≤ Q u  ⊢ 0 ≤ Q u * rexp s ^ mis σ (walls x) u -/ positivity)
      ⟨u, by simpa using hu, by positivity⟩) univ_nonempty
  let V (s) (x y : Word n) := Q (walls y) * exp s ^ hammingDist x y / partn Q (exp s) (walls x)
  have hV (s x) : V s x ∈ stdSimplex ℝ (Word n) :=
    ⟨fun y => by have := h0 (walls y); have := hZ s x; /-> s : ℝ;  x y : Word n;  this✝ : 0 ≤ Q (walls y);  this : 0 < partn Q (rexp s) (walls x)  ⊢ 0 ≤ V s x y -/ positivity,
      by rw [← sum_div, partn_walls, div_self (hZ s x).ne']⟩
  have lin (s a) (f : W → ℝ) : ∑ x, ∑ y, source x * V s x y * (f (walls x) + hammingDist x y * a) =
      avg n f + (∑ x, ∑ y, source x * V s x y * hammingDist x y) * a := by
    simp only [mul_add, sum_add_distrib, sum_joint (hV s), sum_source_mul]
    --> ⊢ avg n f + ∑ x, ∑ x_1, source x * V s x x_1 * (↑(hammingDist x x_1) * a) = …
    simp only [← mul_assoc, ← sum_mul]
  have nn (s x y) : 0 ≤ source x * V s x y := mul_nonneg (source_pos x).le ((hV s x).1 y)
  refine ⟨fun s => ∑ x, ∑ y, source x * V s x y * hammingDist x y, ?_, fun s => ⟨?_, ?_⟩, fun s s' => ?_, fun s hs => ?_⟩
  --> ⊢ Continuous fun s => ∑ x, ∑ y, source x * V s x y * ↑(hammingDist x y)
  · have this (x y) : Continuous fun s => V s x y :=
      Continuous.div (by fun_prop) (by unfold partn; fun_prop) fun s => (hZ s x).ne'
    exact continuous_finsetSum _ fun x _ => continuous_finsetSum _ fun y _ =>
      (continuous_const.mul (this x y)).mul continuous_const
  --> s : ℝ  ⊢ 0 ≤ (fun s => ∑ x, ∑ y, source x * V s x y * ↑(hammingDist x y)) s
  · exact sum_nonneg fun x _ => sum_nonneg fun y _ => mul_nonneg (nn ..) (by positivity)
  --> s : ℝ  ⊢ (fun s => ∑ x, ∑ y, source x * V s x y * ↑(hammingDist x y)) s ≤ ↑n + 1
  · refine (sum_le_sum fun x _ => sum_le_sum fun y _ => mul_le_mul_of_nonneg_left (hamming_le x y) (nn ..)).trans ?_
    --> ⊢ ∑ i, ∑ i_1, source i * V s i i_1 * (↑n + 1) ≤ ↑n + 1
    simp [← sum_mul, sum_joint_one (hV s)]
  --> s s' : ℝ  ⊢ … + (s' - s) * (fun s => ∑ x, ∑ y, source x * V s x y * ↑(hammingDist x y)) s ≤ …
  · have e := lin s (s' - s) fun w => log (partn Q (exp s) w) - log (partn Q (exp s') w) + 1
    --> e : ∑ x, ∑ y, source x * V s x y * (log (partn Q (rexp s) (walls x)) - log (partn Q (rexp s') (walls x)) + 1 + ↑(hammingDist x y) * (s' - s)) = (avg n fun w => log (partn Q (rexp s) w) - log (partn Q (rexp s') w) + 1) + (∑ x, ∑ y, source x * V s x y * ↑(hammingDist x y)) * (s' - s)
    simp only [avg_add, avg_sub, avg_const] at e
    --> e : … = ((avg n fun w => log (partn Q (rexp s) w)) - avg n fun w => log (partn Q (rexp s') w)) + 1 + …
    have := (e.ge.trans (sum_le_sum fun x _ => sum_le_sum fun y _ => ?_)).trans (sum_joint_one (hV s')).le
    --> this : ((avg n fun w => log (partn Q (rexp s) w)) - avg n fun w => log (partn Q (rexp s') w)) + 1 + (∑ x, ∑ y, source x * V s x y * ↑(hammingDist x y)) * (s' - s) ≤ 1
    · linarith
    --> x : Word n;  x✝¹ : x ∈ univ;  y : Word n;  x✝ : y ∈ univ
    --> ⊢ source x * V s x y * (log (partn Q (rexp s) (walls x)) - log (partn Q (rexp s') (walls x)) + 1 + ↑(hammingDist x y) * (s' - s)) ≤ source x * V s' x y
    rw [add_right_comm]
    --> ⊢ source x * V s x y * (… + ↑(hammingDist x y) * (s' - s) + 1) ≤ source x * V s' x y
    refine (mul_le_mul_of_nonneg_left (add_one_le_exp _) (nn ..)).trans_eq ?_
    --> ⊢ source x * V s x y * rexp (… + ↑(hammingDist x y) * (s' - s)) = source x * V s' x y
    have := hZ s x
    --> this : 0 < partn Q (rexp s) (walls x)
    simp only [V, exp_add, exp_sub, exp_nat_mul, exp_log (hZ _ x), div_pow]
    --> ⊢ source x * (Q (walls y) * rexp s ^ hammingDist x y / partn Q (rexp s) (walls x)) * (partn Q (rexp s) (walls x) / partn Q (rexp s') (walls x) * (rexp s' ^ hammingDist x y / rexp s ^ hammingDist x y)) = source x * (Q (walls y) * rexp s' ^ hammingDist x y / partn Q (rexp s') (walls x))
    field_simp
  --> s : ℝ;  hs : (fun s => ∑ x, ∑ y, source x * V s x y * ↑(hammingDist x y)) s ≤ (↑n + 1) / 16
  --> ⊢ blockRate n * log 2 ≤ … + (fun s => ∑ x, ∑ y, source x * V s x y * ↑(hammingDist x y)) s * s
  · have e := lin s s fun w => c - log (partn Q (exp s) w)
    --> e : ∑ x, ∑ y, source x * V s x y * (c - log (partn Q (rexp s) (walls x)) + ↑(hammingDist x y) * s) = (avg n fun w => c - log (partn Q (rexp s) w)) + (∑ x, ∑ y, source x * V s x y * ↑(hammingDist x y)) * s
    simp only [avg_sub, avg_const] at e
    --> e : … = (c - avg n fun w => log (partn Q (rexp s) w)) + …
    refine (blockRate_le ⟨hV s, hs⟩).trans ((information_le (hV s) (fun y => Q (walls y) / exp c) _
      (fun y => div_nonneg (h0 _) (exp_pos _).le) ?_ fun x y => le_of_eq ?_).trans e.le)
    --> ⊢ ∑ y, Q (walls y) / rexp c ≤ 1
    · rw [← sum_div, div_le_one (exp_pos _), sum_word fun _ => Q]
      --> ⊢ ∑ σ, ∑ w ∈ words n, Q w ≤ rexp c
      simpa using hc
    --> x y : Word n
    --> ⊢ V s x y = Q (walls y) / rexp c * rexp (c - log (partn Q (rexp s) (walls x)) + ↑(hammingDist x y) * s)
    · simp only [V, exp_add, exp_sub, exp_nat_mul, exp_log (hZ _ x)]
      --> ⊢ Q (walls y) * rexp s ^ hammingDist x y / partn Q (rexp s) (walls x) = Q (walls y) / rexp c * (rexp c / partn Q (rexp s) (walls x) * rexp s ^ hammingDist x y)
      field_simp

end RD

end
end

section -- Base.Mean


/-! An invariant mean on source words, and `value` in terms of growth rates. -/
noncomputable section
namespace RD
open Finset Real Problem Filter Topology

@[fun_prop] def Bdd {α : Type} (f : α → ℝ) : Prop := ∃ C, ∀ w, |f w| ≤ C

namespace Bdd
variable {α β : Type} {f g : α → ℝ}

@[fun_prop] theorem const (c : ℝ) : Bdd fun _ : α => c := ⟨|c|, fun _ => le_rfl⟩

@[fun_prop] theorem comp (k : β → α) (hf : Bdd f) : Bdd fun w => f (k w) := hf.imp fun _ h _ => h _

@[fun_prop] theorem add (hf : Bdd f) (hg : Bdd g) : Bdd fun w => f w + g w :=
  hf.elim fun a ha => hg.elim fun b hb => ⟨a + b, fun w => (abs_add_le _ _).trans (add_le_add (ha w) (hb w))⟩

@[fun_prop] theorem neg (hf : Bdd f) : Bdd fun w => -f w := by simpa [Bdd] using hf

@[fun_prop] protected theorem abs (hf : Bdd f) : Bdd fun w => |f w| := by simpa [Bdd] using hf

@[fun_prop] theorem sub (hf : Bdd f) (hg : Bdd g) : Bdd fun w => f w - g w := hf.add hg.neg

@[fun_prop] theorem mul (hf : Bdd f) (hg : Bdd g) : Bdd fun w => f w * g w :=
  hf.elim fun a ha => hg.elim fun b hb => ⟨a * b, fun w =>
    (abs_mul _ _).trans_le (mul_le_mul (ha w) (hb w) (abs_nonneg _) ((abs_nonneg _).trans (ha w)))⟩

@[fun_prop] theorem div_const (c : ℝ) (hf : Bdd f) : Bdd fun w => f w / c := hf.mul (const _)

@[fun_prop] theorem pow (n : ℕ) (hf : Bdd f) : Bdd fun w => f w ^ n := by
  induction n with
  | zero => exact const 1
  | succ n ih => exact ih.mul hf

@[fun_prop] protected theorem sum {s : Finset β} {F : β → α → ℝ} (h : ∀ i ∈ s, Bdd (F i)) :
    Bdd fun w => ∑ i ∈ s, F i w := by
  choose! C hC using h
  --> C : β → ℝ;  hC : ∀ i ∈ s, ∀ (w : α), |F i w| ≤ C i
  exact ⟨∑ i ∈ s, C i, fun w => (abs_sum_le_sum_abs _ _).trans (sum_le_sum fun i hi => hC i hi w)⟩

theorem squeeze {k : α → ℝ} (hf : Bdd f) (hg : Bdd g) (h1 : ∀ w, f w ≤ k w) (h2 : ∀ w, k w ≤ g w) : Bdd k :=
  hf.elim fun a ha => hg.elim fun b hb =>
    ⟨max a b, fun w => (abs_le_max_abs_abs (h1 w) (h2 w)).trans (max_le_max (ha w) (hb w))⟩

theorem of_le {a b : ℝ} (h1 : ∀ w, a ≤ f w) (h2 : ∀ w, f w ≤ b) : Bdd f := squeeze (const a) (const b) h1 h2

protected theorem congr (hf : Bdd f) (h : ∀ w, f w = g w) : Bdd g := funext h ▸ hf

end Bdd

theorem exists_lim : ∃ (U : Ultrafilter ℕ) (L : (ℕ → ℝ) →ₗ[ℝ] ℝ), (U : Filter ℕ) ≤ atTop ∧
    Tendsto (fun n : ℕ => blockRate n / (n + 1)) U (𝓝 value) ∧ ∀ a, Bdd a → Tendsto a U (𝓝 (L a)) := by
  obtain ⟨U, h1, h2⟩ := mapClusterPt_iff_ultrafilter.1 (MapClusterPt.limsup (f := atTop)
    (isCoboundedUnder_le_of_le _ fun n => (blockRate_mem n).1) (isBoundedUnder_of ⟨1, fun n => (blockRate_mem n).2⟩))
  --> U : Ultrafilter ℕ;  h1 : ↑U ≤ atTop
  --> h2 : Tendsto (fun n => blockRate n / (↑n + 1)) (↑U) (𝓝 (limsup (fun n => blockRate n / (↑n + 1)) atTop))
  let S : Submodule ℝ (ℕ → ℝ) :=
    { carrier := {a | Bdd a}, add_mem' := Bdd.add, zero_mem' := Bdd.const 0, smul_mem' := fun c _ => (Bdd.const c).mul }
  have ex (a : S) : ∃ x, Tendsto a.1 U (𝓝 x) := by
    obtain ⟨C, h⟩ := a.2
    --> C : ℝ;  h : ∀ (w : ℕ), |↑a w| ≤ C
    obtain ⟨x, -, hx⟩ := (isCompact_Icc (a := -C) (b := C)).ultrafilter_le_nhds' (U.map a.1)
      (univ_mem' (f := (U : Filter ℕ)) fun n => abs_le.1 (h n))
    --> x : ℝ;  hx : ↑(Ultrafilter.map (↑a) U) ≤ 𝓝 x
    exact ⟨x, hx⟩
  choose l hl using ex
  --> l : ↥S → ℝ;  hl : ∀ (a : ↥S), Tendsto (↑a) (↑U) (𝓝 (l a))
  obtain ⟨L, hL⟩ := LinearMap.exists_extend (p := S) (V' := ℝ)
    { toFun := l, map_add' := fun a b => tendsto_nhds_unique (hl _) ((hl a).add (hl b))
      map_smul' := fun c a => tendsto_nhds_unique (hl _) ((hl a).const_mul c) }
  --> L : (ℕ → ℝ) →ₗ[ℝ] ℝ;  hL : L ∘ₗ S.subtype = { toFun := l, map_add' := ⋯, map_smul' := ⋯ }
  refine ⟨U, L, h1, h2, fun a ha => ?_⟩
  --> a : ℕ → ℝ;  ha : Bdd a
  rw [show L a = l ⟨a, ha⟩ from congr($hL ⟨a, ha⟩)]
  --> ⊢ Tendsto a (↑U) (𝓝 (l ⟨a, ha⟩))
  exact hl ⟨a, ha⟩

def ultra : Ultrafilter ℕ := exists_lim.choose
@[irreducible] def Lim : (ℕ → ℝ) →ₗ[ℝ] ℝ := exists_lim.choose_spec.choose

theorem tendsto_value : Tendsto (fun n : ℕ => blockRate n / (n + 1)) ultra (𝓝 value) :=
  exists_lim.choose_spec.choose_spec.2.1

theorem tendsto_Lim {a : ℕ → ℝ} (h : Bdd a) : Tendsto a ultra (𝓝 (Lim a)) := by
  unfold Lim
  --> ⊢ Tendsto a (↑ultra) (𝓝 (Lim._proof_1.choose a))
  exact exists_lim.choose_spec.choose_spec.2.2 a h

theorem tendsto_small {a : ℕ → ℝ} (h : Bdd a) : Tendsto (fun n : ℕ => a n / (n + 1)) ultra (𝓝 0) := by
  obtain ⟨C, h⟩ := h
  --> C : ℝ;  h : ∀ (w : ℕ), |a w| ≤ C
  exact (tendsto_bdd_div_atTop_nhds_zero (.of_forall fun n => (abs_le.1 (h n)).1)
    (.of_forall fun n => (abs_le.1 (h n)).2) (tendsto_atTop_add_const_right _ 1 tendsto_natCast_atTop_atTop)).mono_left
    exists_lim.choose_spec.choose_spec.1

@[irreducible] def E (f : W → ℝ) : ℝ := Lim fun N => (∑ n ∈ range N, avg n f) / (N + 1)

theorem E_add (f g : W → ℝ) : E (fun w => f w + g w) = E f + E g := by
  simp only [E, avg_add, sum_add_distrib, add_div]
  --> ⊢ (Lim fun N => (∑ x ∈ range N, avg x f) / (↑N + 1) + (∑ x ∈ range N, avg x g) / (↑N + 1)) = (Lim fun N => (∑ x ∈ range N, avg x f) / (↑N + 1)) + Lim fun N => (∑ x ∈ range N, avg x g) / (↑N + 1)
  exact Lim.map_add _ _

theorem E_mul (c : ℝ) (f : W → ℝ) : E (fun w => c * f w) = c * E f := by
  simp only [E, avg_mul, ← mul_sum, mul_div_assoc]
  --> ⊢ (Lim fun N => c * ((∑ i ∈ range N, avg i f) / (↑N + 1))) = c * Lim fun N => (∑ i ∈ range N, avg i f) / (↑N + 1)
  exact Lim.map_smul c _

theorem E_mul_const (c : ℝ) (f : W → ℝ) : E (fun w => f w * c) = E f * c := by simp only [mul_comm _ c, E_mul]
theorem E_div (c : ℝ) (f : W → ℝ) : E (fun w => f w / c) = E f / c := E_mul_const _ _
theorem E_neg (f : W → ℝ) : E (fun w => -f w) = -E f := by simpa using E_mul (-1) f

theorem E_sub (f g : W → ℝ) : E (fun w => f w - g w) = E f - E g := by
  simp only [sub_eq_add_neg, E_add, E_neg]

theorem abs_avg_le {f : W → ℝ} {C : ℝ} (h : ∀ w, |f w| ≤ C) (n : ℕ) : |avg n f| ≤ C :=
  abs_le.2 ⟨by simpa using avg_mono n fun w => (abs_le.1 (h w)).1, by simpa using avg_mono n fun w => (abs_le.1 (h w)).2⟩

theorem tendsto_E {f : W → ℝ} (h : Bdd f) :
    Tendsto (fun N : ℕ => (∑ n ∈ range N, avg n f) / (N + 1)) ultra (𝓝 (E f)) := by
  obtain ⟨C, h⟩ := h
  --> C : ℝ;  h : ∀ (w : W), |f w| ≤ C
  unfold E
  --> ⊢ Tendsto … (↑ultra) (𝓝 (Lim fun N => (∑ n ∈ range N, avg n f) / (↑N + 1)))
  refine tendsto_Lim ⟨C, fun N => ?_⟩
  --> N : ℕ  ⊢ |(fun N => (∑ n ∈ range N, avg n f) / (↑N + 1)) N| ≤ C
  have := (abs_sum_le_sum_abs _ _).trans (sum_le_sum (s := range N) fun n _ => abs_avg_le h n)
  --> this : |∑ i ∈ range N, avg i f| ≤ ∑ i ∈ range N, C
  rw [sum_const, card_range, nsmul_eq_mul] at this
  --> this : |∑ i ∈ range N, avg i f| ≤ ↑N * C
  rw [abs_div, abs_of_pos (a := (N + 1 : ℝ)) N.cast_add_one_pos, div_le_iff₀ N.cast_add_one_pos]
  --> ⊢ |∑ n ∈ range N, avg n f| ≤ C * (↑N + 1)
  linarith [(abs_nonneg _).trans (h [])]

@[simp] theorem E_const (c : ℝ) : E (fun _ => c) = c := by
  refine (tendsto_nhds_unique (tendsto_E (.const c)) (((tendsto_small (.const c)).const_sub c).congr fun N => ?_)).trans
    (sub_zero c)
  --> N : ℕ  ⊢ c - c / (↑N + 1) = (∑ n ∈ range N, avg n fun x => c) / (↑N + 1)
  simp [field]

theorem E_sum {ι : Type} (s : Finset ι) (f : ι → W → ℝ) : E (fun w => ∑ i ∈ s, f i w) = ∑ i ∈ s, E (f i) := by
  induction s using Finset.cons_induction <;> simp [E_add, *]

theorem E_mono {f g : W → ℝ} (hf : Bdd f) (hg : Bdd g) (h : ∀ w, f w ≤ g w) : E f ≤ E g :=
  le_of_tendsto_of_tendsto' (tendsto_E hf) (tendsto_E hg) fun N => by gcongr; /-> n : ℕ;  a✝ : n ∈ range N  ⊢ avg n f ≤ avg n g -/ exact avg_mono _ h

theorem E_le {f : W → ℝ} {c : ℝ} (hf : Bdd f) (h : ∀ w, f w ≤ c) : E f ≤ c := by
  simpa using E_mono hf (.const c) h

theorem le_E {f : W → ℝ} {c : ℝ} (hf : Bdd f) (h : ∀ w, c ≤ f w) : c ≤ E f := by
  simpa using E_mono (.const c) hf h

def rate (F : W → ℝ) : ℝ := E fun w => ∑ b, pb b * F (b :: w) - F w

theorem rate_eq (F : W → ℝ) : rate F = ∑ b, pb b * E (fun w => F (b :: w)) - E F := by
  simp only [rate, E_sub, E_sum, E_mul]

theorem tendsto_rate {F : W → ℝ} (h : ∀ b, Bdd fun w => F (b :: w) - F w) :
    Tendsto (fun n : ℕ => avg n F / (n + 1)) ultra (𝓝 (rate F)) := by
  have : Bdd fun w => ∑ b, pb b * F (b :: w) - F w :=
    (Bdd.sum (s := univ) fun b _ => (Bdd.const (pb b)).mul (h b)).congr fun w => by simp; /-> w : List Bool  ⊢ 25⁻¹ * (F (true :: w) - F w) + 24 / 25 * (F (false :: w) - F w) = 25⁻¹ * F (true :: w) + 24 / 25 * F (false :: w) - F w -/ ring
  have := (tendsto_E this).add (tendsto_small (.const (avg 0 F)))
  --> this : Tendsto (fun x => (∑ n ∈ range x, avg n …) / (↑x + 1) + avg 0 F / (↑x + 1)) (↑ultra) (𝓝 ((E fun w => ∑ b, pb b * F (b :: w) - F w) + 0))
  simpa only [avg_sub, ← avg_succ, sum_range_sub fun n => avg n F, ← add_div, sub_add_cancel, add_zero, rate] using this

theorem rate_bdd {f : W → ℝ} (h : Bdd f) : rate f = 0 :=
  tendsto_nhds_unique (tendsto_rate fun _ => (h.comp _).sub h) (tendsto_small (h.imp fun _ => abs_avg_le))

theorem E_step {f : W → ℝ} (h : Bdd f) : E f = ∑ b, pb b * E fun w => f (b :: w) := by
  linarith [rate_eq f, rate_bdd h]

theorem rate_congr {F G : W → ℝ} (h : Bdd fun w => F w - G w) : rate F = rate G := by
  have := rate_bdd h
  --> this : (rate fun w => F w - G w) = 0
  simp only [rate_eq, E_sub, Fintype.sum_bool] at *
  --> this : pb true * ((E fun w => F (true :: w)) - E fun w => G (true :: w)) + pb false * ((E fun w => F (false :: w)) - E fun w => G (false :: w)) - (E F - E G) = 0
  --> ⊢ ((pb true * E fun w => F (true :: w)) + pb false * E fun w => F (false :: w)) - E F = ((pb true * E fun w => G (true :: w)) + pb false * E fun w => G (false :: w)) - E G
  linarith

/-- `f` lies under a bounded function whose mean is at most `c`. -/
def Under (f : W → ℝ) (c : ℝ) : Prop := ∃ F, Bdd F ∧ E F ≤ c ∧ ∀ w, f w ≤ F w

theorem Bdd.under {f : W → ℝ} (h : Bdd f) : Under f (E f) := ⟨f, h, le_rfl, fun _ => le_rfl⟩

theorem Bdd.of_cons {f : W → ℝ} (h : ∀ b, Bdd fun w => f (b :: w)) : Bdd f := by
  choose C hC using h
  --> C : Bool → ℝ;  hC : ∀ (b : Bool) (w : List Bool), |(fun w => f (b :: w)) w| ≤ C b
  refine ⟨max |f []| (max (C true) (C false)), ?_⟩
  --> ⊢ ∀ (w : W), |f w| ≤ max |f []| (max (C true) (C false))
  rintro (_ | ⟨_ | _, w⟩) <;> simp [hC]

namespace Under
variable {f g : W → ℝ} {a b c : ℝ}

theorem const (c : ℝ) : Under (fun _ => c) c := by simpa using (Bdd.const c).under

theorem mono (h : Under f a) (hg : ∀ w, g w ≤ f w) (hb : a ≤ b) : Under g b :=
  h.imp fun _ h => ⟨h.1, h.2.1.trans hb, fun w => (hg w).trans (h.2.2 w)⟩

theorem add : Under f a → Under g b → Under (fun w => f w + g w) (a + b)
  | ⟨_, f1, f2, f3⟩, ⟨_, g1, g2, g3⟩ => ⟨_, f1.add g1, by rw [E_add]; linarith, fun w => add_le_add (f3 w) (g3 w)⟩

theorem mul (hc : 0 ≤ c) : Under f a → Under (fun w => c * f w) (c * a)
  | ⟨_, f1, f2, f3⟩ => ⟨_, (Bdd.const c).mul f1, by rw [E_mul]; gcongr, fun w => mul_le_mul_of_nonneg_left (f3 w) hc⟩

protected theorem sum {ι : Type} {s : Finset ι} {f : ι → W → ℝ} {c : ι → ℝ} (h : ∀ i ∈ s, Under (f i) (c i)) :
    Under (fun w => ∑ i ∈ s, f i w) (∑ i ∈ s, c i) := by
  induction s using Finset.cons_induction with
  --> h : ∀ i ∈ ∅, Under (f i) (c i)  ⊢ Under (fun w => ∑ i ∈ ∅, f i w) (∑ i ∈ ∅, c i)
  | empty => exact const 0
  --> i : ι;  h✝ : i ∉ s
  --> ih : (∀ i ∈ s, Under (f i) (c i)) → Under (fun w => ∑ i ∈ s, f i w) (∑ i ∈ s, c i)
  --> h : ∀ i_1 ∈ cons i s h✝, Under (f i_1) (c i_1)
  --> ⊢ Under (fun w => ∑ i ∈ cons i s h✝, f i w) (∑ i ∈ cons i s h✝, c i)
  | cons i s _ ih => simpa using (h i (by simp)).add (ih fun j hj => h j (by simp [hj]))

theorem le (hf : Bdd f) : Under f a → E f ≤ a
  | ⟨_, f1, f2, f3⟩ => (E_mono hf f1 f3).trans f2

theorem bdd : Under (fun w => |f w|) a → Bdd f
  | ⟨_, f1, _, f3⟩ => f1.imp fun _ h w => (f3 w).trans ((le_abs_self _).trans (h w))

protected theorem abs (h : Under (fun w => |f w|) a) : |E f| ≤ a :=
  abs_le'.2 ⟨(h.mono (fun _ => le_abs_self _) le_rfl).le h.bdd,
    E_neg f ▸ (h.mono (fun _ => neg_le_abs _) le_rfl).le h.bdd.neg⟩

theorem limit {c : ℕ → ℝ} (h0 : ∀ w, 0 ≤ f w) (h : ∀ m, Under f (c m)) (hc : Tendsto c atTop (𝓝 a)) : Under f a :=
  have b := ((h 0).mono (fun w => (abs_of_nonneg (h0 w)).le) le_rfl).bdd
  b.under.mono (fun _ => le_rfl) (ge_of_tendsto' hc fun m => (h m).le b)

theorem step {c : Bool → ℝ} (h : ∀ b, Under (fun w => f (b :: w)) (c b)) : Under f (∑ b, pb b * c b) := by
  choose F f1 f2 f3 using h
  --> F : Bool → W → ℝ;  f1 : ∀ (b : Bool), Bdd (F b);  f2 : ∀ (b : Bool), E (F b) ≤ c b
  --> f3 : ∀ (b : Bool) (w : W), (fun w => f (b :: w)) w ≤ F b w
  have : Bdd fun w : W => w.casesOn (f []) F := .of_cons f1
  refine ⟨_, this, ?_, fun w => w.casesOn le_rfl f3⟩
  --> ⊢ (E fun w => List.casesOn w (f []) F) ≤ ∑ b, pb b * c b
  rw [E_step this]
  --> ⊢ (∑ b, pb b * E fun w => List.casesOn (b :: w) (f []) F) ≤ ∑ b, pb b * c b
  exact sum_le_sum fun b _ => mul_le_mul_of_nonneg_left (f2 b) (pb_pos b).le

end Under

theorem value_lower {F : W → ℝ} (hF : ∀ b, Bdd fun w => F (b :: w) - F w) {s c κ : ℝ} (hs : s ≤ 0)
    (h : ∀ σ u, avg u.length (fun w => exp (F w) * exp s ^ mis σ w u) ≤ exp (c + u.length * κ)) :
    rate F + s / 16 - κ ≤ value * log 2 := by
  refine le_trans (by linarith) (le_of_tendsto_of_tendsto'
    (((tendsto_rate hF).add_const (s / 16 - κ)).add (tendsto_small (.const (κ - c))))
    (tendsto_value.mul_const _) fun n => ?_)
  --> n : ℕ  ⊢ avg n F / (↑n + 1) + (s / 16 - κ) + (κ - c) / (↑n + 1) ≤ blockRate n / (↑n + 1) * log 2
  have := block_lower n F hs (c := c + n * κ) fun σ u e => e ▸ h σ u
  --> this : avg n F + s * ((↑n + 1) / 16) - (c + ↑n * κ) ≤ blockRate n * log 2
  field_simp
  --> ⊢ avg n F * 16 + (↑n + 1) * (s - 16 * κ) + 16 * (κ - c) ≤ 16 * blockRate n * log 2
  linarith

def gam (Q : W → ℝ) (s : ℝ) : ℝ := rate fun w => log (partn Q (exp s) w)

theorem value_upper {Q : W → ℝ} (h0 : ∀ u, 0 ≤ Q u) (h1 : ∀ n, ∃ u ∈ words n, 0 < Q u) {c κ : ℝ}
    (hc : ∀ n, 2 * ∑ u ∈ words n, Q u ≤ exp (c + n * κ)) {I : Set ℝ}
    (hF : ∀ s ∈ I, ∀ b, Bdd fun w => log (partn Q (exp s) (b :: w)) - log (partn Q (exp s) w)) :
    ∃ d : ℝ → ℝ, (∀ s ∈ I, ∀ s' ∈ I, gam Q s + (s' - s) * d s ≤ gam Q s') ∧
      ∀ a b, d a < 1 / 16 → 1 / 16 < d b → ∃ x ∈ Set.uIcc a b, ∀ s ∈ I,
        value * log 2 + gam Q s + (x - s) * d s ≤ κ + x / 16 := by
  choose d cont mem tan fin using fun n => block_upper n Q h0 (h1 n) (hc n)
  --> d : ℕ → ℝ → ℝ;  cont : ∀ (n : ℕ), Continuous (d n)
  --> mem : ∀ (n : ℕ) (s : ℝ), d n s ∈ Set.Icc 0 (↑n + 1)
  --> tan : ∀ (n : ℕ) (s s' : ℝ), (avg n fun w => log (partn Q (rexp s) w)) + (s' - s) * d n s ≤ avg n fun w => log (partn Q (rexp s') w)
  --> fin : ∀ (n : ℕ) (s : ℝ), d n s ≤ (↑n + 1) / 16 → blockRate n * log 2 ≤ (c + ↑n * κ - avg n fun w => log (partn Q (rexp s) w)) + d n s * s
  have hd (s) := tendsto_Lim (a := fun n => d n s / (n + 1)) (.of_le
    (fun n => div_nonneg (mem n s).1 (by positivity)) fun n => div_le_one_of_le₀ (mem n s).2 (by positivity))
  --> hd : ∀ (s : ℝ), Tendsto (fun n => d n s / (↑n + 1)) (↑ultra) (𝓝 (Lim fun n => d n s / (↑n + 1)))
  have hG (s hs) := tendsto_rate (F := fun w => log (partn Q (exp s) w)) (hF s hs)
  --> hG : ∀ s ∈ I, Tendsto (fun n => (avg n fun w => log (partn Q (rexp s) w)) / (↑n + 1)) (↑ultra) (𝓝 (rate fun w => log (partn Q (rexp s) w)))
  refine ⟨fun s => Lim fun n => d n s / (n + 1), fun s hs s' hs' => ?_, fun a b ha hb => ?_⟩
  --> s : ℝ;  hs : s ∈ I;  s' : ℝ;  hs' : s' ∈ I
  --> ⊢ gam Q s + (s' - s) * (fun s => Lim fun n => d n s / (↑n + 1)) s ≤ gam Q s'
  · refine le_of_tendsto_of_tendsto' ((hG s hs).add ((hd s).const_mul _)) (hG s' hs') fun n => ?_
    --> n : ℕ
    --> ⊢ (avg n fun w => log (partn Q (rexp s) w)) / (↑n + 1) + (s' - s) * (d n s / (↑n + 1)) ≤ (avg n fun w => log (partn Q (rexp s') w)) / (↑n + 1)
    have := tan n s s'
    --> this : (avg n fun w => log (partn Q (rexp s) w)) + (s' - s) * d n s ≤ avg n fun w => log (partn Q (rexp s') w)
    field_simp
    --> ⊢ (avg n fun w => log (partn Q (rexp s) w)) + (s' - s) * d n s ≤ avg n fun w => log (partn Q (rexp s') w)
    linarith
  --> a b : ℝ;  ha : (fun s => Lim fun n => d n s / (↑n + 1)) a < 1 / 16
  --> hb : 1 / 16 < (fun s => Lim fun n => d n s / (↑n + 1)) b
  --> ⊢ ∃ x ∈ Set.uIcc a b, ∀ s ∈ I, value * log 2 + gam Q s + (x - s) * (fun s => Lim fun n => d n s / (↑n + 1)) s ≤ κ + x / 16
  have ex (n : ℕ) : ∃ x ∈ Set.uIcc a b, d n a / (n + 1) < 1 / 16 → 1 / 16 < d n b / (n + 1) → d n x = (n + 1) / 16 := by
    by_cases h : d n a / (n + 1) < 1 / 16 ∧ 1 / 16 < d n b / (n + 1)
    --> h : d n a / (↑n + 1) < 1 / 16 ∧ 1 / 16 < d n b / (↑n + 1)
    · field_simp at h
      --> h : d n a * 16 < ↑n + 1 ∧ ↑n + 1 < 16 * d n b
      obtain ⟨x, hx, e⟩ := intermediate_value_uIcc (a := a) (b := b) (cont n).continuousOn
        (Set.mem_uIcc_of_le (x := (n + 1 : ℝ) / 16) (by linarith) (by linarith))
      --> x : ℝ;  hx : x ∈ Set.uIcc a b;  e : d n x = (↑n + 1) / 16
      exact ⟨x, hx, fun _ _ => e⟩
    --> h : ¬(d n a / (↑n + 1) < 1 / 16 ∧ 1 / 16 < d n b / (↑n + 1))
    · exact ⟨a, by simp, by tauto⟩
  choose x hx e using ex
  --> x : ℕ → ℝ;  hx : ∀ (n : ℕ), x n ∈ Set.uIcc a b
  --> e : ∀ (n : ℕ), d n a / (↑n + 1) < 1 / 16 → 1 / 16 < d n b / (↑n + 1) → d n (x n) = (↑n + 1) / 16
  have lx := tendsto_Lim (a := x) (.of_le (fun n => (hx n).1) fun n => (hx n).2)
  --> lx : Tendsto x (↑ultra) (𝓝 (Lim x))
  refine ⟨Lim x, isClosed_Icc.mem_of_tendsto lx (.of_forall hx), fun s hs => ?_⟩
  --> s : ℝ;  hs : s ∈ I
  --> ⊢ value * log 2 + gam Q s + (Lim x - s) * (fun s => Lim fun n => d n s / (↑n + 1)) s ≤ κ + Lim x / 16
  refine (le_of_tendsto_of_tendsto (((tendsto_value.mul_const _).add (hG s hs)).add ((lx.sub_const s).mul (hd s)))
    (((lx.div_const 16).const_add κ).add (tendsto_small (.const (c - κ)))) ?_).trans_eq (add_zero _)
  --> ⊢ (fun x_1 => blockRate x_1 / (↑x_1 + 1) * log 2 + (avg x_1 fun w => log (partn Q (rexp s) w)) / (↑x_1 + 1) + (x x_1 - s) * (d x_1 s / (↑x_1 + 1))) ≤ᶠ[↑ultra] fun x_1 => κ + x x_1 / 16 + (c - κ) / (↑x_1 + 1)
  filter_upwards [(hd a).eventually_lt_const ha, (hd b).eventually_const_lt hb] with n ha hb
  --> n : ℕ;  ha : d n a / (↑n + 1) < 1 / 16;  hb : 1 / 16 < d n b / (↑n + 1)
  --> ⊢ blockRate n / (↑n + 1) * log 2 + (avg n fun w => log (partn Q (rexp s) w)) / (↑n + 1) + (x n - s) * (d n s / (↑n + 1)) ≤ κ + x n / 16 + (c - κ) / (↑n + 1)
  have h1 := tan n s (x n)
  --> h1 : (avg n fun w => log (partn Q (rexp s) w)) + (x n - s) * d n s ≤ avg n fun w => log (partn Q (rexp (x n)) w)
  have h2 := fin n (x n) (e n ha hb).le
  --> h2 : blockRate n * log 2 ≤ (c + ↑n * κ - avg n fun w => log (partn Q (rexp (x n)) w)) + d n (x n) * x n
  rw [e n ha hb] at h2
  --> h2 : blockRate n * log 2 ≤ (c + ↑n * κ - avg n fun w => log (partn Q (rexp (x n)) w)) + (↑n + 1) / 16 * x n
  field_simp
  --> ⊢ ((blockRate n * log 2 + avg n fun w => log (partn Q (rexp s) w)) + (x n - s) * d n s) * 16 ≤ (↑n + 1) * (κ * 16 + x n) + 16 * (c - κ)
  linarith

end RD

end
end

section -- Lo.Cross


/-! Inequalities for the cross ratio of a two by two matrix. -/
noncomputable section
namespace RD
open Real

structure Corr (τ a b c d : ℝ) : Prop where
  pos : 0 ≤ a ∧ 0 ≤ b ∧ 0 ≤ c ∧ 0 ≤ d
  rows : |a * d - b * c| ≤ τ * ((a + b) * (c + d))
  cols : |a * d - b * c| ≤ τ * ((a + c) * (b + d))

theorem abs_cancel {x y X Y : ℝ} (h : |X| ≤ Y) (k : ℝ) (hy : Y ≤ k * y) (hk : 0 < k := by positivity)
    (hx : X = k * x := by ring) : |x| ≤ y := by
  rw [hx, abs_mul, abs_of_pos hk] at h
  --> h : k * |x| ≤ Y
  exact le_of_mul_le_mul_left (h.trans hy) hk

/-- Birkhoff's contraction. -/
theorem Corr.blend {ω τ a b c d s t : ℝ} (h : ∀ x ≥ 0, ∀ y ≥ 0, Corr ω (x * a) (x * b) (y * c) (y * d))
    (hω : 0 ≤ ω) (h0 : 0 < τ) (h1 : 0 < 1 - τ) (hs : 0 < s) (ht : 0 < t) :
    Corr (τ * ω) (s * ((1 + τ) * a + (1 - τ) * c)) (s * ((1 + τ) * b + (1 - τ) * d))
      (t * ((1 + τ) * c + (1 - τ) * a)) (t * ((1 + τ) * d + (1 - τ) * b)) := by
  obtain ⟨⟨ha, hb, hc, hd⟩, hr, -⟩ : Corr ω a b c d := by simpa using h 1 zero_le_one 1 zero_le_one
  have e : s * ((1 + τ) * a + (1 - τ) * c) * (t * ((1 + τ) * d + (1 - τ) * b)) -
    s * ((1 + τ) * b + (1 - τ) * d) * (t * ((1 + τ) * c + (1 - τ) * a)) = 4 * τ * s * t * (a * d - b * c) := by ring
  refine ⟨by refine ⟨?_, ?_, ?_, ?_⟩ <;> positivity, ?_, ?_⟩ <;> rw [e, abs_mul, abs_of_pos (by positivity)]
  --> ⊢ 4 * τ * s * t * |a * d - b * c| ≤ τ * ω * ((s * ((1 + τ) * a + (1 - τ) * c) + s * ((1 + τ) * b + (1 - τ) * d)) * (t * ((1 + τ) * c + (1 - τ) * a) + t * ((1 + τ) * d + (1 - τ) * b)))
  · grw [hr]
    --> ⊢ 4 * τ * s * t * (ω * ((a + b) * (c + d))) ≤ …
    have : 0 ≤ τ * ω * s * t * (1 + τ) * (1 - τ) * (a + b - c - d) ^ 2 := by positivity
    linarith
  --> ⊢ 4 * τ * s * t * |a * d - b * c| ≤ τ * ω * ((s * ((1 + τ) * a + (1 - τ) * c) + t * ((1 + τ) * c + (1 - τ) * a)) * (s * ((1 + τ) * b + (1 - τ) * d) + t * ((1 + τ) * d + (1 - τ) * b)))
  · have k := (h (s * (1 + τ) + t * (1 - τ)) (by positivity) (s * (1 - τ) + t * (1 + τ)) (by positivity)).cols
    --> k : |(s * (1 + τ) + t * (1 - τ)) * a * ((s * (1 - τ) + t * (1 + τ)) * d) - (s * (1 + τ) + t * (1 - τ)) * b * ((s * (1 - τ) + t * (1 + τ)) * c)| ≤ ω * (((s * (1 + τ) + t * (1 - τ)) * a + (s * (1 - τ) + t * (1 + τ)) * c) * ((s * (1 + τ) + t * (1 - τ)) * b + (s * (1 - τ) + t * (1 + τ)) * d))
    rw [mul_mul_mul_comm, mul_mul_mul_comm _ b, ← mul_sub, abs_mul, abs_of_pos (by positivity)] at k
    --> k : (s * (1 + τ) + t * (1 - τ)) * (s * (1 - τ) + t * (1 + τ)) * |a * d - b * c| ≤ …
    have : 0 ≤ τ * (1 + τ) * (1 - τ) * (s - t) ^ 2 * |a * d - b * c| := by positivity
    linarith [mul_le_mul_of_nonneg_left k h0.le]

def width (m : ℝ) : ℝ := (m ^ 2 - 1) / (2 * m)

theorem width_pos {m : ℝ} (h : 1 < m) : 0 < width m := div_pos (by nlinarith) (by linarith)

theorem width_le {m : ℝ} (h : 1 < m) : width m ≤ m - 1 := by
  rw [width, div_le_iff₀ (by linarith)]
  --> ⊢ m ^ 2 - 1 ≤ (m - 1) * (2 * m)
  nlinarith

def room (m a d : ℝ) : ℝ := (m * d - a) * (m * a - d) / m

theorem room_le {m : ℝ} (h : 1 < m) (a d : ℝ) :
    room m a d ≤ (width m * a) ^ 2 ∧ room m a d * (a - d) ^ 2 ≤ (width m ^ 2) ^ 2 * (a * d / 2) ^ 2 := by
  have : (m - 1) ^ 2 / m ≤ width m ^ 2 := by
    unfold width
    --> ⊢ (m - 1) ^ 2 / m ≤ ((m ^ 2 - 1) / (2 * m)) ^ 2
    field_simp
    --> ⊢ m * (m - 1) ^ 2 * 2 ^ 2 ≤ (m ^ 2 - 1) ^ 2
    linarith [sq_nonneg ((m - 1) ^ 2)]
  grw [← this]
  --> ⊢ room m a d ≤ (width m * a) ^ 2 ∧ room m a d * (a - d) ^ 2 ≤ ((m - 1) ^ 2 / m) ^ 2 * (a * d / 2) ^ 2
  unfold room width
  --> ⊢ (m * d - a) * (m * a - d) / m ≤ ((m ^ 2 - 1) / (2 * m) * a) ^ 2 ∧ (m * d - a) * (m * a - d) / m * (a - d) ^ 2 ≤ …
  constructor <;> field_simp
  --> ⊢ m * (m * d - a) * (m * a - d) * 2 ^ 2 ≤ a ^ 2 * (m ^ 2 - 1) ^ 2
  · linarith [sq_nonneg (m * d - a - m * (m * a - d))]
  --> ⊢ m * (m * d - a) * (m * a - d) * (a - d) ^ 2 * 2 ^ 2 ≤ d ^ 2 * a ^ 2 * (m - 1) ^ 4
  · linarith [sq_nonneg ((m * d - a) * (m * a - d) - m * (a - d) ^ 2)]

/-- What is left of the logarithm of the cross ratio when the terms that centroids cancel are removed. -/
def quartic (d a b c : ℝ) : ℝ := (c * d / (a * b) - 1) * (1 - (a / d - 1) * (b / d - 1)) - log (c * d / (a * b))

theorem sub_log_le {k e : ℝ} (hk : 0 < k) (h1 : k - 1 ≤ e) (h2 : k⁻¹ - 1 ≤ e) : k - 1 - log k ≤ e ^ 2 / 2 := by
  rcases le_total 1 k with h | h
  --> h : 1 ≤ k
  · have h0 := sub_nonneg.2 h
    --> h0 : 0 ≤ k - 1
    have := le_log_one_add_of_nonneg h0
    --> this : 2 * (k - 1) / (k - 1 + 2) ≤ log (1 + (k - 1))
    rw [add_sub_cancel] at this
    --> this : 2 * (k - 1) / (k - 1 + 2) ≤ log k
    generalize k - 1 = x at *
    --> x : ℝ;  h1 : x ≤ e;  h0 : 0 ≤ x;  this : 2 * x / (x + 2) ≤ log k  ⊢ x - log k ≤ e ^ 2 / 2
    grw [← this, ← h1]
    --> ⊢ x - 2 * x / (x + 2) ≤ x ^ 2 / 2
    field_simp
    --> ⊢ x * 2 * (x + 2 - 2) ≤ x ^ 2 * (x + 2)
    nlinarith [pow_nonneg h0 3]
  --> h : k ≤ 1
  · have h0 := sub_nonneg.2 ((one_le_inv₀ hk).2 h)
    --> h0 : 0 ≤ k⁻¹ - 1
    grw [← sinh_le_self_iff.2 (log_nonpos hk.le h), ← h2, sinh_log hk]
    --> ⊢ k - 1 - (k - k⁻¹) / 2 ≤ (k⁻¹ - 1) ^ 2 / 2
    field_simp
    --> ⊢ k * (k * (k - 1) * 2 - (k ^ 2 - 1)) ≤ (1 - k) ^ 2
    nlinarith [pow_nonneg (sub_nonneg.2 h) 3]

section
variable {τ m n a b c d : ℝ} (ha : 0 < a) (hb : 0 < b) (hc : 0 < c) (hd : 0 < d)
include ha hb hd

theorem Corr.ratio (hm : 1 < m) (hn : 1 < n) (hτ : 0 ≤ τ)
    (h : Corr τ (m * (m * (n * (n * d - b)) - n * (n * a - c))) (m * (m * (n * b - d) - (n * c - a)))
      (m * (n * (n * a - c)) - n * (n * d - b)) (m * (n * c - a) - (n * b - d))) :
    |c * d / (a * b) - 1| ≤ τ * width m * width n ∧
      |(c * d / (a * b) - 1) * (a / d - 1) * (b / d - 1)| ≤ τ / 4 * (width m * width n) ^ 2 := by
  have m1 : 0 < m ^ 2 - 1 := by nlinarith only [hm]
  have n1 : 0 < n ^ 2 - 1 := by nlinarith only [hn]
  have m2 := width_pos hm
  --> m2 : 0 < width m
  have n2 := width_pos hn
  --> n2 : 0 < width n
  have h1 : |c * d - a * b| ≤ τ * room m a d * (width n / width m) :=
    abs_cancel h.rows (m * n * (m ^ 2 - 1) * (n ^ 2 - 1)) (le_of_eq (by unfold room width; field_simp; /-> ⊢ τ * (n * (m * (n * d - b) - (n * a - c)) + (m * (n * b - d) - (n * c - a))) * (n * (m * (n * a - c) - (n * d - b)) + (m * (n * c - a) - (n * b - d))) = τ * (n ^ 2 - 1) ^ 2 * (m * d - a) * (m * a - d) -/ ring))
  have h2 : |c * d - a * b| ≤ τ * room n b d * (width m / width n) :=
    abs_cancel h.cols (m * n * (m ^ 2 - 1) * (n ^ 2 - 1)) (le_of_eq (by unfold room width; field_simp; /-> ⊢ τ * (m * (m * (n * d - b) - (n * a - c)) + (m * (n * a - c) - (n * d - b))) * (m * (m * (n * b - d) - (n * c - a)) + (m * (n * c - a) - (n * b - d))) = τ * (n * d - b) * (n * b - d) * (m ^ 2 - 1) ^ 2 -/ ring))
  have both {x y X Y : ℝ} (h1 : x ≤ X) (h2 : y ≤ Y) (hx : 0 ≤ x) (hy : 0 ≤ y) := mul_le_mul h1 h2 hy (hx.trans h1)
  --> both : ∀ {x y X Y : ℝ}, x ≤ X → y ≤ Y → 0 ≤ x → 0 ≤ y → x * y ≤ X * Y
  rw [div_sub_one (by positivity)]
  --> ⊢ |(c * d - a * b) / (a * b)| ≤ τ * width m * width n ∧ |(c * d - a * b) / (a * b) * (a / d - 1) * (b / d - 1)| ≤ τ / 4 * (width m * width n) ^ 2
  generalize c * d - a * b = D at *
  --> D : ℝ;  h1 : |D| ≤ τ * room m a d * (width n / width m)
  --> h2 : |D| ≤ τ * room n b d * (width m / width n)
  --> ⊢ |D / (a * b)| ≤ τ * width m * width n ∧ |D / (a * b) * (a / d - 1) * (b / d - 1)| ≤ τ / 4 * (width m * width n) ^ 2
  constructor <;> refine abs_le_of_sq_le_sq ?_ (by positivity)
  --> ⊢ (D / (a * b)) ^ 2 ≤ (τ * width m * width n) ^ 2
  · grw [(room_le hm a d).1] at h1
    --> h1 : |D| ≤ τ * (width m * a) ^ 2 * (width n / width m)
    grw [(room_le hn b d).1] at h2
    --> h2 : |D| ≤ τ * (width n * b) ^ 2 * (width m / width n)
    convert div_le_div_of_nonneg_right (both h1 h2 (by positivity) (by positivity)) (sq_nonneg (a * b)) using 1 <;>
      field_simp
    --> ⊢ D ^ 2 = |D| ^ 2
    simp
  --> ⊢ (D / (a * b) * (a / d - 1) * (b / d - 1)) ^ 2 ≤ (τ / 4 * (width m * width n) ^ 2) ^ 2
  · replace h1 := mul_le_mul_of_nonneg_right h1 (sq_nonneg (a - d))
    --> h1 : |D| * (a - d) ^ 2 ≤ τ * room m a d * (width n / width m) * (a - d) ^ 2
    replace h2 := mul_le_mul_of_nonneg_right h2 (sq_nonneg (b - d))
    --> h2 : |D| * (b - d) ^ 2 ≤ τ * room n b d * (width m / width n) * (b - d) ^ 2
    grw [mul_right_comm, mul_assoc τ, (room_le hm a d).2] at h1
    --> h1 : |D| * (a - d) ^ 2 ≤ τ * ((width m ^ 2) ^ 2 * (a * d / 2) ^ 2) * (width n / width m)
    grw [mul_right_comm, mul_assoc τ, (room_le hn b d).2] at h2
    --> h2 : |D| * (b - d) ^ 2 ≤ τ * ((width n ^ 2) ^ 2 * (b * d / 2) ^ 2) * (width m / width n)
    convert div_le_div_of_nonneg_right (both h1 h2 (by positivity) (by positivity)) (sq_nonneg (a * b * d ^ 2))
      using 1 <;> field_simp <;> norm_num
    --> ⊢ D ^ 2 * (a - d) ^ 2 * (b - d) ^ 2 = (a - d) ^ 2 * (b - d) ^ 2 * D ^ 2
    ring

include hc

theorem quartic_le {e f : ℝ} (h1 : c * d / (a * b) - 1 ≤ e) (h2 : a * b / (c * d) - 1 ≤ e)
    (h3 : |(c * d / (a * b) - 1) * (a / d - 1) * (b / d - 1)| ≤ f) : quartic d a b c ≤ e ^ 2 / 2 + f := by
  have := sub_log_le (by positivity) h1 (by rwa [inv_div])
  --> this : c * d / (a * b) - 1 - log (c * d / (a * b)) ≤ e ^ 2 / 2
  unfold quartic
  --> ⊢ (c * d / (a * b) - 1) * (1 - (a / d - 1) * (b / d - 1)) - log (c * d / (a * b)) ≤ e ^ 2 / 2 + f
  linarith [(abs_le.1 h3).1]

theorem quartic_le_exp {k x y : ℝ} (hk : |log c + log d - (log a + log b)| ≤ k) (hx : |log a - log d| ≤ x)
    (hy : |log b - log d| ≤ y) : quartic d a b c ≤ (exp k - 1) ^ 2 / 2 + (exp k - 1) * (exp x - 1) * (exp y - 1) := by
  have key {u v e : ℝ} (h : |log u - log v| ≤ e) (hu : 0 < u) (hv : 0 < v) : |u / v - 1| ≤ exp e - 1 := by
    rw [← log_div hu.ne' hv.ne', abs_le, log_le_iff_le_exp (by positivity)] at h
    --> h : -e ≤ log (u / v) ∧ u / v ≤ rexp e
    exact abs_le.2 ⟨by linarith [log_le_sub_one_of_pos (div_pos hu hv), add_one_le_exp e], by linarith⟩
  rw [← log_mul hc.ne' hd.ne', ← log_mul ha.ne' hb.ne'] at hk
  --> hk : |log (c * d) - log (a * b)| ≤ k
  have h1 := key hk (by positivity) (by positivity)
  --> h1 : |c * d / (a * b) - 1| ≤ rexp k - 1
  have h2 := key ((abs_sub_comm _ _).trans_le hk) (by positivity) (by positivity)
  --> h2 : |a * b / (c * d) - 1| ≤ rexp k - 1
  exact quartic_le ha hb hc hd (le_of_abs_le h1) (le_of_abs_le h2)
    (norm_mul_le_of_le (α := ℝ) (norm_mul_le_of_le h1 (key hx ha hd)) (key hy hb hd))

end

end RD

end
end

section -- Lo.Cones



/-! Cone orders, and a system of Lorentz cones that the letters contract. -/
noncomputable section
namespace RD
open Finset Matrix Real

structure Cone (ι : Type) where
  has : (ι → ℝ) → Prop
  lin {x y} {a b : ℝ} : has x → has y → 0 ≤ a → 0 ≤ b → has (a • x + b • y)

variable {ι : Type} {K K' D : Cone ι} {x y z l r e f : ι → ℝ} {m n s t ρ τ : ℝ} {M : Matrix ι ι ℝ}

theorem Cone.comb (a : ℝ) (hx : K.has x) (b : ℝ) (hy : K.has y) (c : ℝ) (ha : 0 ≤ a := by positivity)
    (hb : 0 ≤ b := by positivity) (hc : 0 < c := by positivity) (e : a • x + b • y = c • z := by module) : K.has z := by
  have := K.lin hx hy (a := c⁻¹ * a) (b := c⁻¹ * b) (by positivity) (by positivity)
  --> this : K.has ((c⁻¹ * a) • x + (c⁻¹ * b) • y)
  rwa [mul_smul, mul_smul, ← smul_add, e, inv_smul_smul₀ hc.ne'] at this

theorem Cone.smul (hx : K.has x) (h : 0 ≤ s) : K.has (s • x) := K.comb s hx 0 hx 1

structure Near (K : Cone ι) (m : ℝ) (x l : ι → ℝ) : Prop where
  gt : 1 < m
  hi : K.has (m • l - x)
  lo : K.has (m • x - l)

structure Within (K : Cone ι) (s : ℝ) (e l : ι → ℝ) : Prop where
  pos : 0 < s
  add : K.has (s • l + e)
  sub : K.has (s • l - e)

namespace Near

theorem symm (h : Near K m x l) : Near K m l x := ⟨h.gt, h.lo, h.hi⟩

theorem has : Near K m x l → K.has l
  | ⟨h, a, b⟩ => K.comb m a 1 b (m ^ 2 - 1) (hc := by nlinarith)

theorem trans : Near K m x y → Near K n y z → Near K (m * n) x z
  | ⟨h, a, b⟩, ⟨h', a', b'⟩ => ⟨by nlinarith, K.comb 1 a m a' 1, K.comb n b 1 b' 1⟩

theorem smul (hs : 0 ≤ s) : Near K m x l → Near K m (s • x) (s • l)
  | ⟨h, a, b⟩ => ⟨h, K.comb s a 0 a 1, K.comb s b 0 b 1⟩

theorem refl (h : 1 < m) (hx : K.has x) : Near K m x x :=
  have : K.has (m • x - x) := K.comb (m - 1) hx 0 hx 1 (by linarith)
  ⟨h, this, this⟩

theorem within (h : Near K m x l) : Within K (m - 1) (x - l) l :=
  have := h.gt
  ⟨sub_pos.2 this, K.comb 1 h.lo ((m - 1) ^ 2) h.has m, K.comb 1 h.hi 0 h.hi 1⟩

end Near

variable [Fintype ι]

theorem Near.map (h : Near K m x l) (hM : ∀ x, K.has x → K'.has (x ᵥ* M)) : Near K' m (x ᵥ* M) (l ᵥ* M) := by
  refine ⟨h.gt, ?_, ?_⟩ <;> rw [← smul_vecMul, ← sub_vecMul]
  --> ⊢ K'.has ((m • l - x) ᵥ* M)
  exacts [hM _ h.hi, hM _ h.lo]

theorem Near.log (h : Near K m x l) (hr : ∀ x, K.has x → 0 ≤ x ⬝ᵥ r) (h0 : 0 < l ⬝ᵥ r) :
    0 < x ⬝ᵥ r ∧ |log (x ⬝ᵥ r) - log (l ⬝ᵥ r)| ≤ m - 1 := by
  have a := hr _ h.hi
  --> a : 0 ≤ (m • l - x) ⬝ᵥ r
  have b := hr _ h.lo
  --> b : 0 ≤ (m • x - l) ⬝ᵥ r
  simp only [sub_dotProduct, smul_dotProduct, smul_eq_mul, sub_nonneg] at a b
  --> a : x ⬝ᵥ r ≤ m * l ⬝ᵥ r;  b : l ⬝ᵥ r ≤ m * x ⬝ᵥ r
  have h1 : 0 < x ⬝ᵥ r := by nlinarith [h.gt]
  refine ⟨h1, abs_sub_le_iff.2 ⟨?_, ?_⟩⟩ <;> rw [← log_div (by positivity) (by positivity)] <;>
    refine (log_le_sub_one_of_pos (by positivity)).trans ?_ <;> rwa [sub_le_sub_iff_right, div_le_iff₀ ‹_›]

def Inside (K : Cone ι) (ρ : ℝ) (x : ι → ℝ) : Prop := 0 < ρ ∧ ∀ e, nrm e ≤ ρ → K.has (x + e)

namespace Inside

theorem has (h : Inside K ρ x) : K.has x := by simpa using h.2 0 (by simpa using h.1.le)

theorem add (h : Inside K ρ x) (hs : 0 < s) (he : nrm e ≤ s * ρ) : K.has (s • x + e) := by
  have := h.2 (s⁻¹ • e) (by rwa [semi_smul, abs_of_pos (by positivity), inv_mul_le_iff₀ hs])
  --> this : K.has (x + s⁻¹ • e)
  simpa [hs.ne'] using K.smul this hs.le

theorem within (h : Inside K ρ x) (hs : 0 < s) (he : nrm e ≤ s * ρ) : Within K s e x :=
  ⟨hs, h.add hs he, h.add (e := -e) hs (by simpa)⟩

theorem within' (h : Inside K ρ x) (ht : 0 < t) (he : nrm e ≤ s) : Within K (t + s / ρ) e x :=
  h.within (add_pos_of_pos_of_nonneg ht (div_nonneg ((semi_nonneg ..).trans he) h.1.le))
    (by rw [add_mul, div_mul_cancel₀ _ h.1.ne']; /-> ⊢ nrm e ≤ t * ρ + s -/ linarith [mul_pos ht h.1])

theorem near (h : Inside K ρ x) (hm : 1 < m) (he : m * nrm (z - x) ≤ (m - 1) * ρ) : Near K m z x := by
  have a := h.add (e := x - z) (sub_pos.2 hm) (by rw [map_sub_rev]; /-> ⊢ nrm (z - x) ≤ (m - 1) * ρ -/ nlinarith [semi_nonneg nrm (z - x)])
  --> a : K.has ((m - 1) • x + (x - z))
  have b := h.add (e := m • (z - x)) (sub_pos.2 hm) (by rwa [semi_smul, abs_of_pos (by positivity)])
  --> b : K.has ((m - 1) • x + m • (z - x))
  exact ⟨hm, K.comb 1 a 0 a 1, K.comb 1 b 0 b 1⟩

theorem dot (h : Inside K ρ x) (hr : ∀ x, K.has x → 0 ≤ x ⬝ᵥ r) : ρ * nrm r ≤ x ⬝ᵥ r := by
  rcases eq_or_ne r 0 with rfl | h0
  --> hr : ∀ (x : ι → ℝ), K.has x → 0 ≤ x ⬝ᵥ 0  ⊢ ρ * nrm 0 ≤ x ⬝ᵥ 0
  · simp
  --> h0 : r ≠ 0
  have := hr _ (h.within (e := ρ • r) (nrm_pos h0) (by rw [semi_smul, abs_of_pos h.1, mul_comm])).sub
  --> this : 0 ≤ (nrm r • x - ρ • r) ⬝ᵥ r
  have e : r ⬝ᵥ r = nrm r ^ 2 := by rw [nrm_sq]; /-> ⊢ r ⬝ᵥ r = ∑ i, r i ^ 2 -/ simp only [sq, dotProduct]
  simp only [sub_dotProduct, smul_dotProduct, smul_eq_mul, e] at this
  --> this : 0 ≤ nrm r * x ⬝ᵥ r - ρ * nrm r ^ 2
  nlinarith [nrm_pos h0]

end Inside

def Mixes (K D : Cone ι) (τ : ℝ) (M : Matrix ι ι ℝ) : Prop :=
  0 < τ ∧ ∀ {p q r s}, K.has p → K.has q → D.has r → D.has s →
    Corr τ (p ᵥ* M ⬝ᵥ r) (p ᵥ* M ⬝ᵥ s) (q ᵥ* M ⬝ᵥ r) (q ᵥ* M ⬝ᵥ s)

def Quartic (l x r y : ι → ℝ) : ℝ := quartic (l ⬝ᵥ r) (x ⬝ᵥ r) (l ⬝ᵥ y) (x ⬝ᵥ y)

def logRatio (l x r y : ι → ℝ) : ℝ := log (x ⬝ᵥ y) + log (l ⬝ᵥ r) - (log (x ⬝ᵥ r) + log (l ⬝ᵥ y))

def delta (l r e f : ι → ℝ) : ℝ := (e ⬝ᵥ f * l ⬝ᵥ r - e ⬝ᵥ r * l ⬝ᵥ f) / (l ⬝ᵥ r) ^ 2

namespace Mixes
variable (h : Mixes K D τ M)
include h

theorem delta_le (h0 : 0 < l ᵥ* M ⬝ᵥ r) (he : Within K s e l) (hf : Within D t f r) :
    |delta (l ᵥ* M) r (e ᵥ* M) f| ≤ τ * s * t := by
  have k := (h.2 he.add he.sub hf.add hf.sub).rows
  --> k : |(s • l + e) ᵥ* M ⬝ᵥ (t • r + f) * (s • l - e) ᵥ* M ⬝ᵥ (t • r - f) - (s • l + e) ᵥ* M ⬝ᵥ (t • r - f) * (s • l - e) ᵥ* M ⬝ᵥ (t • r + f)| ≤ τ * (((s • l + e) ᵥ* M ⬝ᵥ (t • r + f) + (s • l + e) ᵥ* M ⬝ᵥ (t • r - f)) * ((s • l - e) ᵥ* M ⬝ᵥ (t • r + f) + (s • l - e) ᵥ* M ⬝ᵥ (t • r - f)))
  simp only [add_vecMul, sub_vecMul, smul_vecMul, add_dotProduct, sub_dotProduct, smul_dotProduct, dotProduct_add,
    dotProduct_sub, dotProduct_smul, smul_eq_mul] at k
  have := he.pos
  --> this : 0 < s
  have := hf.pos
  --> this : 0 < t
  have := h.1
  --> this : 0 < τ
  have : 0 ≤ τ * (t * e ᵥ* M ⬝ᵥ r) ^ 2 := by positivity
  rw [delta, abs_div, abs_sq, div_le_iff₀ (by positivity)]
  --> ⊢ |e ᵥ* M ⬝ᵥ f * l ᵥ* M ⬝ᵥ r - e ᵥ* M ⬝ᵥ r * l ᵥ* M ⬝ᵥ f| ≤ τ * s * t * (l ᵥ* M ⬝ᵥ r) ^ 2
  exact abs_cancel k (4 * s * t) (by linarith only [this])

theorem left (hx : Near K m x l) (hr : D.has r) (h0 : 0 < l ᵥ* M ⬝ᵥ r) :
    0 < x ᵥ* M ⬝ᵥ r ∧ |log (x ᵥ* M ⬝ᵥ r) - log (l ᵥ* M ⬝ᵥ r)| ≤ m - 1 := by
  simp only [← dotProduct_mulVec] at *
  --> h0 : 0 < l ⬝ᵥ M *ᵥ r  ⊢ 0 < x ⬝ᵥ M *ᵥ r ∧ |log (x ⬝ᵥ M *ᵥ r) - log (l ⬝ᵥ M *ᵥ r)| ≤ m - 1
  exact hx.log (fun p hp => by simpa only [dotProduct_mulVec] using (h.2 hp hp hr hr).pos.1) h0

theorem right (hy : Near D n y r) (hl : K.has l) (h0 : 0 < l ᵥ* M ⬝ᵥ r) :
    0 < l ᵥ* M ⬝ᵥ y ∧ |log (l ᵥ* M ⬝ᵥ y) - log (l ᵥ* M ⬝ᵥ r)| ≤ n - 1 := by
  simp only [dotProduct_comm (l ᵥ* M)] at *
  --> h0 : 0 < r ⬝ᵥ l ᵥ* M  ⊢ 0 < y ⬝ᵥ l ᵥ* M ∧ |log (y ⬝ᵥ l ᵥ* M) - log (r ⬝ᵥ l ᵥ* M)| ≤ n - 1
  exact hy.log (fun p hp => by simpa only [dotProduct_comm p] using (h.2 hl hl hp hp).pos.1) h0

variable (h0 : 0 < l ᵥ* M ⬝ᵥ r) (hx : Near K m x l) (hy : Near D n y r)
include h0 hx hy

theorem pos : 0 < x ᵥ* M ⬝ᵥ r ∧ 0 < l ᵥ* M ⬝ᵥ y ∧ 0 < x ᵥ* M ⬝ᵥ y :=
  have := (h.right hy hx.has h0).1
  ⟨(h.left hx hy.has h0).1, this, (h.left hx hy.symm.has this).1⟩

theorem ratio : letI d := l ᵥ* M ⬝ᵥ r; letI a := x ᵥ* M ⬝ᵥ r; letI b := l ᵥ* M ⬝ᵥ y; letI c := x ᵥ* M ⬝ᵥ y
    |c * d / (a * b) - 1| ≤ τ * width m * width n ∧
      |(c * d / (a * b) - 1) * (a / d - 1) * (b / d - 1)| ≤ τ / 4 * (width m * width n) ^ 2 := by
  obtain ⟨a, b, -⟩ := h.pos h0 hx hy
  --> a : 0 < x ᵥ* M ⬝ᵥ r;  b : 0 < l ᵥ* M ⬝ᵥ y
  have := h.2 (K.smul hx.hi (zero_le_one.trans hx.gt.le)) hx.lo (D.smul hy.hi (zero_le_one.trans hy.gt.le)) hy.lo
  --> this : Corr τ ((m • (m • l - x)) ᵥ* M ⬝ᵥ n • (n • r - y)) ((m • (m • l - x)) ᵥ* M ⬝ᵥ (n • y - r)) ((m • x - l) ᵥ* M ⬝ᵥ n • (n • r - y)) ((m • x - l) ᵥ* M ⬝ᵥ (n • y - r))
  simp only [sub_vecMul, smul_vecMul, sub_dotProduct, smul_dotProduct] at this
  --> this : Corr τ (m • (m • (l ᵥ* M ⬝ᵥ n • (n • r - y)) - x ᵥ* M ⬝ᵥ n • (n • r - y))) (m • (m • (l ᵥ* M ⬝ᵥ (n • y - r)) - x ᵥ* M ⬝ᵥ (n • y - r))) (m • (x ᵥ* M ⬝ᵥ n • (n • r - y)) - l ᵥ* M ⬝ᵥ n • (n • r - y)) (m • (x ᵥ* M ⬝ᵥ (n • y - r)) - l ᵥ* M ⬝ᵥ (n • y - r))
  simp only [dotProduct_sub, dotProduct_smul, smul_eq_mul] at this
  --> this : Corr τ (m * (m * (n * (n * l ᵥ* M ⬝ᵥ r - l ᵥ* M ⬝ᵥ y)) - n * (n * x ᵥ* M ⬝ᵥ r - x ᵥ* M ⬝ᵥ y))) (m * (m * (n * l ᵥ* M ⬝ᵥ y - l ᵥ* M ⬝ᵥ r) - (n * x ᵥ* M ⬝ᵥ y - x ᵥ* M ⬝ᵥ r))) (m * (n * (n * x ᵥ* M ⬝ᵥ r - x ᵥ* M ⬝ᵥ y)) - n * (n * l ᵥ* M ⬝ᵥ r - l ᵥ* M ⬝ᵥ y)) (m * (n * x ᵥ* M ⬝ᵥ y - x ᵥ* M ⬝ᵥ r) - (n * l ᵥ* M ⬝ᵥ y - l ᵥ* M ⬝ᵥ r))
  exact this.ratio a b h0 hx.gt hy.gt h.1.le

theorem logRatio_le : logRatio (l ᵥ* M) (x ᵥ* M) r y ≤ τ * (m - 1) * (n - 1) := by
  obtain ⟨a, b, c⟩ := h.pos h0 hx hy
  --> a : 0 < x ᵥ* M ⬝ᵥ r;  b : 0 < l ᵥ* M ⬝ᵥ y;  c : 0 < x ᵥ* M ⬝ᵥ y
  have := h.1
  --> this : 0 < τ
  have := width_pos hx.gt
  --> this : 0 < width m
  have := sub_pos.2 hy.gt
  --> this : 0 < n - 1
  grw [← width_le hx.gt, ← width_le hy.gt, ← (h.ratio h0 hx hy).1, ← le_abs_self, ← log_le_sub_one_of_pos (by positivity)]
  --> ⊢ logRatio (l ᵥ* M) (x ᵥ* M) r y ≤ log (x ᵥ* M ⬝ᵥ y * l ᵥ* M ⬝ᵥ r / (x ᵥ* M ⬝ᵥ r * l ᵥ* M ⬝ᵥ y))
  simp (disch := positivity) only [logRatio, log_div, log_mul, le_rfl]

theorem abs_logRatio_le : |logRatio (l ᵥ* M) (x ᵥ* M) r y| ≤ τ * (m - 1) * (n - 1) := by
  refine abs_le'.2 ⟨h.logRatio_le h0 hx hy, le_of_eq_of_le ?_ (h.logRatio_le (h.pos h0 hx hy).1 hx.symm hy)⟩
  --> ⊢ -logRatio (l ᵥ* M) (x ᵥ* M) r y = logRatio (x ᵥ* M) (l ᵥ* M) r y
  unfold logRatio
  --> ⊢ -(log (x ᵥ* M ⬝ᵥ y) + log (l ᵥ* M ⬝ᵥ r) - (log (x ᵥ* M ⬝ᵥ r) + log (l ᵥ* M ⬝ᵥ y))) = log (l ᵥ* M ⬝ᵥ y) + log (x ᵥ* M ⬝ᵥ r) - (log (l ᵥ* M ⬝ᵥ r) + log (x ᵥ* M ⬝ᵥ y))
  ring

theorem quartic_le (h1 : τ ≤ 1) : Quartic (l ᵥ* M) (x ᵥ* M) r y ≤ 3 / 4 * width m ^ 2 * width n ^ 2 * τ := by
  obtain ⟨a, b, c⟩ := h.pos h0 hx hy
  --> a : 0 < x ᵥ* M ⬝ᵥ r;  b : 0 < l ᵥ* M ⬝ᵥ y;  c : 0 < x ᵥ* M ⬝ᵥ y
  have k := h.ratio h0 hx hy
  --> k : |x ᵥ* M ⬝ᵥ y * l ᵥ* M ⬝ᵥ r / (x ᵥ* M ⬝ᵥ r * l ᵥ* M ⬝ᵥ y) - 1| ≤ τ * width m * width n ∧ |(x ᵥ* M ⬝ᵥ y * l ᵥ* M ⬝ᵥ r / (x ᵥ* M ⬝ᵥ r * l ᵥ* M ⬝ᵥ y) - 1) * (x ᵥ* M ⬝ᵥ r / l ᵥ* M ⬝ᵥ r - 1) * (l ᵥ* M ⬝ᵥ y / l ᵥ* M ⬝ᵥ r - 1)| ≤ τ / 4 * (width m * width n) ^ 2
  refine (RD.quartic_le a b c h0 (le_of_abs_le k.1)
    (le_of_eq_of_le (by ring) (le_of_abs_le (h.ratio a hx.symm hy).1)) k.2).trans ?_
  --> ⊢ (τ * width m * width n) ^ 2 / 2 + τ / 4 * (width m * width n) ^ 2 ≤ 3 / 4 * width m ^ 2 * width n ^ 2 * τ
  linarith [mul_nonneg (mul_nonneg h.1.le (sub_nonneg.2 h1)) (sq_nonneg (width m * width n))]

theorem expand : |1 - l ᵥ* M ⬝ᵥ r / x ᵥ* M ⬝ᵥ r| ≤ m - 1 ∧ |1 - l ᵥ* M ⬝ᵥ r / l ᵥ* M ⬝ᵥ y| ≤ n - 1 ∧
    Quartic (l ᵥ* M) (x ᵥ* M) r y + logRatio (l ᵥ* M) (x ᵥ* M) r y = delta (l ᵥ* M) r ((x - l) ᵥ* M) (y - r) *
      (1 - (1 - l ᵥ* M ⬝ᵥ r / x ᵥ* M ⬝ᵥ r) - (1 - l ᵥ* M ⬝ᵥ r / l ᵥ* M ⬝ᵥ y)) := by
  obtain ⟨a, b, c⟩ := h.pos h0 hx hy
  --> a : 0 < x ᵥ* M ⬝ᵥ r;  b : 0 < l ᵥ* M ⬝ᵥ y;  c : 0 < x ᵥ* M ⬝ᵥ y
  have p := (h.2 hx.symm.within.add hx.symm.within.sub hy.has hy.has).pos
  --> p : 0 ≤ ((m - 1) • x + (l - x)) ᵥ* M ⬝ᵥ r ∧ 0 ≤ ((m - 1) • x + (l - x)) ᵥ* M ⬝ᵥ r ∧ 0 ≤ ((m - 1) • x - (l - x)) ᵥ* M ⬝ᵥ r ∧ 0 ≤ ((m - 1) • x - (l - x)) ᵥ* M ⬝ᵥ r
  have q := (h.2 hx.has hx.has hy.symm.within.add hy.symm.within.sub).pos
  --> q : 0 ≤ l ᵥ* M ⬝ᵥ ((n - 1) • y + (r - y)) ∧ 0 ≤ l ᵥ* M ⬝ᵥ ((n - 1) • y - (r - y)) ∧ 0 ≤ l ᵥ* M ⬝ᵥ ((n - 1) • y + (r - y)) ∧ 0 ≤ l ᵥ* M ⬝ᵥ ((n - 1) • y - (r - y))
  simp only [add_vecMul, sub_vecMul, smul_vecMul, add_dotProduct, sub_dotProduct, smul_dotProduct, dotProduct_add,
    dotProduct_sub, dotProduct_smul, smul_eq_mul, delta, Quartic, quartic, logRatio, abs_le] at p q ⊢
  --> p : 0 ≤ (m - 1) * x ᵥ* M ⬝ᵥ r + (l ᵥ* M ⬝ᵥ r - x ᵥ* M ⬝ᵥ r) ∧ 0 ≤ (m - 1) * x ᵥ* M ⬝ᵥ r + (l ᵥ* M ⬝ᵥ r - x ᵥ* M ⬝ᵥ r) ∧ 0 ≤ (m - 1) * x ᵥ* M ⬝ᵥ r - (l ᵥ* M ⬝ᵥ r - x ᵥ* M ⬝ᵥ r) ∧ 0 ≤ (m - 1) * x ᵥ* M ⬝ᵥ r - (l ᵥ* M ⬝ᵥ r - x ᵥ* M ⬝ᵥ r)
  --> q : 0 ≤ (n - 1) * l ᵥ* M ⬝ᵥ y + (l ᵥ* M ⬝ᵥ r - l ᵥ* M ⬝ᵥ y) ∧ 0 ≤ (n - 1) * l ᵥ* M ⬝ᵥ y - (l ᵥ* M ⬝ᵥ r - l ᵥ* M ⬝ᵥ y) ∧ 0 ≤ (n - 1) * l ᵥ* M ⬝ᵥ y + (l ᵥ* M ⬝ᵥ r - l ᵥ* M ⬝ᵥ y) ∧ 0 ≤ (n - 1) * l ᵥ* M ⬝ᵥ y - (l ᵥ* M ⬝ᵥ r - l ᵥ* M ⬝ᵥ y)
  --> ⊢ (long)
  refine ⟨?_, ?_, ?_⟩
  --> ⊢ -(m - 1) ≤ 1 - l ᵥ* M ⬝ᵥ r / x ᵥ* M ⬝ᵥ r ∧ 1 - l ᵥ* M ⬝ᵥ r / x ᵥ* M ⬝ᵥ r ≤ m - 1
  iterate 2 constructor <;> field_simp <;> linarith
  simp (disch := positivity) only [log_div, log_mul]
  field_simp
  ring

end Mixes

theorem delta_sum_left {I : Type} (S : Finset I) (P : I → ℝ) (e : I → ι → ℝ) :
    delta l r ((∑ i ∈ S, P i • e i) ᵥ* M) f = ∑ i ∈ S, P i * delta l r (e i ᵥ* M) f := by
  simp only [delta, sum_vecMul, sum_dotProduct, sum_mul, ← sum_sub_distrib, sum_div, smul_vecMul, smul_dotProduct, smul_eq_mul]
  --> ⊢ ∑ i ∈ S, (P i * e i ᵥ* M ⬝ᵥ f * l ⬝ᵥ r - P i * e i ᵥ* M ⬝ᵥ r * l ⬝ᵥ f) / (l ⬝ᵥ r) ^ 2 = ∑ i ∈ S, P i * ((e i ᵥ* M ⬝ᵥ f * l ⬝ᵥ r - e i ᵥ* M ⬝ᵥ r * l ⬝ᵥ f) / (l ⬝ᵥ r) ^ 2)
  exact sum_congr rfl fun _ _ => by ring

theorem delta_sum_right {I : Type} (S : Finset I) (P : I → ℝ) (f : I → ι → ℝ) :
    delta l r e (∑ i ∈ S, P i • f i) = ∑ i ∈ S, P i * delta l r e (f i) := by
  simp only [delta, dotProduct_sum, sum_mul, mul_sum, ← sum_sub_distrib, sum_div, dotProduct_smul, smul_eq_mul]
  --> ⊢ ∑ i ∈ S, (P i * e ⬝ᵥ f i * l ⬝ᵥ r - e ⬝ᵥ r * (P i * l ⬝ᵥ f i)) / (l ⬝ᵥ r) ^ 2 = ∑ i ∈ S, P i * ((e ⬝ᵥ f i * l ⬝ᵥ r - e ⬝ᵥ r * l ⬝ᵥ f i) / (l ⬝ᵥ r) ^ 2)
  exact sum_congr rfl fun _ _ => by ring

/-- The linear terms nearly cancel over two clusters. -/
theorem Mixes.cluster (h : Mixes K D τ M) (h0 : 0 < l ᵥ* M ⬝ᵥ r) {I J : Type} {S : Finset I} {T : Finset J}
    {P m : I → ℝ} {Q n : J → ℝ} {x : I → ι → ℝ} {y : J → ι → ℝ} (hP : ∀ i, 0 ≤ P i) (hQ : ∀ j, 0 ≤ Q j)
    (hx : ∀ i ∈ S, Near K (m i) (x i) l) (hy : ∀ j ∈ T, Near D (n j) (y j) r)
    (hs : Within K s (∑ i ∈ S, P i • (x i - l)) l) (ht : Within D t (∑ j ∈ T, Q j • (y j - r)) r) :
    0 ≤ ∑ i ∈ S, ∑ j ∈ T, P i * Q j * (Quartic (l ᵥ* M) (x i ᵥ* M) r (y j) + logRatio (l ᵥ* M) (x i ᵥ* M) r (y j)) +
      τ * ((s + ∑ i ∈ S, P i * (m i - 1) ^ 2) * t + s * ∑ j ∈ T, Q j * (n j - 1) ^ 2) := by
  have := hs.pos
  --> this : 0 < s
  have := ht.pos
  --> this : 0 < t
  have hl : Near K 2 l l := .refl one_lt_two (K.comb 1 hs.add 1 hs.sub (2 * s))
  have hr : Near D 2 r r := .refl one_lt_two (D.comb 1 ht.add 1 ht.sub (2 * t))
  have mul {p a b A B : ℝ} (hp : 0 ≤ p) (ha : |a| ≤ A) (hb : |b| ≤ B) : p * (a * b) ≤ p * (A * B) :=
    mul_le_mul_of_nonneg_left (le_of_abs_le (norm_mul_le_of_le (α := ℝ) ha hb)) hp
  have k1 := (abs_le.1 (h.delta_le h0 hs ht)).1
  --> k1 : -(τ * s * t) ≤ delta (l ᵥ* M) r ((∑ i ∈ S, P i • (x i - l)) ᵥ* M) (∑ j ∈ T, Q j • (y j - r))
  have k2 := sum_le_sum fun i hi => mul (hP i) (h.delta_le h0 (hx i hi).within ht) (h.expand h0 (hx i hi) hr).1
  --> k2 : ∑ i ∈ S, P i * (delta (l ᵥ* M) r ((x i - l) ᵥ* M) (∑ j ∈ T, Q j • (y j - r)) * (1 - l ᵥ* M ⬝ᵥ r / x i ᵥ* M ⬝ᵥ r)) ≤ ∑ i ∈ S, P i * (τ * (m i - 1) * t * (m i - 1))
  have k3 := sum_le_sum fun j hj => mul (hQ j) (h.delta_le h0 hs (hy j hj).within) (h.expand h0 hl (hy j hj)).2.1
  --> k3 : ∑ i ∈ T, Q i * (delta (l ᵥ* M) r ((∑ i ∈ S, P i • (x i - l)) ᵥ* M) (y i - r) * (1 - l ᵥ* M ⬝ᵥ r / l ᵥ* M ⬝ᵥ y i)) ≤ ∑ i ∈ T, Q i * (τ * s * (n i - 1) * (n i - 1))
  rw [sum_congr rfl fun i hi => sum_congr rfl fun j hj => by rw [(h.expand h0 (hx i hi) (hy j hj)).2.2]]
  --> ⊢ 0 ≤ ∑ i ∈ S, ∑ j ∈ T, P i * Q j * (delta (l ᵥ* M) r ((x i - l) ᵥ* M) (y j - r) * (1 - (1 - l ᵥ* M ⬝ᵥ r / x i ᵥ* M ⬝ᵥ r) - (1 - l ᵥ* M ⬝ᵥ r / l ᵥ* M ⬝ᵥ y j))) + …
  simp only [delta_sum_left] at k1 k3
  --> k1 : -(τ * s * t) ≤ ∑ i ∈ S, P i * delta (l ᵥ* M) r ((x i - l) ᵥ* M) (∑ j ∈ T, Q j • (y j - r))
  --> k3 : ∑ x_1 ∈ T, Q x_1 * ((∑ i ∈ S, P i * delta (l ᵥ* M) r ((x i - l) ᵥ* M) (y x_1 - r)) * (1 - l ᵥ* M ⬝ᵥ r / l ᵥ* M ⬝ᵥ y x_1)) ≤ …
  simp only [delta_sum_right, mul_add, add_mul, sum_mul, mul_sum] at k1 k2 k3 ⊢
  --> k1 : -(τ * s * t) ≤ ∑ x_1 ∈ S, ∑ i ∈ T, P x_1 * (Q i * delta (l ᵥ* M) r ((x x_1 - l) ᵥ* M) (y i - r))
  --> k2 : ∑ x_1 ∈ S, ∑ i ∈ T, P x_1 * (Q i * delta (l ᵥ* M) r ((x x_1 - l) ᵥ* M) (y i - r) * (1 - l ᵥ* M ⬝ᵥ r / x x_1 ᵥ* M ⬝ᵥ r)) ≤ …
  --> k3 : ∑ x_1 ∈ T, ∑ i ∈ S, Q x_1 * (… * (1 - l ᵥ* M ⬝ᵥ r / l ᵥ* M ⬝ᵥ y x_1)) ≤ …
  --> ⊢ 0 ≤ … + (τ * (s * t) + ∑ i ∈ S, τ * (P i * (m i - 1) ^ 2 * t) + ∑ i ∈ T, τ * (s * (Q i * (n i - 1) ^ 2)))
  rw [sum_comm] at k3
  --> k3 : ∑ y_1 ∈ S, ∑ x_1 ∈ T, Q x_1 * (P y_1 * delta (l ᵥ* M) r ((x y_1 - l) ᵥ* M) (y x_1 - r) * (1 - l ᵥ* M ⬝ᵥ r / l ᵥ* M ⬝ᵥ y x_1)) ≤ …
  simp only [mul_sub _ (1 - _ : ℝ), mul_one_sub _ (1 - _ : ℝ), mul_sub (P _ * Q _), sum_sub_distrib]
  --> ⊢ 0 ≤ ∑ x_1 ∈ S, ∑ x_2 ∈ T, P x_1 * Q x_2 * delta (l ᵥ* M) r ((x x_1 - l) ᵥ* M) (y x_2 - r) - ∑ x_1 ∈ S, ∑ x_2 ∈ T, P x_1 * Q x_2 * (delta (l ᵥ* M) r ((x x_1 - l) ᵥ* M) (y x_2 - r) * (1 - l ᵥ* M ⬝ᵥ r / x x_1 ᵥ* M ⬝ᵥ r)) - ∑ x_1 ∈ S, ∑ x_2 ∈ T, P x_1 * Q x_2 * (delta (l ᵥ* M) r ((x x_1 - l) ᵥ* M) (y x_2 - r) * (1 - l ᵥ* M ⬝ᵥ r / l ᵥ* M ⬝ᵥ y x_2)) + …
  simp only [sq, mul_comm, mul_left_comm, mul_assoc] at k1 k2 k3 ⊢
  --> k1 : -(s * (t * τ)) ≤ ∑ x_1 ∈ S, ∑ i ∈ T, P x_1 * (Q i * delta (l ᵥ* M) r ((x x_1 - l) ᵥ* M) (y i - r))
  --> k2 : ∑ x_1 ∈ S, ∑ x_2 ∈ T, P x_1 * (Q x_2 * ((1 - l ᵥ* M ⬝ᵥ r / x x_1 ᵥ* M ⬝ᵥ r) * delta (l ᵥ* M) r ((x x_1 - l) ᵥ* M) (y x_2 - r))) ≤ ∑ x ∈ S, t * (τ * (P x * ((m x - 1) * (m x - 1))))
  --> k3 : ∑ x_1 ∈ S, ∑ x_2 ∈ T, P x_1 * (Q x_2 * ((1 - l ᵥ* M ⬝ᵥ r / l ᵥ* M ⬝ᵥ y x_2) * delta (l ᵥ* M) r ((x x_1 - l) ᵥ* M) (y x_2 - r))) ≤ ∑ x ∈ T, s * (τ * (Q x * ((n x - 1) * (n x - 1))))
  --> ⊢ 0 ≤ ∑ x_1 ∈ S, ∑ x_2 ∈ T, P x_1 * (Q x_2 * …) - ∑ x_1 ∈ S, ∑ x_2 ∈ T, P x_1 * (Q x_2 * ((1 - l ᵥ* M ⬝ᵥ r / x x_1 ᵥ* M ⬝ᵥ r) * …)) - ∑ x_1 ∈ S, ∑ x_2 ∈ T, P x_1 * (Q x_2 * ((1 - l ᵥ* M ⬝ᵥ r / l ᵥ* M ⬝ᵥ y x_2) * …)) + (s * (t * τ) + ∑ x ∈ S, t * (τ * (P x * ((m x - 1) * (m x - 1)))) + ∑ x ∈ T, s * (τ * (Q x * ((n x - 1) * (n x - 1)))))
  linarith

variable [DecidableEq ι] [Zero ι]

def lorentz (V : Matrix ι ι ℝ) (τ : ℝ) (h : 0 ≤ τ) : Cone ι where
  has x := τ * side (x ᵥ* V) ≤ (x ᵥ* V) 0
  lin hx hy ha hb := by
    --> ⊢ τ * side ((a✝ • x✝ + b✝ • y✝) ᵥ* V) ≤ ((a✝ • x✝ + b✝ • y✝) ᵥ* V) 0
    simp only [add_vecMul, smul_vecMul, Pi.add_apply, Pi.smul_apply, smul_eq_mul]
    --> ⊢ τ * side (a✝ • x✝ ᵥ* V + b✝ • y✝ ᵥ* V) ≤ a✝ * (x✝ ᵥ* V) 0 + b✝ * (y✝ ᵥ* V) 0
    grw [map_add_le_add, semi_smul, semi_smul, abs_of_nonneg ha, abs_of_nonneg hb, ← hx, ← hy]
    --> ⊢ τ * (a✝ * side (x✝ ᵥ* V) + b✝ * side (y✝ ᵥ* V)) ≤ a✝ * (τ * side (x✝ ᵥ* V)) + b✝ * (τ * side (y✝ ᵥ* V))
    linarith

structure Cones (ι A C : Type) [Fintype ι] [DecidableEq ι] [Zero ι] where
  M : A → Matrix ι ι ℝ
  nx : C → A → C
  V : C → Matrix ι ι ℝ
  τ : C → A → ℝ
  ε : ℝ
  ε_pos : 0 < ε
  τ_pos c a : 0 < τ c a
  τ_lt c a : τ c a < 1
  unit c : IsUnit (V c)
  wide c a x : τ c a * side (x ᵥ* V c) ≤ (x ᵥ* V c) 0 → ∀ e, nrm e ≤ ε * nrm x →
    (lorentz (V (nx c a)) 1 zero_le_one).has (x ᵥ* M a + e)

namespace Cones
variable {A C : Type} (S : Cones ι A C) {c : C}

def cone (c : C) : Cone ι := lorentz (S.V c) 1 zero_le_one

def dual : Cone ι where
  has r := ∀ c x, (S.cone c).has x → 0 ≤ x ⬝ᵥ r
  lin hr hs ha hb c x h := by simpa using add_nonneg (mul_nonneg ha (hr c x h)) (mul_nonneg hb (hs c x h))

def word (w : List A) : Matrix ι ι ℝ := (w.map S.M).prod

@[simp] theorem word_nil : S.word [] = 1 := rfl
@[simp] theorem word_cons (a : A) (w : List A) : S.word (a :: w) = S.M a * S.word w := rfl
@[simp] theorem word_append (u w : List A) : S.word (u ++ w) = S.word u * S.word w := by simp [word]

@[simp] def decay (c : C) : List A → ℝ
  | [] => 1
  | a :: w => S.τ c a * decay (S.nx c a) w

theorem decay_le (c : C) (w : List A) : S.decay c w ≤ 1 := by
  induction w generalizing c with
  --> ⊢ S.decay c [] ≤ 1
  | nil => rfl
  --> a : A;  ih : ∀ (c : C), S.decay c w ≤ 1  ⊢ S.decay c (a :: w) ≤ 1
  | cons a w ih => exact (mul_le_of_le_one_right (S.τ_pos c a).le (ih _)).trans (S.τ_lt c a).le

variable {S}

theorem step_add (h : (S.cone c).has x) (a : A) (e) (he : nrm e ≤ S.ε * nrm x) :
    (S.cone (S.nx c a)).has (x ᵥ* S.M a + e) :=
  S.wide c a x (by grw [(S.τ_lt c a).le]; exact h) e he

theorem step (a : A) (x) (h : (S.cone c).has x) : (S.cone (S.nx c a)).has (x ᵥ* S.M a) := by
  simpa using step_add h a 0 (by have := S.ε_pos; rw [map_zero]; /-> this : 0 < S.ε  ⊢ 0 ≤ S.ε * nrm x -/ positivity)

theorem inside (h : (S.cone c).has x) (h0 : x ≠ 0) (a : A) : Inside (S.cone (S.nx c a)) (S.ε * nrm x) (x ᵥ* S.M a) :=
  ⟨mul_pos S.ε_pos (nrm_pos h0), step_add h a⟩

theorem height_pos (h : (S.cone c).has x) (h0 : x ≠ 0) : 0 < (x ᵥ* S.V c) 0 := by
  have := nrm_pos ((vecMul_injective_of_isUnit (S.unit c)).ne_iff' (zero_vecMul _) |>.2 h0)
  --> this : 0 < nrm (x ᵥ* S.V c)
  have h : _ * _ ≤ (_ : ℝ) := h
  --> h : 1 * side (x ᵥ* S.V c) ≤ (x ᵥ* S.V c) 0
  nlinarith [side_sq (x ᵥ* S.V c), semi_nonneg side (x ᵥ* S.V c)]

theorem ne_zero (h : Inside (S.cone c) ρ x) : x ≠ 0 := by
  rintro rfl
  --> h : Inside (S.cone c) ρ 0  ⊢ False
  have k := h.within (e := 1) (s := nrm (1 : ι → ℝ) / ρ) (div_pos (nrm_pos one_ne_zero) h.1) (by simp [h.1.ne'])
  --> k : Within (S.cone c) (nrm 1 / ρ) 1 0
  have a := height_pos k.add (by simp)
  --> a : 0 < (((nrm 1 / ρ) • 0 + 1) ᵥ* S.V c) 0
  have b := height_pos k.sub (by simp)
  --> b : 0 < (((nrm 1 / ρ) • 0 - 1) ᵥ* S.V c) 0
  simp [neg_vecMul] at a b
  --> a : 0 < (1 ᵥ* S.V c) 0;  b : (1 ᵥ* S.V c) 0 < 0
  linarith

theorem steps (h : (S.cone c).has x) (h0 : x ≠ 0) (w : List A) :
    ∃ c', (S.cone c').has (x ᵥ* S.word w) ∧ x ᵥ* S.word w ≠ 0 := by
  induction w generalizing c x with
  --> ⊢ ∃ c', (S.cone c').has (x ᵥ* S.word []) ∧ x ᵥ* S.word [] ≠ 0
  | nil => exact ⟨c, by simpa, by simpa⟩
  --> a : A
  --> ih : ∀ {x : ι → ℝ} {c : C}, (S.cone c).has x → x ≠ 0 → ∃ c', (S.cone c').has (x ᵥ* S.word w) ∧ x ᵥ* S.word w ≠ 0
  --> ⊢ ∃ c', (S.cone c').has (x ᵥ* S.word (a :: w)) ∧ x ᵥ* S.word (a :: w) ≠ 0
  | cons a w ih => simpa using ih (step a x h) (ne_zero (inside h h0 a))

theorem le_dot (h : (S.cone c).has x) (hr : S.dual.has r) (a : A) : S.ε * nrm x * nrm r ≤ x ⬝ᵥ S.M a *ᵥ r := by
  rcases eq_or_ne x 0 with rfl | h0
  --> h : (S.cone c).has 0  ⊢ S.ε * nrm 0 * nrm r ≤ 0 ⬝ᵥ S.M a *ᵥ r
  · simp
  --> h0 : x ≠ 0
  rw [dotProduct_mulVec]
  --> ⊢ S.ε * nrm x * nrm r ≤ x ᵥ* S.M a ⬝ᵥ r
  exact (inside h h0 a).dot (hr _)

theorem dual_inside (hr : S.dual.has r) (h0 : r ≠ 0) (a : A) : Inside S.dual (S.ε * nrm r) (S.M a *ᵥ r) := by
  refine ⟨mul_pos S.ε_pos (nrm_pos h0), fun e he c x h => ?_⟩
  --> e : ι → ℝ;  he : nrm e ≤ S.ε * nrm r;  c : C;  x : ι → ℝ;  h : (S.cone c).has x
  --> ⊢ 0 ≤ x ⬝ᵥ (S.M a *ᵥ r + e)
  have := abs_dot_le x e
  --> this : |x ⬝ᵥ e| ≤ nrm x * nrm e
  grw [he] at this
  --> this : |x ⬝ᵥ e| ≤ nrm x * (S.ε * nrm r)
  rw [dotProduct_add]
  --> ⊢ 0 ≤ x ⬝ᵥ S.M a *ᵥ r + x ⬝ᵥ e
  linarith [le_dot h hr a, (abs_le.1 this).1]

theorem dual_dot (h : (S.cone c).has x) (hr : Inside S.dual ρ r) : ρ * nrm x ≤ x ⬝ᵥ r := by
  rw [dotProduct_comm]
  --> ⊢ ρ * nrm x ≤ r ⬝ᵥ x
  exact hr.dot fun r hr => dotProduct_comm x r ▸ hr c x h

theorem dot_pos (h : (S.cone c).has x) (h0 : x ≠ 0) (hr : Inside S.dual ρ r) (w : List A) : 0 < x ᵥ* S.word w ⬝ᵥ r :=
  (steps h h0 w).elim fun _ k => (mul_pos hr.1 (nrm_pos k.2)).trans_le (dual_dot k.1 hr)

theorem stretch (hx : (S.cone c).has x) (hy : (S.cone c).has y) (a : A) : (S.cone (S.nx c a)).has
    ((((1 + S.τ c a) * (y ᵥ* S.V c) 0) • x - ((1 - S.τ c a) * (x ᵥ* S.V c) 0) • y) ᵥ* S.M a) := by
  rw [← add_zero (_ ᵥ* S.M a)]
  --> ⊢ (S.cone (S.nx c a)).has (… ᵥ* S.M a + 0)
  refine S.wide c a _ ?_ 0 (by have := S.ε_pos; rw [map_zero]; /-> this : 0 < S.ε  ⊢ 0 ≤ S.ε * nrm (((1 + S.τ c a) * (y ᵥ* S.V c) 0) • x - ((1 - S.τ c a) * (x ᵥ* S.V c) 0) • y) -/ positivity)
  --> ⊢ S.τ c a * side (… ᵥ* S.V c) ≤ ((((1 + S.τ c a) * (y ᵥ* S.V c) 0) • x - ((1 - S.τ c a) * (x ᵥ* S.V c) 0) • y) ᵥ* S.V c) 0
  simp only [cone, lorentz, one_mul] at hx hy
  --> hx : side (x ᵥ* S.V c) ≤ (x ᵥ* S.V c) 0;  hy : side (y ᵥ* S.V c) ≤ (y ᵥ* S.V c) 0
  have := S.τ_pos c a
  --> this : 0 < S.τ c a
  have := sub_pos.2 (S.τ_lt c a)
  --> this : 0 < 1 - S.τ c a
  have := (semi_nonneg side _).trans hx
  --> this : 0 ≤ (x ᵥ* S.V c) 0
  have := (semi_nonneg side _).trans hy
  --> this : 0 ≤ (y ᵥ* S.V c) 0
  simp only [sub_vecMul, smul_vecMul, Pi.sub_apply, Pi.smul_apply, smul_eq_mul]
  --> ⊢ S.τ c a * side (((1 + S.τ c a) * (y ᵥ* S.V c) 0) • x ᵥ* S.V c - ((1 - S.τ c a) * (x ᵥ* S.V c) 0) • y ᵥ* S.V c) ≤ (1 + S.τ c a) * (y ᵥ* S.V c) 0 * (x ᵥ* S.V c) 0 - (1 - S.τ c a) * (x ᵥ* S.V c) 0 * (y ᵥ* S.V c) 0
  grw [semi_sub (semi_mul _ hx) (semi_mul _ hy) rfl, abs_of_nonneg (by positivity), abs_of_nonneg (by positivity)]
  --> ⊢ S.τ c a * (… + …) ≤ (1 + S.τ c a) * (y ᵥ* S.V c) 0 * (x ᵥ* S.V c) 0 - (1 - S.τ c a) * (x ᵥ* S.V c) 0 * (y ᵥ* S.V c) 0
  linarith

variable (S) in
theorem mixes (c : C) (w : List A) : Mixes (S.cone c) S.dual (S.decay c w) (S.word w) := by
  induction w generalizing c with
  | nil =>
    --> ⊢ Mixes (S.cone c) S.dual (S.decay c []) (S.word [])
    have key {a b c d : ℝ} (_ : 0 ≤ a) (_ : 0 ≤ b) (_ : 0 ≤ c) (_ : 0 ≤ d) : Corr 1 a b c d :=
      ⟨by tauto, abs_le.2 ⟨by nlinarith, by nlinarith⟩, abs_le.2 ⟨by nlinarith, by nlinarith⟩⟩
    exact ⟨one_pos, fun hp hq hr hs => by simpa using key (hr c _ hp) (hs c _ hp) (hr c _ hq) (hs c _ hq)⟩
  | cons a w ih =>
    --> a : A;  ih : ∀ (c : C), Mixes (S.cone c) S.dual (S.decay c w) (S.word w)
    --> ⊢ Mixes (S.cone c) S.dual (S.decay c (a :: w)) (S.word (a :: w))
    have t0 := S.τ_pos c a
    --> t0 : 0 < S.τ c a
    have t1 := ih (S.nx c a) |>.1
    --> t1 : 0 < S.decay (S.nx c a) w
    refine ⟨mul_pos t0 t1, fun {p q r s} hp hq hr hs => ?_⟩
    --> p q r s : ι → ℝ;  hp : (S.cone c).has p;  hq : (S.cone c).has q;  hr : S.dual.has r
    --> hs : S.dual.has s
    --> ⊢ Corr (S.decay c (a :: w)) (p ᵥ* S.word (a :: w) ⬝ᵥ r) (p ᵥ* S.word (a :: w) ⬝ᵥ s) (q ᵥ* S.word (a :: w) ⬝ᵥ r) (q ᵥ* S.word (a :: w) ⬝ᵥ s)
    simp only [word_cons, ← vecMul_vecMul, decay]
    --> ⊢ Corr (S.τ c a * S.decay (S.nx c a) w) (p ᵥ* S.M a ᵥ* S.word w ⬝ᵥ r) (p ᵥ* S.M a ᵥ* S.word w ⬝ᵥ s) (q ᵥ* S.M a ᵥ* S.word w ⬝ᵥ r) (q ᵥ* S.M a ᵥ* S.word w ⬝ᵥ s)
    by_cases! h : p = 0 ∨ q = 0
    --> h : p = 0 ∨ q = 0
    · have k := ((ih _).2 (step a _ hp) (step a _ hq) hr hs).pos
      --> k : 0 ≤ p ᵥ* S.M a ᵥ* S.word w ⬝ᵥ r ∧ 0 ≤ p ᵥ* S.M a ᵥ* S.word w ⬝ᵥ s ∧ 0 ≤ q ᵥ* S.M a ᵥ* S.word w ⬝ᵥ r ∧ 0 ≤ q ᵥ* S.M a ᵥ* S.word w ⬝ᵥ s
      have ⟨_, _, _, _⟩ := k
      --> left✝² : 0 ≤ p ᵥ* S.M a ᵥ* S.word w ⬝ᵥ r;  left✝¹ : 0 ≤ p ᵥ* S.M a ᵥ* S.word w ⬝ᵥ s
      --> left✝ : 0 ≤ q ᵥ* S.M a ᵥ* S.word w ⬝ᵥ r;  right✝ : 0 ≤ q ᵥ* S.M a ᵥ* S.word w ⬝ᵥ s
      refine ⟨k, ?_, ?_⟩ <;> refine le_trans (b := 0) ?_ (by positivity) <;> rcases h with rfl | rfl <;> simp
    --> h : p ≠ 0 ∧ q ≠ 0
    have p0 := height_pos hp h.1
    --> p0 : 0 < (p ᵥ* S.V c) 0
    have q0 := height_pos hq h.2
    --> q0 : 0 < (q ᵥ* S.V c) 0
    have k x hx y hy := (ih _).2 (Cone.smul (s := x) (stretch hp hq a) hx) (Cone.smul (s := y) (stretch hq hp a) hy) hr hs
    simp only [sub_vecMul, smul_vecMul, sub_dotProduct, smul_dotProduct, smul_eq_mul] at k
    convert Corr.blend (s := 1 / (4 * S.τ c a * (q ᵥ* S.V c) 0)) (t := 1 / (4 * S.τ c a * (p ᵥ* S.V c) 0)) k t1.le t0
      (sub_pos.2 (S.τ_lt c a)) (by positivity) (by positivity) using 1 <;> field_simp <;> ring

end Cones

end RD

end
end

section -- Lo.Engine


/-! A lower bound on the growth rate from two vector quantisers. -/
noncomputable section
namespace RD
open Finset Matrix Real

variable {A : Type} [Fintype A] (p : A → ℝ)

def av : ℕ → (List A → ℝ) → ℝ
  | 0, f => f []
  | n + 1, f => ∑ a, p a * av n fun w => f (a :: w)

def upto (n : ℕ) (f : List A → ℝ) : ℝ := ∑ m ∈ range n, av p m f

variable {p}

theorem av_add (n : ℕ) (f g : List A → ℝ) : av p n (fun w => f w + g w) = av p n f + av p n g := by
  induction n generalizing f g <;> simp [av, *, mul_add, sum_add_distrib]

theorem av_sub (n : ℕ) (f g : List A → ℝ) : av p n (fun w => f w - g w) = av p n f - av p n g := by
  induction n generalizing f g <;> simp [av, *, mul_sub]

theorem av_mul (n : ℕ) (c : ℝ) (f : List A → ℝ) : av p n (fun w => c * f w) = c * av p n f := by
  induction n generalizing f <;> simp [av, *, mul_sum, mul_left_comm]

theorem av_sum {I : Type} (n : ℕ) (s : Finset I) (f : I → List A → ℝ) :
    av p n (fun w => ∑ i ∈ s, f i w) = ∑ i ∈ s, av p n (f i) := by
  induction n generalizing f <;> simp [av, *, mul_sum, sum_comm (s := s)]

theorem av_cons (n : ℕ) (f : List A → ℝ) : av p n (fun w => ∑ a, p a * f (a :: w)) = av p (n + 1) f := by
  simp only [av_sum, av_mul, av]

theorem av_snoc (n : ℕ) (f : List A → ℝ) : av p n (fun w => ∑ a, p a * f (w ++ [a])) = av p (n + 1) f := by
  induction n generalizing f with
  --> ⊢ (av p 0 fun w => ∑ a, p a * f (w ++ [a])) = av p (0 + 1) f
  | zero => rfl
  --> ih : ∀ (f : List A → ℝ), (av p n fun w => ∑ a, p a * f (w ++ [a])) = av p (n + 1) f
  --> ⊢ (av p (n + 1) fun w => ∑ a, p a * f (w ++ [a])) = av p (n + 1 + 1) f
  | succ n ih => exact sum_congr rfl fun a _ => congrArg _ (ih fun w => f (a :: w))

theorem upto_succ (n : ℕ) (f : List A → ℝ) : upto p (n + 1) f = ∑ a, p a * upto p n (fun w => f (a :: w)) + f [] := by
  simp only [upto, sum_range_succ', av, mul_sum, sum_comm (s := range n)]

variable (hp : p ∈ stdSimplex ℝ A)

include hp in
theorem av_const (n : ℕ) (c : ℝ) : av p n (fun _ => c) = c := by
  induction n with
  --> ⊢ (av p 0 fun x => c) = c
  | zero => rfl
  --> ih : (av p n fun x => c) = c  ⊢ (av p (n + 1) fun x => c) = c
  | succ n ih => simp [av, ih, ← sum_mul, hp.2]

include hp in
theorem av_mono (n : ℕ) {f g : List A → ℝ} (h : ∀ w, f w ≤ g w) : av p n f ≤ av p n g := by
  induction n generalizing f g with
  --> ⊢ av p 0 f ≤ av p 0 g
  | zero => exact h _
  --> ih : ∀ {f g : List A → ℝ}, (∀ (w : List A), f w ≤ g w) → av p n f ≤ av p n g
  --> ⊢ av p (n + 1) f ≤ av p (n + 1) g
  | succ n ih => exact sum_le_sum fun a _ => mul_le_mul_of_nonneg_left (ih fun _ => h _) (hp.1 a)

variable {ι U U' : Type} [Fintype ι] [Fintype U] [DecidableEq U] [Fintype U'] [DecidableEq U']

include hp in
/-- There is a stationary measure between a subsolution and a supersolution that agree at a root. -/
theorem exists_stationary (go : U × A → U) (o : U) {lo hi : U → ℝ} (h : lo ≤ hi)
    (hl : ∀ u ≠ o, lo u ≤ ∑ e with go e = u, lo e.1 * p e.2) (hh : ∀ u ≠ o, ∑ e with go e = u, hi e.1 * p e.2 ≤ hi u) :
    ∃ P ∈ Set.Icc lo hi, ∀ u, ∑ e with go e = u, P e.1 * p e.2 = P u := by
  let T (P : U → ℝ) (u) := if u = o then P u else ∑ e with go e = u, P e.1 * p e.2
  have mono : Monotone T := fun P Q h u => by
    --> P Q : U → ℝ;  h : P ≤ Q;  u : U  ⊢ T P u ≤ T Q u
    unfold T
    --> ⊢ (if u = o then P u else ∑ e with go e = u, P e.1 * p e.2) ≤ if u = o then Q u else ∑ e with go e = u, Q e.1 * p e.2
    split
    --> h✝ : u = o  ⊢ P u ≤ Q u
    exacts [h u, sum_le_sum fun e _ => mul_le_mul_of_nonneg_right (h _) (hp.1 _)]
  have a : lo ≤ T lo := fun u => by unfold T; split; /-> u : U;  h✝ : u = o  ⊢ lo u ≤ lo u -/ exacts [le_rfl, hl u ‹_›]
  have b : T hi ≤ hi := fun u => by unfold T; split; /-> u : U;  h✝ : u = o  ⊢ hi u ≤ hi u -/ exacts [le_rfl, hh u ‹_›]
  have := Fact.mk h
  --> this : Fact (lo ≤ hi)
  let F : Set.Icc lo hi →o Set.Icc lo hi := ⟨fun P => ⟨T P, a.trans (mono P.2.1), (mono P.2.2).trans b⟩, fun _ _ h => mono h⟩
  obtain ⟨⟨P, hP⟩, e⟩ : ∃ P, F P = P := ⟨_, F.map_lfp⟩
  have e (u) (hu : u ≠ o) : ∑ e with go e = u, P e.1 * p e.2 = P u := (if_neg hu).symm.trans congr(($e).1 u)
  refine ⟨P, hP, fun u => (ne_or_eq u o).elim (e u) ?_⟩
  --> u : U  ⊢ u = o → ∑ e with go e = u, P e.1 * p e.2 = P u
  rintro rfl
  --> hl : ∀ (u_1 : U), u_1 ≠ u → lo u_1 ≤ ∑ e with go e = u_1, lo e.1 * p e.2
  --> hh : ∀ (u_1 : U), u_1 ≠ u → ∑ e with go e = u_1, hi e.1 * p e.2 ≤ hi u_1
  --> e : ∀ (u_1 : U), u_1 ≠ u → ∑ e with go e = u_1, P e.1 * p e.2 = P u_1
  rw [← sub_eq_zero, ← Fintype.sum_eq_single u fun v hv => sub_eq_zero.2 (e v hv), sum_sub_distrib, sum_fiberwise]
  --> ⊢ ∑ i, P i.1 * p i.2 - ∑ x, P x = 0
  simp [Fintype.sum_prod_type, ← mul_sum, hp.2]

variable (p) in
structure Core (M : A → Matrix ι ι ℝ) (K : U → Cone ι) where
  (P off : U → ℝ)
  v : U → ι → ℝ
  go : U × A → U
  (z m : U × A → ℝ)
  mem : P ∈ stdSimplex ℝ U
  balance u : ∑ e with go e = u, P e.1 * p e.2 = P u
  inside u : ∃ ρ, Inside (K u) ρ (v u)
  near e : Near (K (go e)) (m e) (z e • M e.2 *ᵥ v e.1) (v (go e))
  cent u : Within (K u) (off u) (∑ e with go e = u, (P e.1 * p e.2) • (z e • M e.2 *ᵥ v e.1 - v u)) (v u)

theorem sum_fibers {I : Type} [Fintype I] (go : I → U) (f : I → U → ℝ) : ∑ u, ∑ e with go e = u, f e u = ∑ e, f e (go e) := by
  rw [← sum_fiberwise univ go]
  --> ⊢ ∑ u, ∑ e with go e = u, f e u = ∑ j, ∑ i with go i = j, f i (go i)
  exact sum_congr rfl fun u _ => sum_congr rfl fun e he => by rw [(mem_filter.1 he).2]

namespace Core
variable {M : A → Matrix ι ι ℝ} {K : U → Cone ι} (X : Core p M K)

def w (e : U × A) : ℝ := X.P e.1 * p e.2
def x (e : U × A) : ι → ℝ := X.z e • M e.2 *ᵥ X.v e.1
def mean (f : (ι → ℝ) → ℝ) : ℝ := ∑ u, X.P u * f (X.v u)
def drift (f : (ι → ℝ) → ℝ) : ℝ := X.mean fun v => ∑ a, p a * f (M a *ᵥ v) - f v

include hp in
theorem w_nonneg (e : U × A) : 0 ≤ X.w e := mul_nonneg (X.mem.1 _) (hp.1 _)

theorem mean_lin (f : A → (ι → ℝ) → ℝ) (g : (ι → ℝ) → ℝ) :
    ∑ a, p a * X.mean (f a) - X.mean g = X.mean fun v => ∑ a, p a * f a v - g v := by
  simp only [mean, mul_sub, sum_sub_distrib, mul_sum, mul_left_comm (p _)]
  --> ⊢ ∑ a, ∑ x, X.P x * (p a * f a (X.v x)) - ∑ u, X.P u * g (X.v u) = ∑ x, ∑ i, X.P x * (p i * f i (X.v x)) - ∑ x, X.P x * g (X.v x)
  rw [sum_comm]

theorem mean_le {f : (ι → ℝ) → ℝ} {c : U → ℝ} {g : ℝ} (h : ∀ u, f (X.v u) ≤ c u + g) : X.mean f ≤ ∑ u, X.P u * c u + g := by
  refine (sum_le_sum fun u _ => mul_le_mul_of_nonneg_left (h u) (X.mem.1 u)).trans ?_
  --> ⊢ ∑ i, X.P i * (c i + g) ≤ ∑ u, X.P u * c u + g
  simp [mul_add, sum_add_distrib, ← sum_mul, X.mem.2]

theorem av_mean (n : ℕ) (f : List A → (ι → ℝ) → ℝ) : av p n (fun w => X.mean (f w)) = X.mean fun v => av p n (f · v) := by
  simp only [mean, av_sum, av_mul]

theorem drift_eq (f : (ι → ℝ) → ℝ) : X.drift f = ∑ e, X.w e * (f (M e.2 *ᵥ X.v e.1) - f (X.v (X.go e))) := by
  simp only [drift, mean, mul_sub, sum_sub_distrib]
  --> ⊢ ∑ x, X.P x * ∑ a, p a * f (M a *ᵥ X.v x) - ∑ x, X.P x * f (X.v x) = ∑ x, X.w x * f (M x.2 *ᵥ X.v x.1) - ∑ x, X.w x * f (X.v (X.go x))
  rw [← sum_fibers X.go fun e u => X.w e * f (X.v u)]
  --> ⊢ … = ∑ x, X.w x * f (M x.2 *ᵥ X.v x.1) - ∑ u, ∑ e with X.go e = u, X.w e * f (X.v u)
  simp only [← sum_mul, w, X.balance]
  --> ⊢ … = ∑ x, X.P x.1 * p x.2 * f (M x.2 *ᵥ X.v x.1) - ∑ x, X.P x * f (X.v x)
  simp only [Fintype.sum_prod_type, mul_sum, mul_assoc]

end Core

variable [DecidableEq ι] [Zero ι] {C : Type} {S : Cones ι A C} {cx : U → C}
  (X : Core p (fun a => (S.M a)ᵀ) fun u => S.cone (cx u)) (Y : Core p S.M fun _ : U' => S.dual)

def remainder (e : U × A) (f : U' × A) (w : List A) : ℝ :=
  Quartic (X.v (X.go e) ᵥ* S.word w) (X.x e ᵥ* S.word w) (Y.v (Y.go f)) (Y.x f)

def slope (w : List A) : ℝ := X.mean fun l => Y.drift fun r => log (l ᵥ* S.word w ⬝ᵥ r)

theorem core_pos (u u' w) : 0 < X.v u ᵥ* S.word w ⬝ᵥ Y.v u' :=
  (X.inside u).elim fun _ h => (Y.inside u').elim fun _ k => Cones.dot_pos h.has (Cones.ne_zero h) k w

theorem remainder_le (e f w) :
    remainder X Y e f w ≤ 3 / 4 * width (X.m e) ^ 2 * width (Y.m f) ^ 2 * S.decay (cx (X.go e)) w :=
  (S.mixes _ w).quartic_le (core_pos X Y ..) (X.near e) (Y.near f) (S.decay_le ..)

def linear (h : C → ℝ) : ℝ :=
  (∑ u, Y.off u) * (∑ u, X.off u * h (cx u) + ∑ e, X.w e * (X.m e - 1) ^ 2 * h (cx (X.go e))) +
    (∑ f, Y.w f * (Y.m f - 1) ^ 2) * ∑ u, X.off u * h (cx u)

include hp

theorem slope_le (w : List A) : slope X Y w ≤
    ∑ a, p a * slope X Y (a :: w) + ∑ e, X.w e * ∑ f, Y.w f * remainder X Y e f w + linear X Y (S.decay · w) := by
  have e1 : ∑ a, p a * slope X Y (a :: w) - slope X Y w = X.drift fun l => Y.drift fun r => log (l ᵥ* S.word w ⬝ᵥ r) := by
    rw [Core.drift]
    --> ⊢ … = X.mean fun v => (∑ a, p a * Y.drift fun r => log (((S.M a)ᵀ *ᵥ v) ᵥ* S.word w ⬝ᵥ r)) - Y.drift fun r => log (v ᵥ* S.word w ⬝ᵥ r)
    simp only [slope, X.mean_lin, mulVec_transpose, Cones.word_cons, vecMul_vecMul]
  have e2 (e f) : logRatio (X.v (X.go e) ᵥ* S.word w) (X.x e ᵥ* S.word w) (Y.v (Y.go f)) (Y.x f) =
      logRatio (X.v (X.go e) ᵥ* S.word w) (((S.M e.2)ᵀ *ᵥ X.v e.1) ᵥ* S.word w) (Y.v (Y.go f)) (S.M f.2 *ᵥ Y.v f.1) := by
    obtain ⟨a, b, c⟩ := (S.mixes _ w).pos (core_pos X Y ..) (X.near e) (Y.near f)
    --> a : 0 < (X.z e • (S.M e.2)ᵀ *ᵥ X.v e.1) ᵥ* S.word w ⬝ᵥ Y.v (Y.go f)
    --> b : 0 < X.v (X.go e) ᵥ* S.word w ⬝ᵥ Y.z f • S.M f.2 *ᵥ Y.v f.1
    --> c : 0 < (X.z e • (S.M e.2)ᵀ *ᵥ X.v e.1) ᵥ* S.word w ⬝ᵥ Y.z f • S.M f.2 *ᵥ Y.v f.1
    have := And.intro a.ne' (And.intro b.ne' c.ne')
    --> this : (X.z e • (S.M e.2)ᵀ *ᵥ X.v e.1) ᵥ* S.word w ⬝ᵥ Y.v (Y.go f) ≠ 0 ∧ X.v (X.go e) ᵥ* S.word w ⬝ᵥ Y.z f • S.M f.2 *ᵥ Y.v f.1 ≠ 0 ∧ (X.z e • (S.M e.2)ᵀ *ᵥ X.v e.1) ᵥ* S.word w ⬝ᵥ Y.z f • S.M f.2 *ᵥ Y.v f.1 ≠ 0
    simp only [logRatio, Core.x, smul_vecMul, smul_dotProduct, dotProduct_smul, smul_eq_mul, mul_ne_zero_iff] at this ⊢
    --> this : (X.z e ≠ 0 ∧ ((S.M e.2)ᵀ *ᵥ X.v e.1) ᵥ* S.word w ⬝ᵥ Y.v (Y.go f) ≠ 0) ∧ (Y.z f ≠ 0 ∧ X.v (X.go e) ᵥ* S.word w ⬝ᵥ S.M f.2 *ᵥ Y.v f.1 ≠ 0) ∧ Y.z f ≠ 0 ∧ X.z e ≠ 0 ∧ ((S.M e.2)ᵀ *ᵥ X.v e.1) ᵥ* S.word w ⬝ᵥ S.M f.2 *ᵥ Y.v f.1 ≠ 0
    --> ⊢ (long)
    simp only [log_mul, Ne, mul_eq_zero, this, or_self, not_false_eq_true]
    ring
  have := sum_nonneg (s := univ) fun u _ => sum_nonneg (s := univ) fun u' _ =>
    (S.mixes (cx u) w).cluster (core_pos X Y u u' w) (x := X.x) (y := Y.x) (m := X.m) (n := Y.m) (X.w_nonneg hp) (Y.w_nonneg hp)
      (by simp only [mem_filter]; rintro e ⟨-, rfl⟩; /-> u' : U';  x✝¹ : u' ∈ univ;  e : U × A;  x✝ : X.go e ∈ univ  ⊢ Near (S.cone (cx (X.go e))) (X.m e) (X.x e) (X.v (X.go e)) -/ exact X.near e)
      (by simp only [mem_filter]; rintro e ⟨-, rfl⟩; exact Y.near e) (X.cent u) (Y.cent u')
  --> this : 0 ≤ ∑ i, ∑ i_1, (∑ i_2 with X.go i_2 = i, ∑ j with Y.go j = i_1, X.w i_2 * Y.w j * (Quartic (X.v i ᵥ* S.word w) (X.x i_2 ᵥ* S.word w) (Y.v i_1) (Y.x j) + logRatio (X.v i ᵥ* S.word w) (X.x i_2 ᵥ* S.word w) (Y.v i_1) (Y.x j)) + S.decay (cx i) w * ((X.off i + ∑ i with X.go i = i, X.w i * (X.m i - 1) ^ 2) * Y.off i_1 + X.off i * ∑ j with Y.go j = i_1, Y.w j * (Y.m j - 1) ^ 2))
  simp only [sum_add_distrib, ← mul_sum] at this
  --> this : 0 ≤ ∑ x, ∑ x_1, ∑ i with X.go i = x, ∑ j with Y.go j = x_1, X.w i * Y.w j * (Quartic (X.v x ᵥ* S.word w) (X.x i ᵥ* S.word w) (Y.v x_1) (Y.x j) + logRatio (X.v x ᵥ* S.word w) (X.x i ᵥ* S.word w) (Y.v x_1) (Y.x j)) + ∑ x, S.decay (cx x) w * ((X.off x + ∑ i with X.go i = x, X.w i * (X.m i - 1) ^ 2) * ∑ i, Y.off i + X.off x * ∑ i, ∑ j with Y.go j = i, Y.w j * (Y.m j - 1) ^ 2)
  simp only [sum_comm (s := (univ : Finset U')) (t := filter (X.go · = _) _), sum_fibers Y.go] at this
  --> this : 0 ≤ ∑ x, ∑ x_1 with X.go x_1 = x, ∑ e, X.w x_1 * Y.w e * (Quartic (X.v x ᵥ* S.word w) (X.x x_1 ᵥ* S.word w) (Y.v (Y.go e)) (Y.x e) + logRatio (X.v x ᵥ* S.word w) (X.x x_1 ᵥ* S.word w) (Y.v (Y.go e)) (Y.x e)) + ∑ x, S.decay (cx x) w * (… + X.off x * ∑ j, Y.w j * (Y.m j - 1) ^ 2)
  simp only [mul_comm (S.decay _ w), add_mul, mul_right_comm _ _ (S.decay _ w), sum_add_distrib, ← sum_mul] at this
  --> this : 0 ≤ … + ((∑ i, X.off i * S.decay (cx i) w) * ∑ i, Y.off i + (∑ i, (∑ i with X.go i = i, X.w i * (X.m i - 1) ^ 2) * S.decay (cx i) w) * ∑ i, Y.off i + (∑ i, X.off i * S.decay (cx i) w) * ∑ j, Y.w j * (Y.m j - 1) ^ 2)
  simp only [sum_mul (filter _ _), sum_fibers X.go, e2] at this
  --> this : 0 ≤ ∑ x, ∑ x_1, X.w x * Y.w x_1 * (Quartic (X.v (X.go x) ᵥ* S.word w) (X.x x ᵥ* S.word w) (Y.v (Y.go x_1)) (Y.x x_1) + logRatio (X.v (X.go x) ᵥ* S.word w) (((S.M x.2)ᵀ *ᵥ X.v x.1) ᵥ* S.word w) (Y.v (Y.go x_1)) (S.M x_1.2 *ᵥ Y.v x_1.1)) + (… + (∑ e, X.w e * (X.m e - 1) ^ 2 * S.decay (cx (X.go e)) w) * ∑ i, Y.off i + …)
  simp only [Core.drift_eq] at e1
  --> e1 : … = ∑ e, X.w e * (∑ e_1, Y.w e_1 * (log (((S.M e.2)ᵀ *ᵥ X.v e.1) ᵥ* S.word w ⬝ᵥ S.M e_1.2 *ᵥ Y.v e_1.1) - log (((S.M e.2)ᵀ *ᵥ X.v e.1) ᵥ* S.word w ⬝ᵥ Y.v (Y.go e_1))) - ∑ e_1, Y.w e_1 * (log (X.v (X.go e) ᵥ* S.word w ⬝ᵥ S.M e_1.2 *ᵥ Y.v e_1.1) - log (X.v (X.go e) ᵥ* S.word w ⬝ᵥ Y.v (Y.go e_1))))
  simp only [linear, remainder, logRatio, mul_assoc, ← mul_sum, mul_add, mul_sub, sum_add_distrib, sum_sub_distrib] at this e1 ⊢
  --> e1 : … = ∑ x, X.w x * ∑ x_1, Y.w x_1 * log (((S.M x.2)ᵀ *ᵥ X.v x.1) ᵥ* S.word w ⬝ᵥ S.M x_1.2 *ᵥ Y.v x_1.1) - ∑ x, X.w x * ∑ x_1, Y.w x_1 * log (((S.M x.2)ᵀ *ᵥ X.v x.1) ᵥ* S.word w ⬝ᵥ Y.v (Y.go x_1)) - (∑ x, X.w x * ∑ x_1, Y.w x_1 * log (X.v (X.go x) ᵥ* S.word w ⬝ᵥ S.M x_1.2 *ᵥ Y.v x_1.1) - ∑ x, X.w x * ∑ x_1, Y.w x_1 * log (X.v (X.go x) ᵥ* S.word w ⬝ᵥ Y.v (Y.go x_1)))
  --> ⊢ slope X Y w ≤ ∑ a, p a * slope X Y (a :: w) + ∑ e, X.w e * ∑ f, Y.w f * Quartic (X.v (X.go e) ᵥ* S.word w) (X.x e ᵥ* S.word w) (Y.v (Y.go f)) (Y.x f) + ((∑ u, Y.off u) * ∑ x, X.off x * S.decay (cx x) w + (∑ u, Y.off u) * ∑ x, X.w x * ((X.m x - 1) ^ 2 * S.decay (cx (X.go x)) w) + (∑ f, Y.w f * (Y.m f - 1) ^ 2) * ∑ x, X.off x * S.decay (cx x) w)
  linarith only [this, e1]

theorem upto_decay {h : C → ℝ} (h0 : ∀ c, 0 ≤ h c) (h1 : ∀ c, ∑ a, p a * (S.τ c a * h (S.nx c a)) + 1 ≤ h c) (n : ℕ) (c : C) :
    upto p n (S.decay c) ≤ h c := by
  induction n generalizing c with
  --> ⊢ upto p 0 (S.decay c) ≤ h c
  | zero => exact h0 c
  | succ n ih =>
    --> ih : ∀ (c : C), upto p n (S.decay c) ≤ h c  ⊢ upto p (n + 1) (S.decay c) ≤ h c
    grw [upto_succ, ← h1 c]
    --> ⊢ (∑ a, p a * upto p n fun w => S.decay c (a :: w)) + S.decay c [] ≤ ∑ a, p a * (S.τ c a * h (S.nx c a)) + 1
    simp only [Cones.decay, upto, av_mul, ← mul_sum]
    --> ⊢ ∑ x, p x * (S.τ c x * ∑ i ∈ range n, av p i (S.decay (S.nx c x))) + 1 ≤ …
    gcongr
    --> x : A;  a✝ : x ∈ univ  ⊢ 0 ≤ p x
    exacts [hp.1 _, (S.τ_pos ..).le, ih _]

theorem engine {h : C → ℝ} (hh : ∀ n c, upto p n (S.decay c) ≤ h c) {R γ : ℝ}
    (hR : ∀ n, ∑ e, X.w e * ∑ f, Y.w f * upto p n (remainder X Y e f) ≤ R)
    (hγ : ∀ c x, (S.cone c).has x → x ≠ 0 → ∃ B, ∀ n, av p n (fun w => log (nrm (x ᵥ* S.word w))) ≤ B + n * γ) :
    slope X Y [] - R - linear X Y h ≤ γ := by
  have h1 (n) : slope X Y [] - R - linear X Y h ≤ av p n (slope X Y) := by
    have a := sum_le_sum (s := range n) fun m _ => av_mono hp m (slope_le hp X Y)
    --> a : ∑ i ∈ range n, av p i (slope X Y) ≤ ∑ i ∈ range n, av p i fun w => ∑ a, p a * slope X Y (a :: w) + ∑ e, X.w e * ∑ f, Y.w f * remainder X Y e f w + linear X Y fun x => S.decay x w
    have b : linear X Y (fun c => upto p n (S.decay c)) ≤ linear X Y h := by
      have := fun u => (X.cent u).pos.le
      --> this : ∀ (u : U), 0 ≤ X.off u
      unfold linear
      --> ⊢ (∑ u, Y.off u) * (∑ u, X.off u * (fun c => upto p n (S.decay c)) (cx u) + ∑ e, X.w e * (X.m e - 1) ^ 2 * (fun c => upto p n (S.decay c)) (cx (X.go e))) + (∑ f, Y.w f * (Y.m f - 1) ^ 2) * ∑ u, X.off u * (fun c => upto p n (S.decay c)) (cx u) ≤ (∑ u, Y.off u) * (∑ u, X.off u * h (cx u) + ∑ e, X.w e * (X.m e - 1) ^ 2 * h (cx (X.go e))) + (∑ f, Y.w f * (Y.m f - 1) ^ 2) * ∑ u, X.off u * h (cx u)
      gcongr
      any_goals apply_assumption
      --> ⊢ 0 ≤ ∑ u, Y.off u
      exacts [sum_nonneg fun u _ => (Y.cent u).pos.le, mul_nonneg (X.w_nonneg hp _) (sq_nonneg _),
        sum_nonneg fun f _ => mul_nonneg (Y.w_nonneg hp f) (sq_nonneg _)]
    have c := hR n
    --> c : ∑ e, X.w e * ∑ f, Y.w f * upto p n (remainder X Y e f) ≤ R
    have d : _ = _ - slope X Y [] := sum_range_sub (av p · (slope X Y)) n
    --> d : ∑ i ∈ range n, (av p (i + 1) (slope X Y) - av p i (slope X Y)) = av p n (slope X Y) - slope X Y []
    simp only [linear, upto, av_add, av_cons] at a b c ⊢
    --> b : (∑ u, Y.off u) * (∑ u, X.off u * ∑ m ∈ range n, av p m (S.decay (cx u)) + ∑ e, X.w e * (X.m e - 1) ^ 2 * ∑ m ∈ range n, av p m (S.decay (cx (X.go e)))) + (∑ f, Y.w f * (Y.m f - 1) ^ 2) * ∑ u, X.off u * ∑ m ∈ range n, av p m (S.decay (cx u)) ≤ (∑ u, Y.off u) * (∑ u, X.off u * h (cx u) + ∑ e, X.w e * (X.m e - 1) ^ 2 * h (cx (X.go e))) + (∑ f, Y.w f * (Y.m f - 1) ^ 2) * ∑ u, X.off u * h (cx u)
    --> c : ∑ e, X.w e * ∑ f, Y.w f * ∑ m ∈ range n, av p m (remainder X Y e f) ≤ R
    --> a : ∑ i ∈ range n, av p i (slope X Y) ≤ ∑ x ∈ range n, ((av p (x + 1) (slope X Y) + av p x fun w => …) + ((av p x fun w => (∑ u, Y.off u) * (∑ x, X.off x * S.decay (cx x) w + ∑ x, X.w x * (X.m x - 1) ^ 2 * S.decay (cx (X.go x)) w)) + av p x fun w => (∑ f, Y.w f * (Y.m f - 1) ^ 2) * ∑ x, X.off x * S.decay (cx x) w))
    --> ⊢ slope X Y [] - R - ((∑ u, Y.off u) * (∑ u, X.off u * h (cx u) + ∑ e, X.w e * (X.m e - 1) ^ 2 * h (cx (X.go e))) + (∑ f, Y.w f * (Y.m f - 1) ^ 2) * ∑ u, X.off u * h (cx u)) ≤ av p n (slope X Y)
    simp only [av_add, av_mul, av_sum, sum_add_distrib, sum_sub_distrib, ← mul_sum, sum_comm (s := range n)] at a d
    --> a : ∑ i ∈ range n, av p i (slope X Y) ≤ ∑ x ∈ range n, av p (x + 1) (slope X Y) + ∑ x, X.w x * ∑ x_1, Y.w x_1 * ∑ i ∈ range n, av p i (remainder X Y x x_1) + ((∑ u, Y.off u) * (∑ x, X.off x * ∑ i ∈ range n, av p i (S.decay (cx x)) + ∑ x, X.w x * (X.m x - 1) ^ 2 * ∑ i ∈ range n, av p i (S.decay (cx (X.go x)))) + (∑ f, Y.w f * (Y.m f - 1) ^ 2) * ∑ x, X.off x * ∑ i ∈ range n, av p i (S.decay (cx x)))
    --> d : ∑ x ∈ range n, av p (x + 1) (slope X Y) - ∑ x ∈ range n, av p x (slope X Y) = av p n (slope X Y) - slope X Y []
    linarith only [a, b, c, d]
  generalize slope X Y [] - R - linear X Y h = g at *
  --> g : ℝ;  h1 : ∀ (n : ℕ), g ≤ av p n (slope X Y)  ⊢ g ≤ γ
  let Ψ (w) := X.mean fun l => Y.mean fun r => log (l ᵥ* S.word w ⬝ᵥ r)
  have h2 (n : ℕ) : av p 0 Ψ + n * g ≤ av p n Ψ := by
    have e : slope X Y = fun w => ∑ a, p a * Ψ (w ++ [a]) - Ψ w := by
      ext w
      --> w : List A  ⊢ slope X Y w = ∑ a, p a * Ψ (w ++ [a]) - Ψ w
      simp [Ψ, slope, Core.drift, Core.mean_lin, dotProduct_mulVec]
    simp only [e, av_sub, av_snoc] at h1
    --> h1 : ∀ (n : ℕ), g ≤ av p (n + 1) Ψ - av p n Ψ
    induction n with
    --> ⊢ av p 0 Ψ + ↑0 * g ≤ av p 0 Ψ
    | zero => simp
    --> ih : av p 0 Ψ + ↑n * g ≤ av p n Ψ  ⊢ av p 0 Ψ + ↑(n + 1) * g ≤ av p (n + 1) Ψ
    | succ n ih => push_cast; /-> ⊢ av p 0 Ψ + (↑n + 1) * g ≤ av p (n + 1) Ψ -/ linarith [h1 n]
  choose ρ hρ using X.inside
  --> ρ : U → ℝ;  hρ : ∀ (u : U), Inside (S.cone (cx u)) (ρ u) (X.v u)
  choose B hB using fun u => hγ _ _ (hρ u).has (Cones.ne_zero (hρ u))
  --> B : U → ℝ;  hB : ∀ (u : U) (n : ℕ), (av p n fun w => log (nrm (X.v u ᵥ* S.word w))) ≤ B u + ↑n * γ
  obtain ⟨B, h3⟩ : ∃ B, ∀ n : ℕ, av p n Ψ ≤ B + n * γ := by
    simp only [Ψ, Core.av_mean]
    --> ⊢ ∃ B, ∀ (n : ℕ), (X.mean fun v => Y.mean fun v_1 => av p n fun x => log (v ᵥ* S.word x ⬝ᵥ v_1)) ≤ B + ↑n * γ
    refine ⟨_, fun n => X.mean_le fun u => Y.mean_le (c := fun u' => B u + log (nrm (Y.v u'))) fun u' => ?_⟩
    --> n : ℕ;  u : U;  u' : U'
    --> ⊢ (av p n fun x => log (X.v u ᵥ* S.word x ⬝ᵥ Y.v u')) ≤ B u + log (nrm (Y.v u')) + ↑n * γ
    grw [add_right_comm, ← hB u n, ← av_const hp n (log (nrm (Y.v u'))), ← av_add]
    --> ⊢ … ≤ av p n fun w => log (nrm (X.v u ᵥ* S.word w)) + log (nrm (Y.v u'))
    refine av_mono hp n fun w => ?_
    --> w : List A  ⊢ log (X.v u ᵥ* S.word w ⬝ᵥ Y.v u') ≤ log (nrm (X.v u ᵥ* S.word w)) + log (nrm (Y.v u'))
    have a := core_pos X Y u u' w
    --> a : 0 < X.v u ᵥ* S.word w ⬝ᵥ Y.v u'
    have b := mul_ne_zero_iff.1 (a.trans_le (dot_le ..)).ne'
    --> b : nrm (X.v u ᵥ* S.word w) ≠ 0 ∧ nrm (Y.v u') ≠ 0
    exact (log_le_log a (dot_le ..)).trans_eq (log_mul b.1 b.2)
  by_contra! h
  --> hh : ∀ (n : ℕ) (c : C), upto p n (S.decay c) ≤ h✝ c;  h : γ < g  ⊢ False
  obtain ⟨n, hn⟩ := exists_lt_nsmul (sub_pos.2 h) (B - av p 0 Ψ)
  --> n : ℕ;  hn : B - av p 0 Ψ < n • (g - γ)
  rw [nsmul_eq_mul] at hn
  --> hn : B - av p 0 Ψ < ↑n * (g - γ)
  linarith [h2 n, h3 n]

end RD

end
end

section -- Lo.Link



/-! From a positive matrix product whose smoothing grows slowly to a bound on `value`. -/
noncomputable section
namespace RD
open Finset Matrix Real

def pa (a : Fin 14) : ℝ := 0.96 ^ a.1 * if a.1 = 13 then 1 else 0.04

theorem pa_mem : pa ∈ stdSimplex ℝ (Fin 14) :=
  ⟨fun a => by unfold pa; positivity, by simp only [Fin.sum_univ_succ, pa, Fin.val_succ]; norm_num⟩

variable {ι κ C : Type} [Fintype ι] [DecidableEq ι] [Zero ι] [Fintype κ]

def letterMat (N : Bool → Matrix ι ι ℝ) (a : ℕ) : Matrix ι ι ℝ := if a = 13 then N false ^ a else N false ^ a * N true

@[simp] def future (N : Bool → Matrix κ κ ℝ) (r : κ → ℝ) : W → κ → ℝ
  | [] => r
  | b :: w => N b *ᵥ future N r w

def Stable (F : Bool → Matrix κ κ ℝ) (g : ℝ) : Prop := ∀ r x, ∃ B, ∀ u, x ⬝ᵥ future F r u ≤ B * g ^ u.length

omit [DecidableEq ι] [Zero ι] in
theorem lower_of_stable {N : Bool → Matrix ι ι ℝ} {F : Bool → Matrix κ κ ℝ} {t g : ℝ} (hF : Stable F g) (hg : 0 < g)
    (t0 : 0 < t) (t1 : t ≤ 1) (e : Bool × ι ≃ κ)
    (he : ∀ c σ σ' i j, F c (e (σ, i)) (e (σ', j)) = t ^ σ.toNat * N (σ ^^ σ' ^^ c) i j) {l r : ι → ℝ}
    (pos : ∀ w, 0 < l ⬝ᵥ future N r w) (h : ∀ b, Bdd fun w => log (l ⬝ᵥ future N r (b :: w)) - log (l ⬝ᵥ future N r w)) :
    rate (fun w => log (l ⬝ᵥ future N r w)) - (0.04 * log 0.04 + 0.96 * log 0.96) + log t / 16 - log g ≤ value * log 2 := by
  let R (k) := t ^ (e.symm k).1.toNat * r (e.symm k).2
  have key (u σ i) : future F R u (e (σ, i)) = ∑ w ∈ words u.length, t ^ mis σ w u * future N r w i := by
    induction u generalizing σ i with
    --> ⊢ future F R [] (e (σ, i)) = ∑ w ∈ words [].length, t ^ mis σ w [] * future N r w i
    | nil => simp [R, mis]
    | cons c u ih =>
      --> c : Bool;  u : List Bool
      --> ih : ∀ (σ : Bool) (i : ι), future F R u (e (σ, i)) = ∑ w ∈ words u.length, t ^ mis σ w u * future N r w i
      --> ⊢ future F R (c :: u) (e (σ, i)) = ∑ w ∈ words (c :: u).length, t ^ mis σ w (c :: u) * future N r w i
      simp only [future, mulVec, dotProduct, ← e.sum_comp, Fintype.sum_prod_type, he, ih, List.length_cons,
        sum_words_succ, mis, mul_sum, sum_comm (s := words _), pow_add]
      --> ⊢ ∑ x, ∑ x_1, ∑ x_2 ∈ words u.length, t ^ σ.toNat * N (σ ^^ x ^^ c) i x_1 * (t ^ mis x x_2 u * future N r x_2 x_1) = ∑ x, ∑ y, ∑ x_1 ∈ words u.length, t ^ σ.toNat * t ^ mis (σ ^^ x ^^ c) x_1 u * (N x i y * future N r x_1 y)
      cases σ <;> cases c <;> simp [mul_assoc, mul_left_comm, add_comm]
  choose B hB using fun σ => hF R fun k => if (e.symm k).1 = σ then l (e.symm k).2 else 0
  --> B : Bool → ℝ
  --> hB : ∀ (σ : Bool) (u : W), (fun k => if (e.symm k).1 = σ then l (e.symm k).2 else 0) ⬝ᵥ future F R u ≤ B σ * g ^ List.length u
  have lp (b w) : log (prob (b :: w)) = log (pb b) + log (prob w) := log_mul (pb_pos b).ne' (prob_pos w).ne'
  refine le_trans ?_ (value_lower (F := fun w => log (l ⬝ᵥ future N r w) - log (prob w)) (c := max (B true) (B false))
    (κ := log g) (fun b => ((h b).sub (.const (log (pb b)))).congr fun w => by rw [lp]; ring) (log_nonpos t0.le t1) fun σ u => ?_)
  --> ⊢ … ≤ (rate fun w => log (l ⬝ᵥ future N r w) - log (prob w)) + log t / 16 - log g
  · simp only [rate_eq, lp, E_sub, E_add, E_const, Fintype.sum_bool]
    norm_num
    linarith
  --> σ : Bool;  u : W
  --> ⊢ (avg (List.length u) fun w => rexp (log (l ⬝ᵥ future N r w) - log (prob w)) * rexp (log t) ^ mis σ w u) ≤ rexp (max (B true) (B false) + ↑(List.length u) * log g)
  have : B σ ≤ exp (max (B true) (B false)) := by grw [← add_one_le_exp, ← zero_le_one]; /-> ⊢ B σ ≤ max (B true) (B false) + 0 -/ cases σ <;> simp
  grw [exp_add, exp_nat_mul, exp_log hg, ← this, ← hB σ u]
  --> ⊢ … ≤ (fun k => if (e.symm k).1 = σ then l (e.symm k).2 else 0) ⬝ᵥ future F R u
  simp only [avg, exp_sub, exp_log, pos, prob_pos, t0, ← mul_assoc, mul_div_cancel₀ _ (prob_pos _).ne']
  --> ⊢ ∑ x ∈ words (List.length u), l ⬝ᵥ future N r x * t ^ mis σ x u ≤ …
  simp only [dotProduct, ← e.sum_comp, Fintype.sum_prod_type, key]
  --> ⊢ ∑ x ∈ words (List.length u), (∑ i, l i * future N r x i) * t ^ mis σ x u ≤ ∑ x, ∑ x_1, (if (e.symm (e (x, x_1))).1 = σ then l (e.symm (e (x, x_1))).2 else 0) * ∑ x_2 ∈ words (List.length u), t ^ mis x x_2 u * future N r x_2 x_1
  simp [mul_sum, sum_comm (s := words _), mul_comm, mul_assoc]

variable {N : Bool → Matrix ι ι ℝ} {S : Cones ι (Fin 14) C} (hS : ∀ a, S.M a = letterMat N a) {c : C} {l r : ι → ℝ}
  (hl : (S.cone c).has l) (l0 : l ≠ 0) (hr : S.dual.has r ∧ r ≠ 0)

local notation "R" => future N (N true *ᵥ r)

include hl l0 hr

theorem le_nrm_step (a) : S.ε * nrm r ≤ nrm (S.M a *ᵥ r) := by
  nlinarith [Cones.le_dot hl hr.1 a, dot_le l (S.M a *ᵥ r), nrm_pos l0]

theorem dual_step (a) : S.dual.has (S.M a *ᵥ r) ∧ S.M a *ᵥ r ≠ 0 :=
  have := Cones.dual_inside hr.1 hr.2 a
  ⟨this.has, fun h => by simpa [h] using this.1.trans_le (le_nrm_step hl l0 hr a)⟩

include hS

theorem future_letter (w : W) : ∃ a s, (S.dual.has s ∧ s ≠ 0) ∧ R w = S.M a *ᵥ s := by
  suffices ∀ j < 13, ∃ a s, (S.dual.has s ∧ s ≠ 0) ∧ N false ^ j *ᵥ R w = S.M a *ᵥ s by simpa using this 0
  induction w with
  --> ⊢ ∀ j < 13, ∃ a s, (S.dual.has s ∧ s ≠ 0) ∧ N false ^ j *ᵥ R [] = S.M a *ᵥ s
  | nil => exact fun j hj => ⟨⟨j, by omega⟩, r, hr, by simp [hS, letterMat, hj.ne]⟩
  | cons b w ih =>
    --> b : Bool;  w : List Bool
    --> ih : ∀ j < 13, ∃ a s, (S.dual.has s ∧ s ≠ 0) ∧ N false ^ j *ᵥ R w = S.M a *ᵥ s
    --> ⊢ ∀ j < 13, ∃ a s, (S.dual.has s ∧ s ≠ 0) ∧ N false ^ j *ᵥ R (b :: w) = S.M a *ᵥ s
    obtain ⟨a, s, hs, e⟩ := ih 0 (by omega)
    --> a : Fin 14;  s : ι → ℝ;  hs : S.dual.has s ∧ s ≠ 0;  e : N false ^ 0 *ᵥ R w = S.M a *ᵥ s
    have := dual_step hl l0 hs a
    --> this : S.dual.has (S.M a *ᵥ s) ∧ S.M a *ᵥ s ≠ 0
    rw [← e, pow_zero, one_mulVec] at this
    --> this : S.dual.has (R w) ∧ R w ≠ 0
    intro j hj
    --> j : ℕ;  hj : j < 13
    cases b
    --> ⊢ ∃ a s, (S.dual.has s ∧ s ≠ 0) ∧ N false ^ j *ᵥ R (false :: w) = S.M a *ᵥ s
    · by_cases h : j = 12
      --> h : j = 12
      · exact ⟨13, _, this, by simp [hS, letterMat, h, ← pow_succ]⟩
      --> h : ¬j = 12
      · simpa [pow_succ] using ih (j + 1) (by omega)
    --> ⊢ ∃ a s, (S.dual.has s ∧ s ≠ 0) ∧ N false ^ j *ᵥ R (true :: w) = S.M a *ᵥ s
    · exact ⟨⟨j, by omega⟩, _, this, by simp [hS, letterMat, hj.ne]⟩

theorem future_dual (w : W) : S.dual.has (R w) ∧ R w ≠ 0 := by
  obtain ⟨a, s, hs, e⟩ := future_letter hS hl l0 hr w
  --> a : Fin 14;  s : ι → ℝ;  hs : S.dual.has s ∧ s ≠ 0;  e : R w = S.M a *ᵥ s
  exact e ▸ dual_step hl l0 hs a

omit hS hl l0 hr in
theorem bdd_log_sub {f g : W → ℝ} {a b c : ℝ} (hg : ∀ w, 0 < g w) (ha : 0 < a) (hb : 0 ≤ b) (h1 : ∀ w, a * g w ≤ b * f w)
    (h2 : ∀ w, f w ≤ c * g w) : (∀ w, 0 < f w) ∧ Bdd fun w => log (f w) - log (g w) := by
  have k (w) := (mul_pos ha (hg w)).trans_le (h1 w)
  --> k : ∀ (w : W), 0 < b * f w
  have hf (w) := pos_of_mul_pos_right (k w) hb
  --> hf : ∀ (w : W), 0 < f w
  have := pos_of_mul_pos_left (k []) (hf _).le
  --> this : 0 < b
  simp only [← log_div (hf _).ne' (hg _).ne']
  --> ⊢ (∀ (w : W), 0 < f w) ∧ Bdd fun w => log (f w / g w)
  refine ⟨hf, .of_le (fun w => log_le_log (div_pos ha this) ?_) fun w =>
    log_le_log (div_pos (hf w) (hg w)) ((div_le_iff₀ (hg w)).2 (h2 w))⟩
  --> w : W  ⊢ a / b ≤ f w / g w
  grw [div_le_div_iff₀ this (hg w), h1, mul_comm]

theorem future_dot : (∀ w, 0 < l ⬝ᵥ R w) ∧ Bdd fun w => log (l ⬝ᵥ R w) - log (nrm (R w)) := by
  have k := future_dual hS hl l0 hr
  --> k : ∀ (w : W), S.dual.has (R w) ∧ R w ≠ 0
  have := mul_pos S.ε_pos (nrm_pos l0)
  --> this : 0 < S.ε * nrm l
  refine bdd_log_sub (b := ∑ a, fro (S.M a)) (fun w => nrm_pos (k w).2) this (by positivity) (fun w => ?_) fun w => dot_le ..
  --> w : W  ⊢ S.ε * nrm l * nrm (R w) ≤ (∑ a, fro (S.M a)) * l ⬝ᵥ R w
  obtain ⟨a, s, hs, e⟩ := future_letter hS hl l0 hr w
  --> a : Fin 14;  s : ι → ℝ;  hs : S.dual.has s ∧ s ≠ 0;  e : R w = S.M a *ᵥ s
  grw [e, ← Cones.le_dot hl hs.1, nrm_mulVec, ← single_le_sum (fun _ _ => by positivity) (mem_univ a), mul_left_comm]

theorem future_step (b : Bool) : Bdd fun w => log (nrm (R (b :: w))) - log (nrm (R w)) := by
  have k := future_dual hS hl l0 hr
  --> k : ∀ (w : W), S.dual.has (R w) ∧ R w ≠ 0
  obtain ⟨a, M, e⟩ : ∃ a M, S.M a = M * N b := by
    cases b
    --> ⊢ ∃ a M, S.M a = M * N false
    exacts [⟨13, N false ^ 12, by simp [hS, letterMat, ← pow_succ]⟩, ⟨0, 1, by simp [hS, letterMat]⟩]
  refine (bdd_log_sub (fun w => nrm_pos (k w).2) S.ε_pos (semi_nonneg fro M) (fun w => ?_) fun w => nrm_mulVec ..).2
  --> w : W  ⊢ S.ε * nrm (R w) ≤ fro M * nrm (N b *ᵥ R w)
  grw [le_nrm_step hl l0 (k w) a, e, ← mulVec_mulVec, nrm_mulVec]

omit hS hl l0 hr in
theorem letter_rate {F f : W → ℝ} (hF : ∀ b, Bdd fun w => F (b :: w) - F w) (hf : Bdd fun w => f w - F w) :
    ∑ a, pa a * E (fun w => f (List.replicate a false ++ if a.1 = 13 then w else true :: w)) =
      E f + 25 * (1 - 0.96 ^ 13) * rate F := by
  have b (j) : Bdd fun w => f (List.replicate j false ++ w) - F w := by
    induction j with
    --> ⊢ Bdd fun w => f (List.replicate 0 false ++ w) - F w
    | zero => exact hf
    --> ih : Bdd fun w => f (List.replicate j false ++ w) - F w
    --> ⊢ Bdd fun w => f (List.replicate (j + 1) false ++ w) - F w
    | succ j ih => simpa [List.replicate_succ'] using (ih.comp (false :: ·)).add (hF false)
  have k (n) : ∑ j ∈ range n, 0.96 ^ j * 0.04 * E (fun w => f (List.replicate j false ++ true :: w)) +
      0.96 ^ n * E (fun w => f (List.replicate n false ++ w)) = E f + 25 * (1 - 0.96 ^ n) * rate F := by
    induction n with
    --> ⊢ ((∑ j ∈ range 0, …) + 0.96 ^ 0 * E fun w => f (List.replicate 0 false ++ w)) = E f + 25 * (1 - 0.96 ^ 0) * rate F
    | zero => simp
    | succ n ih =>
      --> ih : ((∑ j ∈ range n, 0.96 ^ j * 4e-2 * E fun w => f (List.replicate j false ++ true :: w)) + 0.96 ^ n * E fun w => f (List.replicate n false ++ w)) = E f + 25 * (1 - 0.96 ^ n) * rate F
      --> ⊢ ((∑ j ∈ range (n + 1), …) + 0.96 ^ (n + 1) * E fun w => f (List.replicate (n + 1) false ++ w)) = E f + 25 * (1 - 0.96 ^ (n + 1)) * rate F
      have := rate_congr (b n)
      --> this : (rate fun w => f (List.replicate n false ++ w)) = rate F
      rw [rate_eq, Fintype.sum_bool, pb_true, pb_false] at this
      --> this : (((1 / 25 * E fun w => f (List.replicate n false ++ true :: w)) + 24 / 25 * E fun w => f (List.replicate n false ++ false :: w)) - E …) = rate F
      simp only [sum_range_succ, List.replicate_succ', List.append_assoc, List.singleton_append]
      --> ⊢ (((∑ j ∈ range n, …) + 0.96 ^ n * 4e-2 * E fun w => f (List.replicate n false ++ true :: w)) + 0.96 ^ (n + 1) * E fun w => f (List.replicate n false ++ false :: w)) = …
      linear_combination ih + 0.96 ^ n * this
  rw [← k, Fin.sum_univ_castSucc, sum_range]
  --> ⊢ ((∑ i, pa i.castSucc * E fun w => f (List.replicate (↑i.castSucc) false ++ if ↑i.castSucc = 13 then w else true :: w)) + pa (Fin.last 13) * E fun w => f (List.replicate (↑(Fin.last 13)) false ++ if ↑(Fin.last 13) = 13 then w else true :: w)) = (∑ i, 0.96 ^ ↑i * 4e-2 * E fun w => f (List.replicate (↑i) false ++ true :: w)) + 0.96 ^ 13 * E fun w => f (List.replicate 13 false ++ w)
  simp only [pa, Fin.val_last, Fin.val_castSucc, (Fin.is_lt _).ne, if_true, if_false, mul_one]

theorem future_growth : ∃ B, ∀ n, av pa n (fun w => log (nrm (l ᵥ* S.word w))) ≤
    B + n * (25 * (1 - 0.96 ^ 13) * rate fun w => log (nrm (R w))) := by
  refine ⟨E (fun w => log (l ⬝ᵥ R w) - log (nrm (R w))) + log (∑ a, fro (S.M a) + 1) - log S.ε, fun n => ?_⟩
  --> n : ℕ  ⊢ … ≤ (E fun w => log (l ⬝ᵥ R w) - log (nrm (R w))) + log (∑ a, fro (S.M a) + 1) - log S.ε + …
  induction n generalizing c l with
  | zero =>
    --> ⊢ (av pa 0 fun w => log (nrm (l ᵥ* S.word w))) ≤ … + ↑0 * …
    simp only [av, Cones.word_nil, vecMul_one, Nat.cast_zero, zero_mul, add_zero, le_sub_iff_add_le, ← sub_le_iff_le_add]
    --> ⊢ log (nrm l) + log S.ε - log (∑ a, fro (S.M a) + 1) ≤ E fun w => log (l ⬝ᵥ R w) - log (nrm (R w))
    refine le_E (future_dot hS hl l0 hr).2 fun w => ?_
    --> w : W  ⊢ log (nrm l) + log S.ε - log (∑ a, fro (S.M a) + 1) ≤ log (l ⬝ᵥ R w) - log (nrm (R w))
    have := (future_dot hS hl l0 hr).1 w
    --> this : 0 < l ⬝ᵥ R w
    have := nrm_pos (future_dual hS hl l0 hr w).2
    --> this : 0 < nrm (R w)
    have := nrm_pos l0
    --> this : 0 < nrm l
    have := S.ε_pos
    --> this : 0 < S.ε
    have : S.ε * nrm l * nrm (R w) ≤ (∑ a, fro (S.M a) + 1) * l ⬝ᵥ R w := by
      obtain ⟨a, s, hs, e⟩ := future_letter hS hl l0 hr w
      --> a : Fin 14;  s : ι → ℝ;  hs : S.dual.has s ∧ s ≠ 0;  e : R w = S.M a *ᵥ s
      grw [e, ← Cones.le_dot hl hs.1, nrm_mulVec, ← single_le_sum (fun _ _ => by positivity) (mem_univ a), mul_left_comm,
        ← zero_le_one, add_zero]
    have := log_le_log (by positivity) this
    --> this : log (S.ε * nrm l * nrm (R w)) ≤ log ((∑ a, fro (S.M a) + 1) * l ⬝ᵥ R w)
    simp (disch := positivity) only [log_mul] at this
    --> this : log S.ε + log (nrm l) + log (nrm (R w)) ≤ log (∑ a, fro (S.M a) + 1) + log (l ⬝ᵥ R w)
    linarith only [this]
  | succ n ih =>
    --> ih : ∀ {c : C} {l : ι → ℝ}, (S.cone c).has l → l ≠ 0 → (av pa n fun w => log (nrm (l ᵥ* S.word w))) ≤ (E fun w => log (l ⬝ᵥ R w) - log (nrm (R w))) + log (∑ a, fro (S.M a) + 1) - log S.ε + ↑n * (25 * (1 - 0.96 ^ 13) * rate fun w => log (nrm (R w)))
    --> ⊢ (av pa (n + 1) fun w => log (nrm (l ᵥ* S.word w))) ≤ … + ↑(n + 1) * …
    have k := letter_rate (F := fun w => log (nrm (R w))) (future_step hS hl l0 hr) (future_dot hS hl l0 hr).2
    --> k : (∑ a, pa a * E fun w => log (l ⬝ᵥ R (List.replicate (↑a) false ++ if ↑a = 13 then w else true :: w))) = (E fun w => log (l ⬝ᵥ R w)) + 25 * (1 - 0.96 ^ 13) * rate fun w => log (nrm (R w))
    have z (j w) : R (List.replicate j false ++ w) = N false ^ j *ᵥ R w := by
      induction j with
      --> ⊢ R (List.replicate 0 false ++ w) = N false ^ 0 *ᵥ R w
      | zero => simp
      --> ih : R (List.replicate j false ++ w) = N false ^ j *ᵥ R w
      --> ⊢ R (List.replicate (j + 1) false ++ w) = N false ^ (j + 1) *ᵥ R w
      | succ j ih => simp [List.replicate_succ, ih, pow_succ']
    have e (a : Fin 14) (w) : R (List.replicate a false ++ if a.1 = 13 then w else true :: w) = S.M a *ᵥ R w := by
      rw [z, hS, letterMat]
      --> ⊢ N false ^ ↑a *ᵥ R (if ↑a = 13 then w else true :: w) = (if ↑a = 13 then N false ^ ↑a else N false ^ ↑a * N true) *ᵥ R w
      split <;> simp
    simp only [e, dotProduct_mulVec] at k
    --> k : (∑ x, pa x * E fun w => log (l ᵥ* S.M x ⬝ᵥ R w)) = …
    simp only [av, Cones.word_cons, ← vecMul_vecMul]
    --> ⊢ (∑ x, pa x * av pa n fun w => log (nrm (l ᵥ* S.M x ᵥ* S.word w))) ≤ …
    grw [sum_le_sum fun a _ => mul_le_mul_of_nonneg_left (ih (Cones.step a l hl) (Cones.ne_zero (Cones.inside hl l0 a)))
      (pa_mem.1 a)]
    --> ⊢ ∑ i, pa i * ((E fun w => log (l ᵥ* S.M i ⬝ᵥ R w) - log (nrm (R w))) + log (∑ a, fro (S.M a) + 1) - log S.ε + ↑n * …) ≤ (E fun w => log (l ⬝ᵥ R w) - log (nrm (R w))) + log (∑ a, fro (S.M a) + 1) - log S.ε + ↑(n + 1) * (25 * (1 - 0.96 ^ 13) * rate fun w => log (nrm (R w)))
    simp only [E_sub, mul_add (pa _), mul_sub (pa _), sum_add_distrib, sum_sub_distrib, k, ← sum_mul, pa_mem.2]
    --> ⊢ (((E fun w => log (l ⬝ᵥ R w)) + 25 * (1 - 0.96 ^ 13) * rate fun w => log (nrm (R w))) - 1 * E fun w => log (nrm (R w))) + 1 * log (∑ a, fro (S.M a) + 1) - 1 * log S.ε + 1 * (↑n * …) ≤ ((E fun w => log (l ⬝ᵥ R w)) - E fun w => log (nrm (R w))) + log (∑ a, fro (S.M a) + 1) - log S.ε + …
    push_cast
    --> ⊢ … ≤ … + (↑n + 1) * …
    linarith

theorem future_value {F : Bool → Matrix κ κ ℝ} {t g : ℝ} (hF : Stable F g) (hg : 0 < g) (t0 : 0 < t) (t1 : t ≤ 1)
    (e : Bool × ι ≃ κ) (he : ∀ c σ σ' i j, F c (e (σ, i)) (e (σ', j)) = t ^ σ.toNat * N (σ ^^ σ' ^^ c) i j) :
    rate (fun w => log (nrm (R w))) - (0.04 * log 0.04 + 0.96 * log 0.96) + log t / 16 - log g ≤ value * log 2 := by
  obtain ⟨a, k⟩ := future_dot hS hl l0 hr
  --> a : ∀ (w : W), 0 < l ⬝ᵥ R w;  k : Bdd fun w => log (l ⬝ᵥ R w) - log (nrm (R w))
  rw [← rate_congr k]
  --> ⊢ (rate fun w => log (l ⬝ᵥ R w)) - (4e-2 * log 4e-2 + 0.96 * log 0.96) + log t / 16 - log g ≤ value * log 2
  exact lower_of_stable hF hg t0 t1 e he a fun b =>
    (((k.comp (b :: ·)).sub k).add (future_step hS hl l0 hr b)).congr fun w => by ring

end RD

end
end

section -- Lo.Frames



/-! The stored model, and the cones that it contracts. -/
noncomputable section
set_option maxHeartbeats 200000
namespace RD
open Finset Numerics Matrix

def site (b : Bool) : Mat K := mat K (cond b (Let 0) (Numerics.Pow 1))

theorem perr_spec (a : ℕ) (h : 0 < a) : Close (Numerics.Pow a) (site false ^ a) (perr a) := by
  fun_induction perr a with
  --> h✝ : a < 2  ⊢ Close (Numerics.Pow a) (site false ^ a) 0
  | case1 a => rw [show a = 1 by omega, pow_one]; /-> ⊢ Close (Numerics.Pow 1) (site false) 0 -/ exact .refl ..
  --> h✝ : ¬a < 2;  p : 0 < a / 2 → Close (Numerics.Pow (a / 2)) (site false ^ (a / 2)) (perr (a / 2))
  --> q : 0 < a - a / 2 → Close (Numerics.Pow (a - a / 2)) (site false ^ (a - a / 2)) (perr (a - a / 2))
  --> ⊢ Close (Numerics.Pow a) (site false ^ a) (times K (Numerics.Pow (a / 2)) (perr (a / 2)) (Numerics.Pow (a - a / 2)) (perr (a - a / 2)) (Numerics.Pow a))
  | case2 a _ p q => simpa only [pow_mul_pow_sub _ (a.div_le_self 2)] using (p (by omega)).times (q (by omega)) _

/-- Side 0 has the right vectors and side 1 the left ones, both as columns. -/
def act : ℕ → ℕ → Mat K
  | 0, a => letterMat site a
  | _ + 1, a => (letterMat site a)ᵀ

def chart : ℕ → ℕ → Mat K
  | 0, c => mat K (Dual c)
  | _ + 1, c => (mat K (Frame c))ᵀ

theorem lerr_spec (a : ℕ) : Close (letter a) (act 0 a) (lerr a) := by
  rcases a.eq_zero_or_pos with rfl | h
  --> ⊢ Close (letter 0) (act 0 0) (lerr 0)
  · simpa [letter, act, letterMat, lerr, site] using Close.refl K (Let 0)
  --> h : a > 0
  rw [letter, act, letterMat, lerr, if_neg h.ne']
  --> ⊢ Close (if a = 13 then Numerics.Pow 13 else Let a) (if a = 13 then site false ^ a else site false ^ a * site true) (if a = 13 then perr 13 else times K (Numerics.Pow a) (perr a) (Let 0) 0 (Let a))
  split
  --> h✝ : a = 13  ⊢ Close (Numerics.Pow 13) (site false ^ a) (perr 13)
  · subst a; /-> h : 13 > 0  ⊢ Close (Numerics.Pow 13) (site false ^ 13) (perr 13) -/ exact perr_spec _ h
  --> h✝ : ¬a = 13
  --> ⊢ Close (Let a) (site false ^ a * site true) (times K (Numerics.Pow a) (perr a) (Let 0) 0 (Let a))
  · exact (perr_spec _ h).times (.refl ..) _

theorem merr_spec (a : ℕ) : ∀ s : Fin 2, Close (letter a + s) (act s a) (merr s a) :=
  Fin.forall_fin_two.2 ⟨lerr_spec a, (lerr_spec a).flip _⟩

theorem ferr_spec (c : ℕ) : ∀ s, Close (frame s c) (chart s c) (ferr s c)
  | 0 => .refl ..
  | _ + 1 => by simpa [frame, ferr, chart] using (Close.refl K (Frame c)).flip _

theorem werr_spec {c a : ℕ} (h : Edge c a ≠ 0) : Close (Edge c a) (chart 1 c * act 1 a) (werr c a) := by
  rw [werr, if_neg h]
  --> ⊢ Close (Edge c a) (chart 1 c * act 1 a) (mult K (frame 1 c) (ferr 1 c) (letter a) (lerr a) (Edge c a))
  exact (ferr_spec c 1).mult (lerr_spec a) _

theorem chart_le (s c : ℕ) {x : Vec K} {e : ℝ} (h : nrm x ≤ e) : nrm (chart s c *ᵥ x) ≤ fsize s c * e :=
  (ferr_spec c s).mulVec h

variable [Fact Facts]

theorem eps_pos : 0 < eps := (fact% par).2.2.2.1

theorem frame_unit (c : Fin NC) : fro (mat K (Dual c) * mat K (Frame c) - 1) ≤ 0.001 :=
  (unity_spec ..).trans ((fact% unit) c c.2)

theorem cone_step (c : Fin NC) (a : Fin 14) : 0 < tau c a ∧ tau c a < 1 ∧ ∀ x : Vec K,
    tau c a * side (x ᵥ* mat K (Frame c)) ≤ (x ᵥ* mat K (Frame c)) 0 → ∀ e, nrm e ≤ eps * nrm x →
      (lorentz (mat K (Frame (nx c a))) 1 zero_le_one).has (x ᵥ* act 0 a + e) := by
  have := (fact% cone) (c * 14 + a) (by omega)
  rw [show (c * 14 + a : ℕ) / 14 = c by omega, show (c * 14 + a : ℕ) % 14 = a by omega] at this
  obtain ⟨t0, t1, m0, ne, sg, ps⟩ := this
  --> t0 : 0 < tau ↑c ↑a;  t1 : tau ↑c ↑a < 1;  m0 : 0 ≤ mu ↑c ↑a;  ne : Edge (nx ↑c ↑a) ↑a ≠ 0
  --> sg : 0 < ∑ j ∈ range (32 * K), ent (Dual ↑c) 0 j * ent (Edge (nx ↑c ↑a) ↑a + 1) j 0
  --> ps : psd (32 * K) fun i j => if i < j then 0 else if j < i then 2 * (Numerics.gram K (Edge (nx ↑c ↑a) ↑a + 1) 1 (-1.005) i j + Numerics.gram K (Frame ↑c) (-mu ↑c ↑a) (mutau ↑c ↑a) i j) else Numerics.gram K (Edge (nx ↑c ↑a) ↑a + 1) 1 (-1.005) i j + Numerics.gram K (Frame ↑c) (-mu ↑c ↑a) (mutau ↑c ↑a) i j + -406 * wgap (nx ↑c ↑a) ↑a ^ 2
  have hj : nx c a < NC := Nat.mod_lt _ c.pos
  generalize nx c a = j at *
  --> j : ℕ;  ne : Edge j ↑a ≠ 0
  --> sg : 0 < ∑ j_1 ∈ range (32 * K), ent (Dual ↑c) 0 j_1 * ent (Edge j ↑a + 1) j_1 0
  --> ps : psd (32 * K) fun i j_1 => if i < j_1 then 0 else if j_1 < i then 2 * (Numerics.gram K (Edge j ↑a + 1) 1 (-1.005) i j_1 + Numerics.gram K (Frame ↑c) (-mu ↑c ↑a) (mutau ↑c ↑a) i j_1) else Numerics.gram K (Edge j ↑a + 1) 1 (-1.005) i j_1 + Numerics.gram K (Frame ↑c) (-mu ↑c ↑a) (mutau ↑c ↑a) i j_1 + -406 * wgap j ↑a ^ 2
  --> hj : j < NC
  --> ⊢ 0 < tau ↑c ↑a ∧ tau ↑c ↑a < 1 ∧ ∀ (x : Vec K), … → ∀ (e : Fin (32 * K) → ℝ), nrm e ≤ eps * nrm x → (lorentz (mat K (Frame j)) 1 ⋯).has (x ᵥ* act 0 ↑a + e)
  have hW := (werr_spec ne).flip (Edge j a + 1)
  --> hW : Close (Edge j ↑a + 1) (chart 1 j * act 1 ↑a)ᵀ (skew K (Edge j ↑a) (Edge j ↑a + 1) + werr j ↑a)
  have g0 : 0 < wgap j a := by
    have := nrm_pos ((mulVec_injective_of_isUnit ((isUnit_transpose _).2 (isUnit_of_near (frame_unit ⟨j, hj⟩)))).ne_iff'
      (mulVec_zero _) |>.2 one_ne_zero)
    --> this : 0 < nrm ((mat K (Frame ↑⟨j, hj⟩))ᵀ *ᵥ 1)
    have := pos_of_mul_pos_left (this.trans_le (chart_le 1 j le_rfl)) (semi_nonneg ..)
    --> this : 0 < fsize 1 j
    rw [wgap, if_neg ne]
    --> ⊢ 0 < skew K (Edge j ↑a) (Edge j ↑a + 1) + werr j ↑a + eps * fsize 1 j
    exact add_pos_of_nonneg_of_pos hW.nonneg (mul_pos eps_pos this)
  let V := mat K (Frame c)
  let W := mat K (Edge j a + 1)
  let C := lorentz V _ t0.le
  have key {x} (hx : C.has x) : side (x ᵥ* W) + 1.42 * (wgap j a * nrm x) ≤ |(x ᵥ* W) 0| := by
    have h := form_spec ps x
    --> h : 0 ≤ quad 1 (-1.005) (x ᵥ* mat K (Edge j ↑a + 1)) + quad (-mu ↑c ↑a) (mutau ↑c ↑a) (x ᵥ* mat K (Frame ↑c)) + -406 * wgap j ↑a ^ 2 * nrm x ^ 2
    have := mul_le_mul_of_nonneg_left (pow_le_pow_left₀ (by positivity) hx 2) m0
    --> this : mu ↑c ↑a * (tau ↑c ↑a * side (x ᵥ* V)) ^ 2 ≤ mu ↑c ↑a * (x ᵥ* V) 0 ^ 2
    refine le_of_sq_le_sq ?_ (abs_nonneg _)
    --> ⊢ (side (x ᵥ* W) + 1.42 * (wgap j ↑a * nrm x)) ^ 2 ≤ |(x ᵥ* W) 0| ^ 2
    grw [sq_abs, sq_add_le (s := 1 / 200) (by norm_num)]
    --> ⊢ (1 + 1 / 200) * side (x ᵥ* W) ^ 2 + (1 + 1 / (1 / 200)) * (1.42 * (wgap j ↑a * nrm x)) ^ 2 ≤ (x ᵥ* W) 0 ^ 2
    simp only [quad, mutau] at h
    --> h : 0 ≤ 1 * (x ᵥ* mat K (Edge j ↑a + 1)) 0 ^ 2 + -1.005 * side (x ᵥ* mat K (Edge j ↑a + 1)) ^ 2 + (-mu ↑c ↑a * (x ᵥ* mat K (Frame ↑c)) 0 ^ 2 + mu ↑c ↑a * tau ↑c ↑a ^ 2 * side (x ᵥ* mat K (Frame ↑c)) ^ 2) + -406 * wgap j ↑a ^ 2 * nrm x ^ 2
    linarith only [h, this, sq_nonneg (wgap j a * nrm x)]
  refine ⟨t0, t1, fun x hx e he => lorentz_near (Y := x ᵥ* W) (e := wgap j a * nrm x) ?_ ?_⟩
  --> x : Vec K;  hx : tau ↑c ↑a * side (x ᵥ* mat K (Frame ↑c)) ≤ (x ᵥ* mat K (Frame ↑c)) 0
  --> e : Fin (32 * K) → ℝ;  he : nrm e ≤ eps * nrm x
  --> ⊢ nrm (x ᵥ* W - (x ᵥ* act 0 ↑a + e) ᵥ* mat K (Frame j)) ≤ wgap j ↑a * nrm x
  · rw [wgap, if_neg ne]
    --> ⊢ … ≤ (skew K (Edge j ↑a) (Edge j ↑a + 1) + werr j ↑a + eps * fsize 1 j) * nrm x
    refine (semi_sub (fro_vecMul hW x) (chart_le 1 j he) ?_).trans_eq (by ring)
    --> ⊢ x ᵥ* W - … = x ᵥ* mat K (Edge j ↑a + 1) - x ᵥ* (chart 1 j * act 1 ↑a)ᵀ - chart 1 j *ᵥ e
    simp only [chart, act, transpose_mul, transpose_transpose, mulVec_transpose, add_vecMul, vecMul_vecMul, sub_sub, W]
  --> x : Vec K;  hx : tau ↑c ↑a * side (x ᵥ* mat K (Frame ↑c)) ≤ (x ᵥ* mat K (Frame ↑c)) 0
  --> e : Fin (32 * K) → ℝ;  he : nrm e ≤ eps * nrm x
  --> ⊢ 1 * side (x ᵥ* W) + 1.42 * (wgap j ↑a * nrm x) ≤ (x ᵥ* W) 0
  grw [one_mul, key hx, abs_of_nonneg]
  --> ⊢ 0 ≤ (x ᵥ* W) 0
  let y := vec K (Dual c) 0
  replace sg : 0 < (y ᵥ* W) 0 := sg.trans_eq (sum_range _)
  have h1 : nrm (y ᵥ* V - (1 : Mat K) 0) ≤ 0.001 := by
    grw [← frame_unit c, fro_rows]
    --> ⊢ nrm (y ᵥ* V - 1 0) ≤ nrm fun i => nrm ((mat K (Dual ↑c) * mat K (Frame ↑c) - 1) i)
    exact le_of_abs_le (abs_le_nrm (fun i => nrm ((mat K (Dual c) * V - 1) i)) 0)
  have h2 := neg_le_of_abs_le ((abs_le_nrm _ 0).trans h1)
  --> h2 : -1e-3 ≤ (y ᵥ* V - 1 0) 0
  have h3 : side (y ᵥ* V) ≤ _ := semi_add ((side_le _).trans h1) (side_one (ι := Fin (32 * K))).le
  --> h3 : side (y ᵥ* V) ≤ 1e-3 + 0
  rw [Pi.sub_apply, one_apply_eq] at h2
  --> h2 : -1e-3 ≤ (y ᵥ* V) 0 - 1
  by_contra! h
  --> h : (x ᵥ* W) 0 < 0  ⊢ False
  have k := key (C.lin (y := y) hx (show _ * _ ≤ (_ : ℝ) by nlinarith only [h2, h3, t0, t1]) sg.le (neg_pos.2 h).le)
  --> k : side (((y ᵥ* W) 0 • x + -(x ᵥ* W) 0 • y) ᵥ* W) + 1.42 * (wgap j ↑a * nrm ((y ᵥ* W) 0 • x + -(x ᵥ* W) 0 • y)) ≤ |(((y ᵥ* W) 0 • x + -(x ᵥ* W) 0 • y) ᵥ* W) 0|
  generalize hz : (y ᵥ* W) 0 • x + -(x ᵥ* W) 0 • y = z at k
  --> z : Vec K;  hz : (y ᵥ* W) 0 • x + -(x ᵥ* W) 0 • y = z
  --> k : side (z ᵥ* W) + 1.42 * (wgap j ↑a * nrm z) ≤ |(z ᵥ* W) 0|
  have e (M : Mat K) : (z ᵥ* M) 0 = (y ᵥ* W) 0 * (x ᵥ* M) 0 - (x ᵥ* W) 0 * (y ᵥ* M) 0 := by
    simp [← hz, add_vecMul, smul_vecMul, neg_vecMul, sub_eq_add_neg]
  rw [e, mul_comm ((y ᵥ* W) 0), sub_self, abs_zero] at k
  --> k : side (z ᵥ* W) + 1.42 * (wgap j ↑a * nrm z) ≤ 0
  obtain rfl : z = 0 := by_contra fun h => by linarith only [k, semi_nonneg side (z ᵥ* W), mul_pos g0 (nrm_pos h)]
  have := mul_nonneg sg.le (le_trans (by positivity) hx)
  --> this : 0 ≤ (y ᵥ* W) 0 * (x ᵥ* mat K (Frame ↑c)) 0
  specialize e V
  --> e : (0 ᵥ* V) 0 = (y ᵥ* W) 0 * (x ᵥ* V) 0 - (x ᵥ* W) 0 * (y ᵥ* V) 0
  rw [zero_vecMul, Pi.zero_apply] at e
  --> e : 0 = (y ᵥ* W) 0 * (x ᵥ* V) 0 - (x ᵥ* W) 0 * (y ᵥ* V) 0
  nlinarith only [e, this, h, h2]

def cones : Cones (Fin (32 * K)) (Fin 14) (Fin NC) where
  M a := act 0 a
  nx c a := ⟨nx c a, Nat.mod_lt _ c.pos⟩
  V c := mat K (Frame c)
  τ c a := tau c a
  ε := eps
  ε_pos := eps_pos
  τ_pos c a := (cone_step c a).1
  τ_lt c a := (cone_step c a).2.1
  unit c := isUnit_of_near (frame_unit c)
  wide c a := (cone_step c a).2.2

omit [Fact Facts] in
theorem odds_eq (a : Fin 14) : odds a = pa a := rfl

theorem reach_spec (n : ℕ) (c : Fin NC) : upto pa n (cones.decay c) ≤ reach c :=
  upto_decay pa_mem (S := cones) (h := (reach ·.1)) (fun c => ((fact% reach) c c.2).1.le)
    (fun c => by have := ((fact% reach) c c.2).2; rwa [sum_range] at this) n c

end RD

end
end

section -- Lo.Cores


/-! The two stored vector quantisers, and the terms of the bound that are summed exactly. -/
noncomputable section
set_option maxHeartbeats 200000
namespace RD
open Finset Numerics Matrix

abbrev St (s : ℕ) := Fin (states s)

def cv (s u : ℕ) : Vec K := vec K CORE (node s u)

theorem csize_eq (s u : ℕ) : csize (node s u) = nrm (cv s u) := by rw [nrm_eq, csize, sum_range]; /-> ⊢ √(∑ i, ent CORE (node s u) ↑i ^ 2) = √(∑ i, cv s u i ^ 2) -/ rfl

theorem kerr_spec (u a : ℕ) : nrm (vec K KIDS (14 * u + a) - act 0 a *ᵥ cv 0 u) ≤ kerr u a :=
  (lerr_spec a).miss _ _ _ _ (csize_eq ..).ge

def Sharp (y : Vec K) : Prop := 1.003 * side y ≤ y 0

theorem spare_spec {X L : ℕ → ℝ} {x l : Vec K} {a b ex el : ℝ} (hx : nrm ((X ·.1) - x) ≤ ex) (hl : nrm ((L ·.1) - l) ≤ el)
    (h : 0 ≤ spare a b (X 0) (L 0) (∑ j ∈ range (32 * K), X j * X j) (∑ j ∈ range (32 * K), X j * L j)
      (∑ j ∈ range (32 * K), L j * L j) ex el) : Sharp (a • x + b • l) := by
  refine lorentz_near (Y := a • (X ·.1) + b • (L ·.1)) (semi_add (semi_mul a hx) (semi_mul b hl)) ?_
  --> ⊢ 1.003 * side ((a • fun x => X ↑x) + b • fun x => L ↑x) + 1.42 * (|a| * ex + |b| * el) ≤ ((a • fun x => X ↑x) + b • fun x => L ↑x) 0
  rw [spare, sub_sub, sub_nonneg] at h
  --> h : 1.003 * √(a ^ 2 * ∑ j ∈ range (32 * K), X j * X j + 2 * a * b * ∑ j ∈ range (32 * K), X j * L j + b ^ 2 * ∑ j ∈ range (32 * K), L j * L j - (a * X 0 + b * L 0) ^ 2) + 1.42 * (|a| * ex + |b| * el) ≤ a * X 0 + b * L 0
  rw [← Real.sqrt_sq (semi_nonneg ..), side_sq, nrm_sq]
  --> ⊢ 1.003 * √(∑ i, … i ^ 2 - … ^ 2) + 1.42 * (|a| * ex + |b| * el) ≤ ((a • fun x => X ↑x) + b • fun x => L ↑x) 0
  refine le_of_eq_of_le ?_ h
  --> ⊢ … = 1.003 * √(a ^ 2 * ∑ j ∈ range (32 * K), X j * X j + 2 * a * b * ∑ j ∈ range (32 * K), X j * L j + b ^ 2 * ∑ j ∈ range (32 * K), L j * L j - (a * X 0 + b * L 0) ^ 2) + 1.42 * (|a| * ex + |b| * el)
  congr 4
  --> ⊢ ∑ i, ((a • fun x => X ↑x) + b • fun x => L ↑x) i ^ 2 = a ^ 2 * ∑ j ∈ range (32 * K), X j * X j + 2 * a * b * ∑ j ∈ range (32 * K), X j * L j + b ^ 2 * ∑ j ∈ range (32 * K), L j * L j
  simp only [sum_range, mul_sum, ← sum_add_distrib]
  --> ⊢ … = ∑ x, (a ^ 2 * (X ↑x * X ↑x) + 2 * a * b * (X ↑x * L ↑x) + b ^ 2 * (L ↑x * L ↑x))
  exact sum_congr rfl fun j _ => by dsimp; /-> j : Fin (32 * K);  x✝ : j ∈ univ  ⊢ (a * X ↑j + b * L ↑j) ^ 2 = a ^ 2 * (X ↑j * X ↑j) + 2 * a * b * (X ↑j * L ↑j) + b ^ 2 * (L ↑j * L ↑j) -/ ring

theorem pinch_spec {s v c : ℕ} (h : pinch s v c = 1) :
    (∀ e, nrm e ≤ cmargin (node s v) → Sharp (chart s c *ᵥ (cv s v + e))) ∧ ∀ m < fan s v, ∀ u a, src s v m = u → last s v = a →
      Sharp (chart s c *ᵥ (ratio s u a • cv s v - zoom s u a • act s a *ᵥ cv s u)) ∧
      Sharp (chart s c *ᵥ (ratio s u a • zoom s u a • act s a *ᵥ cv s u - cv s v)) := by
  obtain ⟨h0, h1, h2⟩ := (Ne.ite_eq_left_iff one_ne_zero).1 h
  --> h0 : (if s = 0 then frame s c else Edge c (last s v)) ≠ 0
  --> h1 : 0 ≤ spare 0 1 0 ((fun j => dot K 2 CORE (node s v) (frame s c) j) 0) 0 0 (∑ j ∈ range (32 * K), (fun j => dot K 2 CORE (node s v) (frame s c) j) j * (fun j => dot K 2 CORE (node s v) (frame s c) j) j) 0 (blur K 2 CORE (node s v) (frame s c) + ferr s c * csize (node s v) + fsize s c * cmargin (node s v))
  have hl := (ferr_spec c s).dots 2 CORE (node s v) (csize_eq ..).ge
  --> hl : nrm (dots K 2 CORE (node s v) (frame s c) - chart s c *ᵥ vec K CORE (node s v)) ≤ blur K 2 CORE (node s v) (frame s c) + ferr s c * csize (node s v)
  refine ⟨fun e he => ?_, ?_⟩
  --> e : Fin (32 * K) → ℝ;  he : nrm e ≤ cmargin (node s v)  ⊢ Sharp (chart s c *ᵥ (cv s v + e))
  · simpa using spare_spec (X := 0) (x := 0) (a := 0) (b := 1) (ex := 0) (l := chart s c *ᵥ (cv s v + e))
      (by simp [← Pi.zero_def]) (semi_sub hl (chart_le s c he) (by rw [mulVec_add, sub_sub]; rfl)) (by simpa using h1)
  --> ⊢ ∀ m < fan s v, ∀ (u a : ℕ), src s v m = u → last s v = a → Sharp (chart s c *ᵥ (ratio s u a • cv s v - zoom s u a • act s a *ᵥ cv s u)) ∧ Sharp (chart s c *ᵥ (ratio s u a • zoom s u a • act s a *ᵥ cv s u - cv s v))
  rintro m hm u _ hu rfl
  --> m : ℕ;  hm : m < fan s v;  u : ℕ;  hu : src s v m = u
  --> ⊢ Sharp (chart s c *ᵥ (ratio s u (last s v) • cv s v - zoom s u (last s v) • act s (last s v) *ᵥ cv s u)) ∧ Sharp (chart s c *ᵥ (ratio s u (last s v) • zoom s u (last s v) • act s (last s v) *ᵥ cv s u - cv s v))
  obtain ⟨p, q⟩ := le_min_iff.1 (h2 m hm)
  rw [hu] at p q
  simp only [mulVec_sub, mulVec_smul]
  --> ⊢ Sharp (ratio s u (last s v) • chart s c *ᵥ cv s v - zoom s u (last s v) • chart s c *ᵥ act s (last s v) *ᵥ cv s u) ∧ Sharp (ratio s u (last s v) • zoom s u (last s v) • chart s c *ᵥ act s (last s v) *ᵥ cv s u - chart s c *ᵥ cv s v)
  suffices hx : _ from ⟨(congrArg Sharp (by unfold cv; module)).mp (spare_spec (x := chart s c *ᵥ act s (last s v) *ᵥ cv s u) hx hl p),
    (congrArg Sharp (by unfold cv; module)).mp (spare_spec hx hl q)⟩
  cases s
  --> h : pinch 0 v c = 1;  h0 : (if 0 = 0 then frame 0 c else Edge c (last 0 v)) ≠ 0
  --> h1 : 0 ≤ spare 0 1 0 ((fun j => dot K 2 CORE (node 0 v) (frame 0 c) j) 0) 0 0 (∑ j ∈ range (32 * K), (fun j => dot K 2 CORE (node 0 v) (frame 0 c) j) j * (fun j => dot K 2 CORE (node 0 v) (frame 0 c) j) j) 0 (blur K 2 CORE (node 0 v) (frame 0 c) + ferr 0 c * csize (node 0 v) + fsize 0 c * cmargin (node 0 v))
  --> hl : nrm (dots K 2 CORE (node 0 v) (frame 0 c) - chart 0 c *ᵥ vec K CORE (node 0 v)) ≤ blur K 2 CORE (node 0 v) (frame 0 c) + ferr 0 c * csize (node 0 v)
  --> hm : m < fan 0 v;  hu : src 0 v m = u  ⊢ (long)
  · exact semi_add (dots_spec K 2 KIDS _ (Dual c)) (chart_le 0 c (kerr_spec ..))
      (by rw [mulVec_sub]; exact (sub_add_sub_cancel ..).symm)
  --> h : pinch (n✝ + 1) v c = 1
  --> h0 : (if n✝ + 1 = 0 then frame (n✝ + 1) c else Edge c (last (n✝ + 1) v)) ≠ 0
  --> h1 : 0 ≤ spare 0 1 0 ((fun j => dot K 2 CORE (node (n✝ + 1) v) (frame (n✝ + 1) c) j) 0) 0 0 (∑ j ∈ range (32 * K), (fun j => dot K 2 CORE (node (n✝ + 1) v) (frame (n✝ + 1) c) j) j * (fun j => dot K 2 CORE (node (n✝ + 1) v) (frame (n✝ + 1) c) j) j) 0 (blur K 2 CORE (node (n✝ + 1) v) (frame (n✝ + 1) c) + ferr (n✝ + 1) c * csize (node (n✝ + 1) v) + fsize (n✝ + 1) c * cmargin (node (n✝ + 1) v))
  --> hl : nrm (dots K 2 CORE (node (n✝ + 1) v) (frame (n✝ + 1) c) - chart (n✝ + 1) c *ᵥ vec K CORE (node (n✝ + 1) v)) ≤ blur K 2 CORE (node (n✝ + 1) v) (frame (n✝ + 1) c) + ferr (n✝ + 1) c * csize (node (n✝ + 1) v)
  --> hm : m < fan (n✝ + 1) v;  hu : src (n✝ + 1) v m = u  ⊢ (long)
  · rw [mulVec_mulVec]
    exact (werr_spec h0).dots _ _ _ (csize_eq ..).ge

variable [Fact Facts]

def ctx (v : ℕ) : Fin NC := ⟨context v, Nat.mod_lt _ (NeZero.pos _)⟩

def coneOf : ℕ → ℕ → Cone (Fin (32 * K))
  | 0, _ => cones.dual
  | _ + 1, v => cones.cone (ctx v)

variable {s : Fin 2}

theorem has_of_sharp (v : St s) {y : Vec K} (h : ∀ c, pinch s v c = 1 → Sharp (chart s c *ᵥ y)) : (coneOf s v).has y := by
  fin_cases s
  --> v : St ↑((fun i => i) ⟨0, ⋯⟩)
  --> h : ∀ (c : ℕ), pinch (↑((fun i => i) ⟨0, ⋯⟩)) (↑v) c = 1 → Sharp (chart (↑((fun i => i) ⟨0, ⋯⟩)) c *ᵥ y)
  --> ⊢ (coneOf ↑((fun i => i) ⟨0, ⋯⟩) ↑v).has y
  · exact fun c x hx => lorentz_dual (frame_unit c) ((one_mul _).ge.trans hx) (h c ((fact% right) c c.2 v v.2))
  --> v : St ↑((fun i => i) ⟨1, ⋯⟩)
  --> h : ∀ (c : ℕ), pinch (↑((fun i => i) ⟨1, ⋯⟩)) (↑v) c = 1 → Sharp (chart (↑((fun i => i) ⟨1, ⋯⟩)) c *ᵥ y)
  --> ⊢ (coneOf ↑((fun i => i) ⟨1, ⋯⟩) ↑v).has y
  · have := h _ ((fact% left) v v.2)
    --> this : Sharp (chart (↑((fun i => i) ⟨1, ⋯⟩)) (context ↑v) *ᵥ y)
    rw [chart, mulVec_transpose] at this
    --> this : Sharp (y ᵥ* mat K (Frame (context ↑v)))
    exact le_trans (mul_le_mul_of_nonneg_right (by norm_num) (semi_nonneg ..)) this

theorem cv_inside (v : St s) : Inside (coneOf s v) (cmargin (node s v)) (cv s v) :=
  ⟨((fact% margin) s s.2 v v.2).1, fun e he => has_of_sharp v fun _ h => (pinch_spec h).1 e he⟩

def go (e : St s × Fin 14) : St s := ⟨goto s e.1 e.2, ((fact% goto) s s.2 _ e.1.2 _ e.2.2).1⟩

theorem sum_go {E : Type} [AddCommMonoid E] (f : ℕ → ℕ → E) (v : St s) :
    ∑ e with go e = v, f e.1 e.2 = ∑ m ∈ range (fan s v), f (src s v m) (last s v) := by
  have a := (fact% goto) s s.2
  --> a : ∀ u < states ↑s, ∀ a < 14, goto (↑s) u a < states ↑s ∧ last (↑s) (goto (↑s) u a) = a ∧ slot (↑s) u a < fan (↑s) (goto (↑s) u a) ∧ src (↑s) (goto (↑s) u a) (slot (↑s) u a) = u
  have b := (fact% src) s s.2 v v.2
  --> b : ∀ m < fan ↑s ↑v, src (↑s) (↑v) m < states ↑s ∧ goto (↑s) (src (↑s) (↑v) m) (last ↑s ↑v) = ↑v ∧ slot (↑s) (src (↑s) (↑v) m) (last ↑s ↑v) = m
  refine sum_bij' (fun e _ => slot s e.1 e.2)
    (fun m h => (⟨_, (b m (mem_range.1 h)).1⟩, ⟨last s v, by unfold last; omega⟩)) ?_ ?_ ?_ ?_ ?_ <;>
  simp only [mem_filter, mem_range, Prod.ext_iff, Fin.ext_iff, go] <;> grind

theorem mass_pos (u : St s) : 0 < mass s u := ((fact% mass) s s.2 u u.2).1

variable (s) in
theorem exists_weights : ∃ P : ℕ → ℝ, ∑ u : St s, P u = 1 ∧ ∀ u : St s,
    (mass s u ≤ P u ∧ P u ≤ (1 + 1e-18) * mass s u) ∧ ∑ e with go e = u, P e.1 * pa e.2 = P u := by
  have : NeZero (states s) := .of_pos ((fact% states) s s.2)
  choose h0 h1 h2 h3 h4 h5 using fun u : St s => (fact% mass) s s.2 u u.2
  --> h0 : ∀ (u : St ↑s), 0 < mass ↑s ↑u;  h1 : ∀ (u : St ↑s), 0 < station (↑s) 0 ↑u
  --> h2 : ∀ (u : St ↑s), station (↑s) 0 ↑u ≤ station (↑s) 1 ↑u
  --> h3 : ∀ (u : St ↑s), mass ↑s ↑u * total (↑s) 1 ≤ station (↑s) 0 ↑u
  --> h4 : ∀ (u : St ↑s), station (↑s) 1 ↑u ≤ (1 + 1e-18) * mass ↑s ↑u * total (↑s) 0
  --> h5 : ∀ (u : St ↑s), ↑u = 0 ∨ station (↑s) 0 ↑u ≤ inflow (↑s) 0 ↑u ∧ inflow (↑s) 1 ↑u ≤ station (↑s) 1 ↑u
  have e (b) := sum_go (s := s) fun u a => station s b u * odds a
  --> e : ∀ (b : ℕ) (v : St ↑s), ∑ e with go e = v, station (↑s) b ↑e.1 * odds ↑e.2 = ∑ m ∈ range (fan ↑s ↑v), station (↑s) b (src (↑s) (↑v) m) * odds (last ↑s ↑v)
  replace h5 (u) (h : u ≠ 0) := (h5 u).resolve_left (by simpa)
  --> h5 : ∀ (u : St ↑s), u ≠ 0 → station (↑s) 0 ↑u ≤ inflow (↑s) 0 ↑u ∧ inflow (↑s) 1 ↑u ≤ station (↑s) 1 ↑u
  obtain ⟨P, ⟨lo, hi⟩, h⟩ := exists_stationary pa_mem go 0 h2 (fun u h => (h5 u h).1.trans (e 0 u).ge)
    fun u h => (e 1 u).trans_le (h5 u h).2
  --> P : St ↑s → ℝ;  h : ∀ (u : St ↑s), ∑ e with go e = u, P e.1 * pa e.2 = P u
  --> lo : (fun i => station (↑s) 0 ↑i) ≤ P;  hi : P ≤ fun i => station (↑s) 1 ↑i
  have t0 : total s 0 ≤ ∑ u, P u := (sum_range _).trans_le (sum_le_sum fun u _ => lo u)
  have t1 : ∑ u, P u ≤ total s 1 := (sum_le_sum fun u _ => hi u).trans (sum_range _).ge
  have pos := sum_pos (fun u _ => (h1 u).trans_le (lo u)) univ_nonempty
  --> pos : 0 < ∑ i, P i
  refine ⟨fun u => P (.ofNat _ u) / ∑ u, P u, by simp [← sum_div, pos.ne'], fun u => ?_⟩
  --> u : St ↑s
  --> ⊢ (mass ↑s ↑u ≤ (fun u => P (Fin.ofNat (states ↑s) u) / ∑ u, P u) ↑u ∧ (fun u => P (Fin.ofNat (states ↑s) u) / ∑ u, P u) ↑u ≤ (1 + 1e-18) * mass ↑s ↑u) ∧ ∑ e with go e = u, (fun u => P (Fin.ofNat (states ↑s) u) / ∑ u, P u) ↑e.1 * pa e.2 = (fun u => P (Fin.ofNat (states ↑s) u) / ∑ u, P u) ↑u
  simp only [Fin.ofNat_val_eq_self, div_mul_eq_mul_div, ← sum_div, h, le_div_iff₀ pos, div_le_iff₀ pos, and_true]
  --> ⊢ mass ↑s ↑u * ∑ u, P u ≤ P u ∧ P u ≤ (1 + 1e-18) * mass ↑s ↑u * ∑ u, P u
  have := h0 u
  --> this : 0 < mass ↑s ↑u
  exact ⟨by grw [t1, h3]; exact lo u, by grw [← t0, ← h4]; /-> ⊢ P u ≤ station (↑s) 1 ↑u -/ exact hi u⟩

theorem centroid_spec {P : ℕ → ℝ} (hP : ∀ u : St s, mass s u ≤ P u ∧ P u ≤ (1 + 1e-18) * mass s u) (v : St s) :
    Within (coneOf s v) (offset s v)
      (∑ e with go e = v, (P e.1 * odds e.2) • zoom s e.1 e.2 • act s e.2 *ᵥ cv s e.1 - P v • cv s v) (cv s v) := by
  have b (m) (h : m ∈ range _) := (fact% src) s s.2 v v.2 m (mem_range.1 h)
  --> b : ∀ m ∈ range (fan ↑s ↑v), src (↑s) (↑v) m < states ↑s ∧ goto (↑s) (src (↑s) (↑v) m) (last ↑s ↑v) = ↑v ∧ slot (↑s) (src (↑s) (↑v) m) (last ↑s ↑v) = m
  have p (u) (h : u < states s) (x : Vec K) : nrm ((P u / mass s u - 1) • x) ≤ 1e-18 * nrm x := by
    lift u to St s using h
    --> u : Fin (states ↑s)  ⊢ nrm ((P ↑u / mass ↑s ↑u - 1) • x) ≤ 1e-18 * nrm x
    have := mass_pos u
    --> this : 0 < mass ↑s ↑u
    grw [semi_smul, abs_of_nonneg (sub_nonneg.2 ((one_le_div this).2 (hP u).1)), (div_le_iff₀ this).2 (hP u).2, add_sub_cancel_left]
  have h1 : nrm (∑ m ∈ range (fan s v), share s v m • cv s (src s v m) - vec K PRE (node s v)) ≤ √(∑ j ∈ range (32 * K),
      (∑ m ∈ range (fan s v), share s v m * ent CORE (node s (src s v m)) j - ent PRE (node s v) j) ^ 2) := by
    rw [nrm_eq, sum_range (n := 32 * K)]
    --> ⊢ √(∑ i, … i ^ 2) ≤ √(∑ i, (∑ m ∈ range (fan ↑s ↑v), share (↑s) (↑v) m * ent CORE (node (↑s) (src (↑s) (↑v) m)) ↑i - ent PRE (node ↑s ↑v) ↑i) ^ 2)
    simp [cv, vec]
  have h2 := sum_le_sum fun m h => p _ (b m h).1 (share s v m • cv s (src s v m))
  --> h2 : ∑ i ∈ range (fan ↑s ↑v), nrm ((P (src (↑s) (↑v) i) / mass (↑s) (src (↑s) (↑v) i) - 1) • share (↑s) (↑v) i • cv (↑s) (src (↑s) (↑v) i)) ≤ ∑ i ∈ range (fan ↑s ↑v), 1e-18 * nrm (share (↑s) (↑v) i • cv (↑s) (src (↑s) (↑v) i))
  replace h2 := (semi_sum ..).trans h2
  --> h2 : nrm (∑ i ∈ range (fan ↑s ↑v), … • …) ≤ …
  simp only [← mul_sum, semi_smul, ← csize_eq] at h2
  --> h2 : … ≤ 1e-18 * ∑ i ∈ range (fan ↑s ↑v), |share (↑s) (↑v) i| * csize (node (↑s) (src (↑s) (↑v) i))
  have h3 := semi_add (semi_sub ((merr_spec (last s v) s).mulVec (semi_add h1 h2 rfl))
    ((merr_spec (last s v) s).miss PRE (node s v) CORE (node s v) (size_spec ..)) rfl) ((map_neg_eq_map nrm _).trans_le (p v v.2 (cv s v))) rfl
  have h4 := semi_mul (mass s v) h3
  rw [abs_of_pos (mass_pos v), ← csize_eq] at h4
  refine (cv_inside v).within' (by norm_num) (le_of_eq_of_le (congrArg nrm ?_) h4)
  --> ⊢ … - P ↑v • cv ↑s ↑v = mass ↑s ↑v • (act (↑s) (last ↑s ↑v) *ᵥ (∑ m ∈ range (fan ↑s ↑v), share (↑s) (↑v) m • cv (↑s) (src (↑s) (↑v) m) - vec K PRE (node ↑s ↑v) + ∑ i ∈ range (fan ↑s ↑v), (P (src (↑s) (↑v) i) / mass (↑s) (src (↑s) (↑v) i) - 1) • share (↑s) (↑v) i • cv (↑s) (src (↑s) (↑v) i)) - (vec K CORE (node ↑s ↑v) - act (↑s) (last ↑s ↑v) *ᵥ vec K PRE (node ↑s ↑v)) + -((P ↑v / mass ↑s ↑v - 1) • cv ↑s ↑v))
  rw [sum_go fun u a => (P u * odds a) • zoom s u a • act s a *ᵥ cv s u]
  --> ⊢ ∑ m ∈ range (fan ↑s ↑v), (P (src (↑s) (↑v) m) * odds (last ↑s ↑v)) • zoom (↑s) (src (↑s) (↑v) m) (last ↑s ↑v) • act (↑s) (last ↑s ↑v) *ᵥ cv (↑s) (src (↑s) (↑v) m) - P ↑v • cv ↑s ↑v = …
  trans mass s v • act s (last s v) *ᵥ ∑ m ∈ range (fan s v),
    (P (src s v m) / mass s (src s v m)) • share s v m • cv s (src s v m) - P v • cv s v
  --> ⊢ … = mass ↑s ↑v • act (↑s) (last ↑s ↑v) *ᵥ ∑ m ∈ range (fan ↑s ↑v), (P (src (↑s) (↑v) m) / mass (↑s) (src (↑s) (↑v) m)) • … - P ↑v • cv ↑s ↑v
  · simp only [mulVec_sum, smul_sum, mulVec_smul, smul_smul, sub_left_inj, zoom]
    refine sum_congr rfl fun m h => congr($(?_) • _)
    --> m : ℕ;  h : m ∈ range (fan ↑s ↑v)
    --> ⊢ P (src (↑s) (↑v) m) * odds (last ↑s ↑v) * (share (↑s) (goto (↑s) (src (↑s) (↑v) m) (last ↑s ↑v)) (slot (↑s) (src (↑s) (↑v) m) (last ↑s ↑v)) * mass (↑s) (goto (↑s) (src (↑s) (↑v) m) (last ↑s ↑v)) / (mass (↑s) (src (↑s) (↑v) m) * odds (last ↑s ↑v))) = mass ↑s ↑v * (P (src (↑s) (↑v) m) / mass (↑s) (src (↑s) (↑v) m) * share (↑s) (↑v) m)
    have := mass_pos ⟨_, (b m h).1⟩
    --> this : 0 < mass ↑s ↑⟨src (↑s) (↑v) m, ⋯⟩
    have : 0 < odds (last s v) := by unfold odds; /-> ⊢ 0 < 0.96 ^ last ↑s ↑v * if last ↑s ↑v = 13 then 1 else 4e-2 -/ positivity
    rw [(b m h).2.1, (b m h).2.2]
    --> ⊢ … * (share (↑s) (↑v) m * mass ↑s ↑v / …) = …
    field_simp
  --> ⊢ mass ↑s ↑v • act (↑s) (last ↑s ↑v) *ᵥ ∑ m ∈ range (fan ↑s ↑v), (P (src (↑s) (↑v) m) / mass (↑s) (src (↑s) (↑v) m)) • … - P ↑v • cv ↑s ↑v = mass ↑s ↑v • (act (↑s) (last ↑s ↑v) *ᵥ (∑ m ∈ range (fan ↑s ↑v), share (↑s) (↑v) m • cv (↑s) (src (↑s) (↑v) m) - vec K PRE (node ↑s ↑v) + …) - … + …)
  · have := mass_pos v
    --> this : 0 < mass ↑s ↑v
    simp only [sub_smul, one_smul, sum_sub_distrib, mulVec_add, mulVec_sub, cv]
    match_scalars <;> field

variable (s) in
def core : Core pa (fun a => act s a) fun v : St s => coneOf s v :=
  have h := (exists_weights s).choose_spec
  { P u := (exists_weights s).choose u
    off u := offset s u
    v u := cv s u
    go
    z e := zoom s e.1 e.2
    m e := ratio s e.1 e.2
    mem := ⟨fun u => (mass_pos u).le.trans (h.2 u).1.1, h.1⟩
    balance u := (h.2 u).2
    inside u := ⟨_, cv_inside u⟩
    near e := by
      --> ⊢ Near (coneOf ↑s ↑(go e)) (ratio ↑s ↑e.1 ↑e.2) (zoom ↑s ↑e.1 ↑e.2 • act ↑s ↑e.2 *ᵥ cv ↑s ↑e.1) (cv ↑s ↑(go e))
      obtain ⟨-, a, b, c⟩ := (fact% goto) s s.2 _ e.1.2 _ e.2.2
      --> a : last (↑s) (goto ↑s ↑e.1 ↑e.2) = ↑e.2;  b : slot ↑s ↑e.1 ↑e.2 < fan (↑s) (goto ↑s ↑e.1 ↑e.2)
      --> c : src (↑s) (goto ↑s ↑e.1 ↑e.2) (slot ↑s ↑e.1 ↑e.2) = ↑e.1
      have k (i) (h : pinch s _ i = 1) := (pinch_spec h).2 _ b _ _ c a
      --> k : ∀ (i : ℕ), pinch (↑s) (goto ↑s ↑e.1 ↑e.2) i = 1 → Sharp (chart (↑s) i *ᵥ (ratio ↑s ↑e.1 ↑e.2 • cv (↑s) (goto ↑s ↑e.1 ↑e.2) - zoom ↑s ↑e.1 ↑e.2 • act ↑s ↑e.2 *ᵥ cv ↑s ↑e.1)) ∧ Sharp (chart (↑s) i *ᵥ (ratio ↑s ↑e.1 ↑e.2 • zoom ↑s ↑e.1 ↑e.2 • act ↑s ↑e.2 *ᵥ cv ↑s ↑e.1 - cv (↑s) (goto ↑s ↑e.1 ↑e.2)))
      exact ⟨one_lt_ratio .., has_of_sharp _ fun i h => (k i h).1, has_of_sharp _ fun i h => (k i h).2⟩
    cent u := by
      --> ⊢ Within (coneOf ↑s ↑u) (offset ↑s ↑u) (∑ e with go e = u, (⋯.choose ↑e.1 * pa e.2) • (zoom ↑s ↑e.1 ↑e.2 • act ↑s ↑e.2 *ᵥ cv ↑s ↑e.1 - cv ↑s ↑u)) (cv ↑s ↑u)
      simp only [smul_sub, sum_sub_distrib, ← sum_smul, (h.2 u).2]
      --> ⊢ Within (coneOf ↑s ↑u) (offset ↑s ↑u) (∑ x with go x = u, (⋯.choose ↑x.1 * pa x.2) • zoom ↑s ↑x.1 ↑x.2 • act ↑s ↑x.2 *ᵥ cv ↑s ↑x.1 - ⋯.choose ↑u • cv ↑s ↑u) (cv ↑s ↑u)
      exact centroid_spec (fun u => (h.2 u).1) u }

theorem core_mass (u : St s) : mass s u ≤ (core s).P u ∧ (core s).P u ≤ (1 + 1e-18) * mass s u :=
  ((exists_weights s).choose_spec.2 u).1

def lefts : Core pa (fun a => (cones.M a)ᵀ) fun u : St (1 : Fin 2) => cones.cone (ctx u) := core 1
def rights : Core pa cones.M fun _ : St (0 : Fin 2) => cones.dual := core 0

theorem span_pos (s v : ℕ) : 0 < span s v := by
  unfold span
  --> ⊢ 0 < if s = 0 then 1 else reach (context v)
  split
  --> h✝ : s = 0  ⊢ 0 < 1
  exacts [one_pos, ((fact% reach) _ (ctx v).2).1]

theorem linear_le : linear lefts rights (reach ·.1) ≤ offsets 0 * (offsets 1 + spread 1) + spread 0 * offsets 1 := by
  have a (s : Fin 2) : offsets s = ∑ u, (core s).off u * span s u := sum_range _
  have b (s : Fin 2) : ∑ e, (core s).w e * ((core s).m e - 1) ^ 2 * span s ((core s).go e) ≤ spread s := by
    simp only [spread, sum_range, Fintype.sum_prod_type, Core.w]
    --> ⊢ ∑ x, ∑ x_1, (core s).P x * pa x_1 * ((core s).m (x, x_1) - 1) ^ 2 * span ↑s ↑((core s).go (x, x_1)) ≤ ∑ i, ∑ i_1, (1 + 1e-18) * mass ↑s ↑i * odds ↑i_1 * (ratio ↑s ↑i ↑i_1 - 1) ^ 2 * span (↑s) (goto ↑s ↑i ↑i_1)
    refine sum_le_sum fun u _ => sum_le_sum fun a _ => mul_le_mul_of_nonneg_right ?_ (span_pos ..).le
    --> u : St ↑s;  x✝¹ : u ∈ univ;  a : Fin 14;  x✝ : a ∈ univ
    --> ⊢ (core s).P u * pa a * ((core s).m (u, a) - 1) ^ 2 ≤ (1 + 1e-18) * mass ↑s ↑u * odds ↑a * (ratio ↑s ↑u ↑a - 1) ^ 2
    exact mul_le_mul_of_nonneg_right (mul_le_mul_of_nonneg_right (core_mass u).2 (pa_mem.1 a)) (sq_nonneg _)
  have c (s : Fin 2) : 0 ≤ offsets s := a s ▸ sum_nonneg fun u _ => (mul_pos ((core s).cent u).pos (span_pos ..)).le
  have := add_le_add (mul_le_mul_of_nonneg_left (add_le_add (a 1).ge (b 1)) (c 0)) (mul_le_mul_of_nonneg_right (b 0) (c 1))
  --> this : offsets ↑0 * (∑ u, (core 1).off u * span ↑1 ↑u + ∑ e, (core 1).w e * ((core 1).m e - 1) ^ 2 * span ↑1 ↑((core 1).go e)) + (∑ e, (core 0).w e * ((core 0).m e - 1) ^ 2 * span ↑0 ↑((core 0).go e)) * offsets ↑1 ≤ offsets ↑0 * (offsets ↑1 + spread ↑1) + spread ↑0 * offsets ↑1
  refine le_trans ?_ this
  --> ⊢ … ≤ offsets ↑0 * (∑ u, (core 1).off u * span ↑1 ↑u + ∑ e, (core 1).w e * ((core 1).m e - 1) ^ 2 * span ↑1 ↑((core 1).go e)) + (∑ e, (core 0).w e * ((core 0).m e - 1) ^ 2 * span ↑0 ↑((core 0).go e)) * offsets ↑1
  simp only [a, show ∀ v, span (0 : Fin 2) v = 1 from fun _ => rfl, mul_one]
  --> ⊢ … ≤ (∑ x, (core 0).off x) * … + (∑ x, (core 0).w x * ((core 0).m x - 1) ^ 2) * ∑ u, (core 1).off u * span ↑1 ↑u
  rfl

theorem shave_le {f : Vec K → ℝ} {x : ℕ → ℝ} (h : ∀ u : St s, x u ≤ f (cv s u)) :
    ∑ u ∈ range (states s), mass s u * shave (x u) ≤ (core s).mean f := by
  refine (sum_range _).trans_le (sum_le_sum fun u _ => le_trans ?_ (mul_le_mul_of_nonneg_left (h u) ((core s).mem.1 u)))
  --> u : Fin (states ↑s);  x✝ : u ∈ univ  ⊢ mass ↑s ↑u * shave (x ↑u) ≤ (core s).P u * x ↑u
  obtain ⟨a, b⟩ := core_mass u
  --> a : mass ↑s ↑u ≤ (core s).P u;  b : (core s).P u ≤ (1 + 1e-18) * mass ↑s ↑u
  unfold shave
  --> ⊢ mass ↑s ↑u * (x ↑u - 1e-18 * |x ↑u|) ≤ (core s).P u * x ↑u
  nlinarith only [a, b, abs_nonneg (x u), neg_abs_le (x u)]

theorem principal_le : principal ≤ slope lefts rights [] := by
  have : slope lefts rights [] = rights.mean fun r => lefts.mean fun l =>
      ∑ a, pa a * Real.log (l ⬝ᵥ cones.M a *ᵥ r) - Real.log (l ⬝ᵥ r) := by
    simp only [slope, Core.drift, Core.mean, mul_sum, Cones.word_nil, vecMul_one, mul_left_comm (lefts.P _)]
    --> ⊢ ∑ x, ∑ x_1, rights.P x_1 * (lefts.P x * (∑ x_2, pa x_2 * Real.log (lefts.v x ⬝ᵥ cones.M x_2 *ᵥ rights.v x_1) - Real.log (lefts.v x ⬝ᵥ rights.v x_1))) = ∑ x, ∑ i, rights.P x * (lefts.P i * (∑ a, pa a * Real.log (lefts.v i ⬝ᵥ cones.M a *ᵥ rights.v x) - Real.log (lefts.v i ⬝ᵥ rights.v x)))
    exact sum_comm
  rw [this]
  --> ⊢ principal ≤ rights.mean fun r => lefts.mean fun l => ∑ a, pa a * Real.log (l ⬝ᵥ cones.M a *ᵥ r) - Real.log (l ⬝ᵥ r)
  refine shave_le (s := 0) fun u => shave_le (s := 1) fun v => ?_
  --> u : St ↑0;  v : St ↑1
  --> ⊢ pair (↑u) (node 1 ↑v) (if (↑u + 1) * (↑v + 1) < HEAVY then 1 else 0) ≤ ∑ a, pa a * Real.log (cv ↑1 ↑v ⬝ᵥ cones.M a *ᵥ cv ↑0 ↑u) - Real.log (cv ↑1 ↑v ⬝ᵥ cv ↑0 ↑u)
  have hl : (cones.cone (ctx v)).has (cv 1 v) := (cv_inside v).has
  have n0 := ((fact% margin) 0 (by simp) u u.2).2
  --> n0 : 1e-2 ≤ csize (node 0 ↑u)
  have n1 := ((fact% margin) 1 (by simp) v v.2).2
  --> n1 : 1e-2 ≤ csize (node 1 ↑v)
  rw [csize_eq] at n0 n1
  --> n0 : 1e-2 ≤ nrm (cv 0 ↑u);  n1 : 1e-2 ≤ nrm (cv 1 ↑v)
  have := eps_pos
  --> this : 0 < eps
  generalize ite (_ < HEAVY) 1 0 = o
  --> o : ℕ  ⊢ pair (↑u) (node 1 ↑v) o ≤ …
  refine sub_le_sub ((sum_range _).trans_le (sum_le_sum fun a _ => mul_le_mul_of_nonneg_left
    (Real.log_le_log (lt_max_of_lt_right (by unfold least; positivity)) (max_le ?_ ?_)) (pa_mem.1 a))) (Real.log_le_log
      ((mul_pos (cv_inside u).1 (lt_of_lt_of_le (by norm_num) n1)).trans_le (Cones.dual_dot hl (cv_inside u))) ?_)
  --> a : Fin 14;  x✝ : a ∈ univ
  --> ⊢ dot K (o + 2) CORE (node 1 ↑v) KIDS (14 * ↑u + ↑a) - (noise (node 1 ↑v) o 1 + csize (node 1 ↑v) * kerrs ↑u) ≤ cv ↑1 ↑v ⬝ᵥ cones.M a *ᵥ cv ↑0 ↑u
  · have h1 : |_ - cv 1 v ⬝ᵥ _| ≤ noise _ o 1 := dot_spec K (o + 2) CORE (node 1 v) KIDS (14 * u + a)
    --> h1 : |dot K (o + 2) CORE (node 1 ↑v) KIDS (14 * ↑u + ↑a) - cv 1 ↑v ⬝ᵥ vec K KIDS (14 * ↑u + ↑a)| ≤ noise (node 1 ↑v) o 1
    have h2 : |kerr u a| ≤ kerrs u := single_le_sum (f := fun a => |kerr u a|) (by simp) (by simp)
    have h3 := (dot_le (cv 1 v) _).trans (mul_le_mul_of_nonneg_left ((kerr_spec u a).trans (le_of_abs_le h2)) (by positivity))
    --> h3 : cv 1 ↑v ⬝ᵥ (vec K KIDS (14 * ↑u + ↑a) - act 0 ↑a *ᵥ cv 0 ↑u) ≤ nrm (cv 1 ↑v) * kerrs ↑u
    rw [dotProduct_sub, ← csize_eq] at h3
    --> h3 : cv 1 ↑v ⬝ᵥ vec K KIDS (14 * ↑u + ↑a) - cv 1 ↑v ⬝ᵥ act 0 ↑a *ᵥ cv 0 ↑u ≤ csize (node 1 ↑v) * kerrs ↑u
    change _ ≤ cv 1 v ⬝ᵥ act 0 a *ᵥ cv 0 u
    --> ⊢ … ≤ cv 1 ↑v ⬝ᵥ act 0 ↑a *ᵥ cv 0 ↑u
    linarith only [le_of_abs_le h1, h3]
  --> a : Fin 14;  x✝ : a ∈ univ  ⊢ least ≤ cv ↑1 ↑v ⬝ᵥ cones.M a *ᵥ cv ↑0 ↑u
  · exact le_trans (show eps * 0.01 * 0.01 ≤ eps * _ * _ by gcongr) (Cones.le_dot (r := cv 0 u) hl (cv_inside u).has a)
  --> ⊢ cv ↑1 ↑v ⬝ᵥ cv ↑0 ↑u ≤ dot K (o + 2) CORE (node 1 ↑v) CORE (node 0 ↑u) + noise (node 1 ↑v) o 0
  · exact sub_le_iff_le_add'.1 (abs_sub_le_iff.1 (dot_spec K (o + 2) CORE (node 1 v) CORE (node 0 u))).2

end RD

end
end

section -- Lo.Walk


/-! Two left vectors are carried along a word in whole numbers, which bounds the remainder there. -/
noncomputable section
set_option maxHeartbeats 200000
namespace RD
open Finset Numerics Matrix Real

variable (st : ℕ → ℕ) (bg : ℕ → ℕ → ℕ)

local notation "T" => walk.tab st bg

def earlier (i x : ℕ) : ℕ := if x < i then T x else 0

def fold (m : ℕ) (f : ℕ → ℕ → ℕ) : ℕ := f 0 0 + (f 1 0 + f 0 1 + f 1 1 / m) / m

theorem tab_eq (i : ℕ) : ∃ f g h, T i =
    if 2176 ≤ i % 3264 then if i % 17 < 16 then clean f else ∑ c ∈ range 16, own (earlier st bg i (i - 16 + c))
    else if i % 3264 < 32 * K then if st (i / 3264) = 14 then g else fold 134217728 fun p q =>
      winos (earlier st bg i) (192 * (i / 3264 - 1) + 128 + 32 * p) (addr (Walk (st (i / 3264))) (i % 3264) q) K else h := by
  dsimp only [fold]
  simp only [winos_eq]
  dsimp only [fuse, earlier]
  exact ⟨_, _, _, walk.tab.eq_def ..⟩

theorem packed_tab {p i : ℕ} (h : 128 ≤ p % 192) (hi : 17 * p + 16 < i) : Packed (earlier st bg i) p := by
  choose f g k e using tab_eq st bg
  --> f g k : ℕ → ℕ
  --> e : ∀ (i : ℕ), T i = if 2176 ≤ i % 3264 then if i % 17 < 16 then clean (f i) else ∑ c ∈ range 16, own (earlier st bg i (i - 16 + c)) else if i % 3264 < 32 * K then if st (i / 3264) = 14 then g i else fold 134217728 fun p q => winos (earlier st bg i) (192 * (i / 3264 - 1) + 128 + 32 * p) (addr (Walk (st (i / 3264))) (i % 3264) q) K else k i
  have this (j) (hj : j < 16) {i} (hi : 17 * p + 16 ≤ i) : earlier st bg i (17 * p + j) = clean (f (17 * p + j)) := by
    rw [earlier, if_pos (by omega), e, if_pos (by omega), if_pos (by omega)]
  refine ⟨_, fun j hj => this j hj hi.le, ?_⟩
  --> ⊢ earlier st bg i (17 * p + 16) = ∑ j ∈ range 16, own (f (17 * p + j))
  rw [earlier, if_pos hi, e, if_pos (by omega), if_neg (by omega), Nat.add_sub_cancel]
  --> ⊢ ∑ c ∈ range 16, own (earlier st bg (17 * p + 16) (17 * p + c)) = ∑ j ∈ range 16, own (f (17 * p + j))
  exact sum_congr rfl fun j hj => by simp only [this j (mem_range.1 hj) le_rfl, own_clean]

theorem MID_eq : (MID : ℝ) = K * 144115190223339528 := by
  rw [show MID = K * 144115190223339528 by kernel_rfl, Nat.cast_mul, Nat.cast_ofNat]

theorem fold_spec {m : ℕ} {f : ℕ → ℕ → ℕ} (S : ℕ → ℕ → ℝ) (hm : (m : ℝ) = 134217728)
    (hf : ∀ p ≤ 1, ∀ q, f p q = K * 144115188075855872 + S p q) :
    |fold m f - K * 144115190223339528 - (S 0 0 + (S 1 0 + S 0 1 + S 1 1 / 134217728) / 134217728)| ≤ 1 := by
  have this (x : ℕ) : (x / m : ℕ) ≤ (x / m : ℝ) ∧ (x + 1 : ℝ) ≤ m * ((x / m : ℕ) + 1) :=
    ⟨Nat.cast_div_le, mod_cast Nat.lt_mul_div_succ x (Nat.cast_pos.1 (hm ▸ Nat.ofNat_pos))⟩
  have := And.intro (this (f 1 1)) (this (f 1 0 + f 0 1 + f 1 1 / m))
  --> this : (↑(f 1 1 / m) ≤ ↑(f 1 1) / ↑m ∧ ↑(f 1 1) + 1 ≤ ↑m * (↑(f 1 1 / m) + 1)) ∧ ↑((f 1 0 + f 0 1 + f 1 1 / m) / m) ≤ ↑(f 1 0 + f 0 1 + f 1 1 / m) / ↑m ∧ ↑(f 1 0 + f 0 1 + f 1 1 / m) + 1 ≤ ↑m * (↑((f 1 0 + f 0 1 + f 1 1 / m) / m) + 1)
  simp only [fold, abs_le, Nat.cast_add, hf 0 zero_le_one, hf 1 le_rfl, hm] at this ⊢
  --> this : (↑(f 1 1 / m) ≤ (↑K * 144115188075855872 + S 1 1) / 134217728 ∧ ↑K * 144115188075855872 + S 1 1 + 1 ≤ 134217728 * (↑(f 1 1 / m) + 1)) ∧ ↑((f 1 0 + f 0 1 + f 1 1 / m) / m) ≤ (↑K * 144115188075855872 + S 1 0 + (↑K * 144115188075855872 + S 0 1) + ↑(f 1 1 / m)) / 134217728 ∧ ↑K * 144115188075855872 + S 1 0 + (↑K * 144115188075855872 + S 0 1) + ↑(f 1 1 / m) + 1 ≤ 134217728 * …
  --> ⊢ -1 ≤ ↑K * 144115188075855872 + S 0 0 + ↑((f 1 0 + f 0 1 + f 1 1 / m) / m) - ↑K * 144115190223339528 - … ∧ ↑K * 144115188075855872 + S 0 0 + ↑((f 1 0 + f 0 1 + f 1 1 / m) / m) - ↑K * 144115190223339528 - (S 0 0 + (S 1 0 + S 0 1 + S 1 1 / 134217728) / 134217728) ≤ 1
  constructor <;> linarith only [this]

set_option allowUnsafeReducibility true in
attribute [irreducible] MID fold

def amp (t : ℕ) : ℕ := gain (T (3264 * t + 2175))

def val (t j : ℕ) : ℕ :=
  halve (T (17 * (192 * t + 128 + j / 32) + j % 32 / 2)) j * 134217728 + halve (T (17 * (192 * t + 160 + j / 32) + j % 32 / 2)) j

def state (t : ℕ) : Vec K := fun j => val st bg t j - 9007199321849856
def big (t : ℕ) : ℝ := √(∑ j ∈ range (32 * K), (apart (val st bg t j) 9007199321849856 / 134217728) ^ 2 : ℕ)
def factor (t : ℕ) : ℝ := half (expo (Walk (st (t + 1)))) * 2147483648 / amp st bg (t + 1)

def fine (t : ℕ) : ℕ :=
  letI g := amp st bg (t + 1)
  if 0 < g ∧ 0 < big st bg t ∧
    wslack * (verr (st (t + 1)) + √(32 * K : ℕ) * (1 + 16 / g) * half (expo (Walk (st (t + 1)))) / big st bg t) ≤ (wslack - 1) * eps ∧
    ∀ j < 32 * K, apart ((T (3264 * (t + 1) + j) - MID) * g + 144115189149597696)
      ((MID - T (3264 * (t + 1) + j)) * g + 16 * val st bg (t + 1) j) ≤ 16 then 1 else 0

def sound (t m : ℕ) : ℕ := if (∀ j < 32 * K, val st bg t j = bg t j) ∧ ∀ c < m, fine st bg (t + c) = 1 then 1 else 0
def factors (t m : ℕ) : ℝ := (∏ c ∈ range m, factor st bg (t + c)) * half (expo CORE + 27)

def meet (t m A i : ℕ) : ℝ := factors st bg t m * ∑ j ∈ range (32 * K), (val st bg (t + m) j - 9007199321849856) * ent A i j

def outcome (n u a w b : ℕ) : ℝ :=
  letI r := node 0 (goto 0 w b)
  letI base := log (meet st bg (n + 2) n CORE r)
  if sound st bg 0 (n + 1) = 1 ∧ sound st bg (n + 2) n = 1 then
    damage (log (zoom 1 u a * meet st bg 0 (n + 1) CORE r) - base) (log (zoom 0 w b * meet st bg (n + 2) n KIDS (14 * w + b)) - base)
      (log (zoom 1 u a * (zoom 0 w b * meet st bg 0 (n + 1) KIDS (14 * w + b))) - base) (wslack ^ (n + 2) - 1) (ratio 0 w b)
  else square 1 u a * square 0 w b

def route (d : Chance.Draw) (n u a t : ℕ) : ℕ :=
  if t = 0 ∨ t = n + 2 then 14 else if t = 1 then a else spell (context (goto 1 u a)) d (if t < n + 2 then t - 2 else t - (n + 3))

def origin (u j : ℕ) : ℕ := cell (addr CORE (node 1 u) 0) j * 134217728 + cell (addr CORE (node 1 u) 1) j

theorem walk_eq (d : Chance.Draw) (n u a w b : ℕ) :
    walk d n u a w b = outcome (route d n u a) (fun t => origin (if t = 0 then u else goto 1 u a)) n u a w b := by
  kernel_rfl

theorem big_le (t : ℕ) : 134217728 * big st bg t ≤ nrm (state st bg t) := by
  refine le_of_sq_le_sq ?_ (by positivity)
  --> ⊢ (134217728 * big st bg t) ^ 2 ≤ nrm (state st bg t) ^ 2
  rw [mul_pow, big, sq_sqrt (Nat.cast_nonneg _), nrm_sq, Nat.cast_sum, sum_range, mul_sum]
  --> ⊢ ∑ i, 134217728 ^ 2 * ↑((apart (val st bg t ↑i) 9007199321849856 / 134217728) ^ 2) ≤ ∑ i, state st bg t i ^ 2
  refine sum_le_sum fun j _ => ?_
  --> j : Fin (32 * K);  x✝ : j ∈ univ
  --> ⊢ 134217728 ^ 2 * ↑((apart (val st bg t ↑j) 9007199321849856 / 134217728) ^ 2) ≤ state st bg t j ^ 2
  grw [Nat.cast_pow, Nat.cast_div_le, cast_apart, div_pow, sq_abs, state]
  --> ⊢ 134217728 ^ 2 * ((↑(val st bg t ↑j) - ↑9007199321849856) ^ 2 / ↑134217728 ^ 2) ≤ (↑(val st bg t ↑j) - 9007199321849856) ^ 2
  push_cast
  --> ⊢ 134217728 ^ 2 * (… / 134217728 ^ 2) ≤ (↑(val st bg t ↑j) - 9007199321849856) ^ 2
  linarith

variable [Fact Facts] {st bg}

omit [Fact Facts] in
theorem vec_two {A : ℕ} (h : limbs A = 2 ∧ wide A = K) (i : ℕ) (j : Fin _) :
    vec K A i j = half (expo A + 27) * (dig mem (addr A i 0) j * 134217728 + dig mem (addr A i 1) j) := by
  rw [vec, ent_eq, h.1, h.2, if_pos j.2]
  --> ⊢ ∑ p ∈ range 2, half (expo A + 27 * p) * dig mem (addr A i p) ↑j = …
  simp only [sum_range_succ, sum_range_zero, half]
  --> ⊢ 0 + 1 / 2 ^ (expo A + 27 * 0) * dig mem (addr A i 0) ↑j + 1 / 2 ^ (expo A + 27 * 1) * dig mem (addr A i 1) ↑j = 1 / 2 ^ (expo A + 27) * …
  ring

theorem tab_spec {t : ℕ} (h : st (t + 1) < 14) (j : Fin (32 * K)) : ∃ x : ℝ, |T (3264 * (t + 1) + j) - MID - x| ≤ 1 ∧
    (mat K (Walk (st (t + 1))) *ᵥ state st bg t) j = half (expo (Walk (st (t + 1)))) * 134217728 * x := by
  have hK : K ≤ 32 := (fact% par).2.2.2.2.2.2.2.1
  obtain ⟨f, g, k, e⟩ := tab_eq st bg (3264 * (t + 1) + j)
  --> f g k : ℕ
  rw [show (3264 * (t + 1) + j) / 3264 = t + 1 by omega, show (3264 * (t + 1) + j) % 3264 = j by omega,
    if_neg (by omega), if_pos j.2, if_neg h.ne, Nat.add_sub_cancel] at e
  --> e : T (3264 * (t + 1) + ↑j) = fold 134217728 fun p q => winos (earlier st bg (3264 * (t + 1) + ↑j)) (192 * t + 128 + 32 * p) (addr (Walk (st (t + 1))) (↑j) q) K
  have hA := vec_two ((fact% walk) _ h) j
  --> hA : ∀ (j_1 : Fin (32 * K)), vec K (Walk (st (t + 1))) (↑j) j_1 = half (expo (Walk (st (t + 1))) + 27) * (dig mem (addr (Walk (st (t + 1))) (↑j) 0) ↑j_1 * 134217728 + dig mem (addr (Walk (st (t + 1))) (↑j) 1) ↑j_1)
  generalize Walk (st (t + 1)) = A at *
  --> A : ℕ
  --> e : T (3264 * (t + 1) + ↑j) = fold 134217728 fun p q => winos … (192 * t + 128 + 32 * p) (addr A (↑j) q) K
  --> hA : ∀ (j_1 : Fin (32 * K)), vec K A (↑j) j_1 = half (expo A + 27) * (dig mem (addr A (↑j) 0) ↑j_1 * 134217728 + dig mem (addr A (↑j) 1) ↑j_1)
  --> ⊢ ∃ x, … ∧ (mat K A *ᵥ state st bg t) j = half (expo A) * 134217728 * x
  let S (p q) := ∑ c : Fin (32 * K), dig T (192 * t + 128 + 32 * p) c * dig mem (addr A j q) c
  refine ⟨S 0 0 + (S 1 0 + S 0 1 + S 1 1 / 134217728) / 134217728, ?_, ?_⟩
  --> ⊢ |↑(T (3264 * (t + 1) + ↑j)) - ↑MID - (S 0 0 + (S 1 0 + S 0 1 + S 1 1 / 134217728) / 134217728)| ≤ 1
  · rw [e, MID_eq]
    --> ⊢ |↑(fold 134217728 fun p q => winos (earlier st bg (3264 * (t + 1) + ↑j)) (192 * t + 128 + 32 * p) (addr A (↑j) q) K) - ↑K * 144115190223339528 - …| ≤ 1
    refine fold_spec S Nat.cast_ofNat fun p hp q => ?_
    --> p : ℕ;  hp : p ≤ 1;  q : ℕ
    --> ⊢ ↑(winos … (192 * t + 128 + 32 * p) (addr A (↑j) q) K) = ↑K * 144115188075855872 + S p q
    rw [winos_spec fun c hc => packed_tab st bg (by omega) (by omega), sum_range, add_right_inj]
    --> ⊢ ∑ i, dig … (192 * t + 128 + 32 * p) ↑i * dig mem (addr A (↑j) q) ↑i = S p q
    refine sum_congr rfl fun c _ => congrArg (· * _) ?_
    --> c : Fin (32 * K);  x✝ : c ∈ univ
    --> ⊢ dig (earlier st bg (3264 * (t + 1) + ↑j)) (192 * t + 128 + 32 * p) ↑c = dig T (192 * t + 128 + 32 * p) ↑c
    rw [dig, dig, earlier, if_pos (by omega)]
  --> ⊢ (mat K A *ᵥ state st bg t) j = half (expo A) * 134217728 * (S 0 0 + (S 1 0 + S 0 1 + S 1 1 / 134217728) / 134217728)
  · simp only [S, sum_div, ← sum_add_distrib, mul_sum, mulVec, dotProduct, mat, of_apply, hA]
    refine sum_congr rfl fun c _ => ?_
    --> c : Fin (32 * K);  x✝ : c ∈ univ  ⊢ (long)
    simp only [dig.eq_1 T, state, val, half, mul_zero, mul_one, add_zero, show 192 * t + 128 + 32 = 192 * t + 160 by omega]
    push_cast
    ring

theorem one_lt_wslack : 1 < wslack := (fact% par).2.2.2.2.2.1

theorem fine_spec {t : ℕ} {a : Fin 14} {c : Fin NC} (h : fine st bg t = 1) (ha : st (t + 1) = a)
    (hc : (cones.cone c).has (state st bg t)) : 0 < factor st bg t ∧
      Near (cones.cone (cones.nx c a)) wslack (factor st bg t • state st bg (t + 1)) (state st bg t ᵥ* cones.M a) := by
  obtain ⟨g0, b0, h1, h2⟩ := (Ne.ite_eq_left_iff one_ne_zero).1 h
  --> g0 : 0 < amp st bg (t + 1);  b0 : 0 < big st bg t
  --> h1 : wslack * (verr (st (t + 1)) + √↑(32 * K) * (1 + 16 / ↑(amp st bg (t + 1))) * half (expo (Walk (st (t + 1)))) / big st bg t) ≤ (wslack - 1) * eps
  --> h2 : ∀ j < 32 * K, apart ((T (3264 * (t + 1) + j) - MID) * amp st bg (t + 1) + 144115189149597696) ((MID - T (3264 * (t + 1) + j)) * amp st bg (t + 1) + 16 * val st bg (t + 1) j) ≤ 16
  have h3 := tab_spec (bg := bg) (ha.trans_lt a.2)
  --> h3 : ∀ (j : Fin (32 * K)), ∃ x, |↑(T (3264 * (t + 1) + ↑j)) - ↑MID - x| ≤ 1 ∧ (mat K (Walk (st (t + 1))) *ᵥ state st bg t) j = half (expo (Walk (st (t + 1)))) * 134217728 * x
  have h4 := fro_mulVec ((lerr_spec a).flip (Walk a)) (state st bg t)
  --> h4 : nrm (mat K (Walk ↑a) *ᵥ state st bg t - (act 0 ↑a)ᵀ *ᵥ state st bg t) ≤ (skew K (letter ↑a) (Walk ↑a) + lerr ↑a) * nrm (state st bg t)
  have b1 := big_le st bg t
  --> b1 : 134217728 * big st bg t ≤ nrm (state st bg t)
  have u0 := half_gt (expo (Walk a))
  --> u0 : 0 < half (expo (Walk ↑a))
  have w1 := one_lt_wslack
  --> w1 : 1 < wslack
  rw [factor]
  --> ⊢ 0 < half (expo (Walk (st (t + 1)))) * 2147483648 / ↑(amp st bg (t + 1)) ∧ Near (cones.cone (cones.nx c a)) wslack ((half (expo (Walk (st (t + 1)))) * 2147483648 / ↑(amp st bg (t + 1))) • state st bg (t + 1)) (state st bg t ᵥ* cones.M a)
  rw [ha] at h1 h3 ⊢
  --> h1 : wslack * (verr ↑a + … * half (expo (Walk ↑a)) / big st bg t) ≤ (wslack - 1) * eps
  --> h3 : ∀ (j : Fin (32 * K)), ∃ x, … ∧ (mat K (Walk ↑a) *ᵥ state st bg t) j = half (expo (Walk ↑a)) * 134217728 * x
  --> ⊢ 0 < half (expo (Walk ↑a)) * 2147483648 / ↑(amp st bg (t + 1)) ∧ Near (cones.cone (cones.nx c a)) wslack ((half (expo (Walk ↑a)) * 2147483648 / ↑(amp st bg (t + 1))) • state st bg (t + 1)) (state st bg t ᵥ* cones.M a)
  rw [mulVec_transpose] at h4
  --> h4 : nrm (mat K (Walk ↑a) *ᵥ state st bg t - state st bg t ᵥ* act 0 ↑a) ≤ …
  generalize amp st bg (t + 1) = g, half (expo (Walk a)) = u at *
  --> g : ℕ;  u : ℝ;  g0 : 0 < g
  --> h1 : wslack * (verr ↑a + √↑(32 * K) * (1 + 16 / ↑g) * u / big st bg t) ≤ (wslack - 1) * eps
  --> h2 : ∀ j < 32 * K, apart ((T (3264 * (t + 1) + j) - MID) * g + 144115189149597696) ((MID - T (3264 * (t + 1) + j)) * g + 16 * val st bg (t + 1) j) ≤ 16
  --> h3 : ∀ (j : Fin (32 * K)), ∃ x, … ∧ … = u * 134217728 * x;  u0 : 0 < u
  --> ⊢ 0 < u * 2147483648 / ↑g ∧ Near (cones.cone (cones.nx c a)) wslack ((u * 2147483648 / ↑g) • state st bg (t + 1)) (state st bg t ᵥ* cones.M a)
  refine ⟨by positivity, (Cones.inside hc (fun h => by rw [h, map_zero] at b1; linarith only [b0, b1]) a).near w1 ?_⟩
  --> ⊢ wslack * nrm ((u * 2147483648 / ↑g) • state st bg (t + 1) - state st bg t ᵥ* cones.M a) ≤ (wslack - 1) * (cones.ε * nrm (state st bg t))
  have : nrm ((u * 2147483648 / g) • state st bg (t + 1) - mat K (Walk a) *ᵥ state st bg t) ≤ _ :=
    nrm_le_const (c := (1 + 16 / g) * u * 134217728) fun j => by
      --> j : Fin (32 * K)  ⊢ |(… - mat K (Walk ↑a) *ᵥ state st bg t) j| ≤ (1 + 16 / ↑g) * u * 134217728
      obtain ⟨x, hx, e⟩ := h3 j
      --> x : ℝ;  hx : |↑(T (3264 * (t + 1) + ↑j)) - ↑MID - x| ≤ 1
      --> e : (mat K (Walk ↑a) *ᵥ state st bg t) j = u * 134217728 * x
      have := (Nat.cast_le (α := ℝ)).2 (h2 j j.2)
      --> this : ↑(apart ((T (3264 * (t + 1) + ↑j) - MID) * g + 144115189149597696) ((MID - T (3264 * (t + 1) + ↑j)) * g + 16 * val st bg (t + 1) ↑j)) ≤ ↑16
      generalize T _ = y at hx this
      --> y : ℕ;  hx : |↑y - ↑MID - x| ≤ 1
      --> this : ↑(apart ((y - MID) * g + 144115189149597696) ((MID - y) * g + 16 * val st bg (t + 1) ↑j)) ≤ ↑16
      rw [show (y - MID : ℝ) = (y - MID : ℕ) - (MID - y : ℕ) by rcases le_total y MID with h | h <;> simp [h]] at hx
      --> hx : |↑(y - MID) - ↑(MID - y) - x| ≤ 1
      rw [Pi.sub_apply, e, Pi.smul_apply, state, smul_eq_mul]
      --> ⊢ |u * 2147483648 / ↑g * (↑(val st bg (t + 1) ↑j) - 9007199321849856) - u * 134217728 * x| ≤ (1 + 16 / ↑g) * u * 134217728
      push_cast at this
      --> this : |↑(y - MID) * ↑g + 144115189149597696 - (↑(MID - y) * ↑g + 16 * ↑(val st bg (t + 1) ↑j))| ≤ 16
      have := norm_sub_le_of_le (norm_mul_le_of_le hx (Real.norm_natCast g).le) this
      --> this : ‖(↑(y - MID) - ↑(MID - y) - x) * ↑g - (… - …)‖ ≤ 1 * ↑g + 16
      exact abs_cancel this (g / (u * 134217728)) (le_of_eq (by field)) (hx := by field)
  --> this : nrm ((u * 2147483648 / ↑g) • state st bg (t + 1) - mat K (Walk ↑a) *ᵥ state st bg t) ≤ √↑(Fintype.card (Fin (32 * K))) * ((1 + 16 / ↑g) * u * 134217728)
  change _ * nrm (_ - _ ᵥ* act 0 a) ≤ _ * (eps * _)
  --> ⊢ wslack * nrm (… - state st bg t ᵥ* act 0 ↑a) ≤ (wslack - 1) * (eps * nrm (state st bg t))
  grw [(le_div_iff₀ b0).2 b1, Fintype.card_fin] at this
  --> this : … ≤ √↑(32 * K) * ((1 + 16 / ↑g) * u * (nrm (state st bg t) / big st bg t))
  grw [semi_add this h4 (sub_add_sub_cancel ..).symm, ← mul_assoc _ eps, ← h1, verr]
  --> ⊢ wslack * (√↑(32 * K) * ((1 + 16 / ↑g) * u * (nrm (state st bg t) / big st bg t)) + (skew K (letter ↑a) (Walk ↑a) + lerr ↑a) * nrm (state st bg t)) ≤ wslack * (skew K (letter ↑a) (Walk ↑a) + lerr ↑a + √↑(32 * K) * (1 + 16 / ↑g) * u / big st bg t) * nrm (state st bg t)
  exact le_of_eq (by ring)

theorem sound_spec {t u : ℕ} {w : List (Fin 14)} {c : Fin NC} {m : ℝ} (h : sound st bg t w.length = 1) (hm : 1 < m)
    (hu : bg t = origin u) (hw : ∀ i (_ : i < w.length), st (t + i + 1) = w[i]) (hc : (cones.cone c).has (cv 1 u)) :
    0 < factors st bg t w.length ∧ ∃ c, Near (cones.cone c) (wslack ^ w.length * m)
      (factors st bg t w.length • state st bg (t + w.length)) (cv 1 u ᵥ* cones.word w) := by
  obtain ⟨h0, h1⟩ := (Ne.ite_eq_left_iff one_ne_zero).1 h
  --> h0 : ∀ j < 32 * K, val st bg t j = bg t j;  h1 : ∀ c < w.length, fine st bg (t + c) = 1
  clear h
  induction w using List.reverseRecOn with
  | nil =>
    --> hw : ∀ (i : ℕ) (x : i < [].length), st (t + i + 1) = ↑[][i]
    --> h1 : ∀ c < [].length, fine st bg (t + c) = 1
    --> ⊢ 0 < factors st bg t [].length ∧ ∃ c, Near (cones.cone c) (wslack ^ [].length * m) (factors st bg t [].length • state st bg (t + [].length)) (cv 1 u ᵥ* cones.word [])
    have : half (expo CORE + 27) • state st bg t = cv 1 u := by
      ext j
      --> j : Fin (32 * K)  ⊢ (half (expo CORE + 27) • state st bg t) j = cv 1 u j
      rw [cv, vec_two (fact% par).2.2.2.2.2.2.2.2.2, Pi.smul_apply, state, h0 j j.2, hu, origin, smul_eq_mul]
      --> ⊢ half (expo CORE + 27) * (↑(cell (addr CORE (node 1 u) 0) ↑j * 134217728 + cell (addr CORE (node 1 u) 1) ↑j) - 9007199321849856) = half (expo CORE + 27) * (dig mem (addr CORE (node 1 u) 0) ↑j * 134217728 + dig mem (addr CORE (node 1 u) 1) ↑j)
      push_cast [cell_eq]
      --> ⊢ half (expo CORE + 27) * ((dig mem (addr CORE (node 1 u) 0) ↑j + 67108864) * 134217728 + (dig mem (addr CORE (node 1 u) 1) ↑j + 67108864) - 9007199321849856) = …
      ring
    exact ⟨by simp [factors, half_gt], c, by simpa [factors, this] using Near.refl hm hc⟩
  | append_singleton w a ih =>
    --> a : Fin 14
    --> ih : (∀ (i : ℕ) (x : i < w.length), st (t + i + 1) = ↑w[i]) → (∀ c < w.length, fine st bg (t + c) = 1) → 0 < factors st bg t w.length ∧ ∃ c, Near (cones.cone c) (wslack ^ w.length * m) (factors st bg t w.length • state st bg (t + w.length)) (cv 1 u ᵥ* cones.word w)
    --> hw : ∀ (i : ℕ) (x : i < (w ++ [a]).length), st (t + i + 1) = ↑(w ++ [a])[i]
    --> h1 : ∀ c < (w ++ [a]).length, fine st bg (t + c) = 1
    --> ⊢ 0 < factors st bg t (w ++ [a]).length ∧ ∃ c, Near (cones.cone c) (wslack ^ (w ++ [a]).length * m) (factors st bg t (w ++ [a]).length • state st bg (t + (w ++ [a]).length)) (cv 1 u ᵥ* cones.word (w ++ [a]))
    obtain ⟨p, c, k⟩ := ih (fun i hi => by rw [hw i (by simp [hi.le]), List.getElem_append_left]) fun i hi => h1 i (by simp [hi.le])
    --> hc : (cones.cone c✝).has (cv 1 u);  p : 0 < factors st bg t w.length
    --> k : Near (cones.cone c) (wslack ^ w.length * m) (factors st bg t w.length • state st bg (t + w.length)) (cv 1 u ᵥ* cones.word w)
    obtain ⟨q, j⟩ := fine_spec (a := a) (h1 w.length (by simp)) (by simpa using hw w.length) (Cone.comb 1 k.symm.has 0 k.has _ (hc := p))
    --> q : 0 < factor st bg (t + w.length)
    --> j : Near (cones.cone (cones.nx c a)) wslack (factor st bg (t + w.length) • state st bg (t + w.length + 1)) (state st bg (t + w.length) ᵥ* cones.M a)
    have e : factors st bg t (w.length + 1) = factors st bg t w.length * factor st bg (t + w.length) := by
      rw [factors, prod_range_succ, mul_right_comm, factors]
    rw [List.length_append, List.length_singleton, e]
    --> ⊢ 0 < factors st bg t w.length * factor st bg (t + w.length) ∧ ∃ c, Near (cones.cone c) (wslack ^ (w.length + 1) * m) ((factors st bg t w.length * factor st bg (t + w.length)) • state st bg (t + (w.length + 1))) (cv 1 u ᵥ* cones.word (w ++ [a]))
    replace k := k.map (Cones.step a)
    --> k : Near (cones.cone (cones.nx c a)) (wslack ^ w.length * m) (… ᵥ* cones.M a) (cv 1 u ᵥ* cones.word w ᵥ* cones.M a)
    rw [smul_vecMul] at k
    --> k : Near (cones.cone (cones.nx c a)) (wslack ^ w.length * m) (factors st bg t w.length • state st bg (t + w.length) ᵥ* cones.M a) …
    exact ⟨mul_pos p q, _, by simpa [pow_succ', mul_assoc, smul_smul, add_assoc] using (j.smul p.le).trans k⟩

omit [Fact Facts] in
theorem meet_eq (t m A i : ℕ) : meet st bg t m A i = factors st bg t m • state st bg (t + m) ⬝ᵥ vec K A i := by
  simp only [meet, smul_dotProduct, sum_range]
  --> ⊢ factors st bg t m * ∑ i_1, (↑(val st bg (t + m) ↑i_1) - 9007199321849856) * ent A i ↑i_1 = factors st bg t m • (state st bg (t + m) ⬝ᵥ vec K A i)
  simp only [dotProduct, state, vec, smul_eq_mul]

theorem near_logs {c : Fin NC} {e m n : ℝ} {x x' y y' r : Vec K} (h : Near (cones.cone c) e x' x) (h0 : 0 < x ⬝ᵥ r)
    (hy : Near cones.dual m y r) (hy' : Near cones.dual n y' y) :
    |log (x' ⬝ᵥ r) - log (x ⬝ᵥ r)| ≤ e - 1 ∧ |log (x' ⬝ᵥ y) - log (x ⬝ᵥ y)| ≤ e - 1 ∧
      |log (x' ⬝ᵥ y') - log (x' ⬝ᵥ y)| ≤ n - 1 ∧ |logRatio x x' r y| ≤ (e - 1) * (m - 1) := by
  have k := cones.mixes c []
  --> k : Mixes (cones.cone c) cones.dual (cones.decay c []) (cones.word [])
  rw [← vecMul_one x] at h0
  --> h0 : 0 < x ᵥ* 1 ⬝ᵥ r
  have ⟨_, a, b⟩ := k.pos h0 h hy
  --> left✝ : 0 < x' ᵥ* cones.word [] ⬝ᵥ r;  a : 0 < x ᵥ* cones.word [] ⬝ᵥ y
  --> b : 0 < x' ᵥ* cones.word [] ⬝ᵥ y
  simpa using And.intro (k.left h hy.has h0).2 (And.intro (k.left h hy'.has a).2
    (And.intro (k.right hy' h.symm.has b).2 (k.abs_logRatio_le h0 h hy)))

theorem damage_spec {c c' : Fin NC} {e m : ℝ} {l l' x x' y y' r : Vec K} (hl : Near (cones.cone c) e l' l)
    (hx : Near (cones.cone c') e x' x) (hy : Near cones.dual m y r) (hy' : Near cones.dual yslack y' y) (h0 : 0 < l ⬝ᵥ r)
    (h : 0 < x ⬝ᵥ r ∧ 0 < l ⬝ᵥ y ∧ 0 < x ⬝ᵥ y) : Quartic l x r y ≤
      damage (log (x' ⬝ᵥ r) - log (l' ⬝ᵥ r)) (log (l' ⬝ᵥ y') - log (l' ⬝ᵥ r)) (log (x' ⬝ᵥ y') - log (l' ⬝ᵥ r)) (e - 1) m := by
  have a := near_logs hl h0 hy hy'
  --> a : |log (l' ⬝ᵥ r) - log (l ⬝ᵥ r)| ≤ e - 1 ∧ |log (l' ⬝ᵥ y) - log (l ⬝ᵥ y)| ≤ e - 1 ∧ |log (l' ⬝ᵥ y') - log (l' ⬝ᵥ y)| ≤ yslack - 1 ∧ |logRatio l l' r y| ≤ (e - 1) * (m - 1)
  have b := near_logs hx h.1 hy hy'
  --> b : |log (x' ⬝ᵥ r) - log (x ⬝ᵥ r)| ≤ e - 1 ∧ |log (x' ⬝ᵥ y) - log (x ⬝ᵥ y)| ≤ e - 1 ∧ |log (x' ⬝ᵥ y') - log (x' ⬝ᵥ y)| ≤ yslack - 1 ∧ |logRatio x x' r y| ≤ (e - 1) * (m - 1)
  simp only [abs_le, logRatio] at a b
  refine quartic_le_exp h.1 h.2.1 h.2.2 h0 ?_ ?_ ?_ <;> refine abs_le'.2 ⟨?_, ?_⟩
  --> ⊢ log (x ⬝ᵥ y) + log (l ⬝ᵥ r) - (log (x ⬝ᵥ r) + log (l ⬝ᵥ y)) ≤ |log (x' ⬝ᵥ y') - log (l' ⬝ᵥ r) - (log (x' ⬝ᵥ r) - log (l' ⬝ᵥ r)) - (log (l' ⬝ᵥ y') - log (l' ⬝ᵥ r))| + 2 * (e - 1) * (m - 1) + 2 * (yslack - 1)
  iterate 3
    · grw [← le_abs_self]; linarith only [a, b]
    · grw [← neg_le_abs]; linarith only [a, b]

theorem zoom_pos (e f) : 0 < lefts.z e ∧ 0 < rights.z f := by
  obtain ⟨a, b, -⟩ := (cones.mixes _ []).pos (core_pos lefts rights ..) (lefts.near e) (rights.near f)
  --> a : 0 < (lefts.z e • (cones.M e.2)ᵀ *ᵥ lefts.v e.1) ᵥ* cones.word [] ⬝ᵥ rights.v (rights.go f)
  --> b : 0 < lefts.v (lefts.go e) ᵥ* cones.word [] ⬝ᵥ rights.z f • cones.M f.2 *ᵥ rights.v f.1
  exact ⟨pos_of_mul_pos_left (by simpa [mulVec_transpose] using a) (core_pos lefts rights e.1 (rights.go f) [e.2]).le,
    pos_of_mul_pos_left (by simpa [dotProduct_mulVec] using b) (core_pos lefts rights (lefts.go e) f.1 [f.2]).le⟩

omit [Fact Facts] in
theorem square_pos (s u a : ℕ) : 0 < square s u a := pow_pos (width_pos (one_lt_ratio ..)) 2

theorem walk_spec (e f) {d : Chance.Draw} {w : List (Fin 14)}
    (hw : ∀ i (_ : i < w.length), spell (ctx (lefts.go e)) d i = w[i]) :
    remainder lefts rights e f w ≤ walk d w.length e.1 e.2 f.1 f.2 := by
  rw [walk_eq, outcome]
  replace hw : ∀ i (_ : i < w.length), spell (context (goto 1 e.1 e.2)) d i = w[i] := hw
  --> hw : ∀ (i : ℕ) (x : i < w.length), spell (context (goto 1 ↑e.1 ↑e.2)) d i = ↑w[i]  ⊢ (long)
  split_ifs with h
  --> h : sound (route d w.length ↑e.1 ↑e.2) (fun t => origin (if t = 0 then ↑e.1 else goto 1 ↑e.1 ↑e.2)) 0 (w.length + 1) = 1 ∧ sound (route d w.length ↑e.1 ↑e.2) (fun t => origin (if t = 0 then ↑e.1 else goto 1 ↑e.1 ↑e.2)) (w.length + 2) w.length = 1
  --> ⊢ (long)
  · obtain ⟨-, c, hx⟩ := sound_spec (w := e.2 :: w) (u := e.1) h.1 one_lt_wslack rfl (by grind [route]) (cv_inside e.1).has
    --> c : Fin NC
    --> hx : Near (cones.cone c) (wslack ^ (e.2 :: w).length * wslack) (factors (route d w.length ↑e.1 ↑e.2) (fun t => origin (if t = 0 then ↑e.1 else goto 1 ↑e.1 ↑e.2)) 0 (e.2 :: w).length • state (route d w.length ↑e.1 ↑e.2) (fun t => origin (if t = 0 then ↑e.1 else goto 1 ↑e.1 ↑e.2)) (0 + (e.2 :: w).length)) (cv 1 ↑e.1 ᵥ* cones.word (e.2 :: w))
    --> ⊢ (long)
    obtain ⟨-, c', hl⟩ := sound_spec (u := go e) h.2 (one_lt_pow₀ one_lt_wslack two_ne_zero) rfl (by grind [route]) (cv_inside (go e)).has
    --> c' : Fin NC
    --> hl : Near (cones.cone c') (wslack ^ w.length * wslack ^ 2) (factors (route d w.length ↑e.1 ↑e.2) (fun t => origin (if t = 0 then ↑e.1 else goto 1 ↑e.1 ↑e.2)) (w.length + 2) w.length • state (route d w.length ↑e.1 ↑e.2) (fun t => origin (if t = 0 then ↑e.1 else goto 1 ↑e.1 ↑e.2)) (w.length + 2 + w.length)) (cv 1 ↑(go e) ᵥ* cones.word w)
    --> ⊢ (long)
    rw [← pow_add] at hl
    --> hl : Near (cones.cone c') (wslack ^ (w.length + 2)) … (cv 1 ↑(go e) ᵥ* cones.word w)  ⊢ (long)
    rw [← pow_succ, Cones.word_cons, ← vecMul_vecMul, ← mulVec_transpose (cones.M _)] at hx
    --> hx : Near (cones.cone c) (wslack ^ ((e.2 :: w).length + 1)) … (((cones.M e.2)ᵀ *ᵥ cv 1 ↑e.1) ᵥ* cones.word w)
    --> ⊢ (long)
    replace hx := hx.smul (zoom_pos e f).1.le
    --> hx : Near (cones.cone c) (wslack ^ ((e.2 :: w).length + 1)) (lefts.z e • … • …) (lefts.z e • ((cones.M e.2)ᵀ *ᵥ cv 1 ↑e.1) ᵥ* cones.word w)
    --> ⊢ (long)
    rw [← smul_vecMul] at hx
    --> hx : Near (cones.cone c) (wslack ^ ((e.2 :: w).length + 1)) … ((lefts.z e • (cones.M e.2)ᵀ *ᵥ cv 1 ↑e.1) ᵥ* cones.word w)
    --> ⊢ (long)
    have y1 : 1 < yslack := (fact% par).2.2.2.2.1
    have n := ((fact% margin) 0 (by simp) _ f.1.2).2
    --> n : 1e-2 ≤ csize (node 0 ↑f.1)  ⊢ (long)
    have k := (fact% kids) _ f.1.2 _ f.2.2
    --> k : yslack * kerr ↑f.1 ↑f.2 ≤ (yslack - 1) * (eps * csize (node 0 ↑f.1))  ⊢ (long)
    rw [csize_eq] at n k
    --> n : 1e-2 ≤ nrm (cv 0 ↑f.1);  k : yslack * kerr ↑f.1 ↑f.2 ≤ (yslack - 1) * (eps * nrm (cv 0 ↑f.1))
    --> ⊢ (long)
    grw [← kerr_spec] at k
    --> k : yslack * nrm (vec K KIDS (14 * ↑f.1 + ↑f.2) - act 0 ↑f.2 *ᵥ cv 0 ↑f.1) ≤ …  ⊢ (long)
    have hy := ((Cones.dual_inside (r := cv 0 f.1) (cv_inside f.1).has (fun h => by norm_num [h] at n) f.2).near y1 k).smul (zoom_pos e f).2.le
    --> hy : Near cones.dual yslack (rights.z f • vec K KIDS (14 * ↑f.1 + ↑f.2)) (rights.z f • cones.M f.2 *ᵥ cv 0 ↑f.1)
    --> ⊢ (long)
    refine (damage_spec hl hx (rights.near f) hy (core_pos lefts rights ..)
      ((cones.mixes _ w).pos (core_pos lefts rights ..) (lefts.near e) (rights.near f))).trans ?_
    simp only [meet_eq, dotProduct_smul]
    simp only [smul_dotProduct (lefts.z e), smul_eq_mul, mul_left_comm (rights.z f)]
    rfl
  --> h : ¬(sound (route d w.length ↑e.1 ↑e.2) (fun t => origin (if t = 0 then ↑e.1 else goto 1 ↑e.1 ↑e.2)) 0 (w.length + 1) = 1 ∧ sound (route d w.length ↑e.1 ↑e.2) (fun t => origin (if t = 0 then ↑e.1 else goto 1 ↑e.1 ↑e.2)) (w.length + 2) w.length = 1)
  --> ⊢ remainder lefts rights e f w ≤ square 1 ↑e.1 ↑e.2 * square 0 ↑f.1 ↑f.2
  · have := square_pos 1 e.1 e.2
    --> this : 0 < square 1 ↑e.1 ↑e.2
    have := square_pos 0 f.1 f.2
    --> this : 0 < square 0 ↑f.1 ↑f.2
    refine (remainder_le ..).trans (?_ : 3 / 4 * square 1 e.1 e.2 * square 0 f.1 f.2 * _ ≤ _)
    --> ⊢ 3 / 4 * square 1 ↑e.1 ↑e.2 * square 0 ↑f.1 ↑f.2 * cones.decay (ctx ↑(lefts.go e)) w ≤ …
    grw [cones.decay_le, show (3 / 4 : ℝ) ≤ 1 by norm_num, one_mul, mul_one]

end RD

end
end

section -- Base.Draws


/-! Upper expectations of functions of a draw, which needn't be measurable. -/
noncomputable section
namespace RD
open Finset MeasureTheory Chance

def Mean (f : Draw → ℝ) (c : ℝ) : Prop :=
  0 ≤ c ∧ ∃ F, Measurable F ∧ ∫⁻ d, F d ∂law ≤ .ofReal c ∧ ∀ d, .ofReal (f d) ≤ F d

namespace Mean
open ENNReal
variable {f g : Draw → ℝ} {a b c : ℝ}

theorem const (h : 0 ≤ c) : Mean (fun _ => c) c := ⟨h, _, measurable_const, by simp, fun _ => le_rfl⟩

theorem mono (h : Mean f a) (hg : ∀ d, g d ≤ f d) (hb : a ≤ b) : Mean g b :=
  ⟨h.1.trans hb, h.2.imp fun _ h =>
    ⟨h.1, h.2.1.trans (ofReal_le_ofReal hb), fun d => (ofReal_le_ofReal (hg d)).trans (h.2.2 d)⟩⟩

theorem add : Mean f a → Mean g b → Mean (fun d => f d + g d) (a + b)
  | ⟨f0, F, f1, f2, f3⟩, ⟨g0, G, g1, g2, g3⟩ => ⟨add_nonneg f0 g0, fun d => F d + G d, f1.add g1,
    by rw [lintegral_add_left f1, ofReal_add f0 g0]; gcongr, fun d => ofReal_add_le.trans (add_le_add (f3 d) (g3 d))⟩

theorem mul (hc : 0 ≤ c) : Mean f a → Mean (fun d => c * f d) (c * a)
  | ⟨f0, _, f1, f2, f3⟩ => ⟨mul_nonneg hc f0, _, f1.const_mul (.ofReal c),
    by rw [lintegral_const_mul _ f1, ofReal_mul hc]; gcongr, fun d => by grw [ofReal_mul hc, f3]⟩

protected theorem sum {ι : Type} {s : Finset ι} {f : ι → Draw → ℝ} {c : ι → ℝ} (h : ∀ i ∈ s, Mean (f i) (c i)) :
    Mean (fun d => ∑ i ∈ s, f i d) (∑ i ∈ s, c i) := by
  induction s using Finset.cons_induction with
  --> h : ∀ i ∈ ∅, Mean (f i) (c i)  ⊢ Mean (fun d => ∑ i ∈ ∅, f i d) (∑ i ∈ ∅, c i)
  | empty => exact const le_rfl
  --> i : ι;  h✝ : i ∉ s;  ih : (∀ i ∈ s, Mean (f i) (c i)) → Mean (fun d => ∑ i ∈ s, f i d) (∑ i ∈ s, c i)
  --> h : ∀ i_1 ∈ cons i s h✝, Mean (f i_1) (c i_1)
  --> ⊢ Mean (fun d => ∑ i ∈ cons i s h✝, f i d) (∑ i ∈ cons i s h✝, c i)
  | cons i s _ ih => simpa using (h i (by simp)).add (ih fun j hj => h j (by simp [hj]))

protected theorem prod {s : Finset ℕ} {f : ℕ → Draw → ℝ} {c : ℕ → ℝ} (h0 : ∀ i ∈ s, ∀ d, 0 ≤ f i d)
    (h : ∀ i ∈ s, Mean (f i) (c i)) : Mean (fun d => ∏ i ∈ s, f i (part d i)) (∏ i ∈ s, c i) := by
  have this (i) : ∃ F, Measurable F ∧ (i ∈ s → ∫⁻ d, F d ∂law ≤ .ofReal (c i) ∧ ∀ d, .ofReal (f i d) ≤ F d) := by
    by_cases hi : i ∈ s
    --> hi : i ∈ s
    · simpa [hi] using (h i hi).2
    --> hi : i ∉ s
    · exact ⟨0, measurable_const, by simp [hi]⟩
  choose F f1 f2 using this
  --> F : ℕ → Draw → ℝ≥0∞;  f1 : ∀ (i : ℕ), Measurable (F i)
  --> f2 : ∀ i ∈ s, ∫⁻ (d : Draw), F i d ∂law ≤ ENNReal.ofReal (c i) ∧ ∀ (d : Draw), ENNReal.ofReal (f i d) ≤ F i d
  refine ⟨prod_nonneg fun i hi => (h i hi).1, fun d => ∏ i ∈ s, F i (part d i), by fun_prop, ?_, fun d => ?_⟩
  --> ⊢ ∫⁻ (d : Draw), (fun d => ∏ i ∈ s, F i (part d i)) d ∂law ≤ ENNReal.ofReal (∏ i ∈ s, c i)
  · rw [ofReal_prod_of_nonneg fun i hi => (h i hi).1]
    --> ⊢ ∫⁻ (d : Draw), (fun d => ∏ i ∈ s, F i (part d i)) d ∂law ≤ ∏ i ∈ s, ENNReal.ofReal (c i)
    refine (ProbabilityTheory.lintegral_prod_eq_prod_lintegral_of_indepFun s _ (indep_part.comp F f1)
      fun i => by fun_prop).trans_le (prod_le_prod' fun i hi => ?_)
    --> i : ℕ;  hi : i ∈ s  ⊢ ∫⁻ (ω : Draw), (F i ∘ fun d => part d i) ω ∂law ≤ ENNReal.ofReal (c i)
    exact ((law_part i).lintegral_comp (f1 i)).trans_le (f2 i hi).1
  --> d : Draw
  --> ⊢ ENNReal.ofReal ((fun d => ∏ i ∈ s, f i (part d i)) d) ≤ (fun d => ∏ i ∈ s, F i (part d i)) d
  · rw [ofReal_prod_of_nonneg fun i hi => h0 i hi _]
    --> ⊢ ∏ i ∈ s, ENNReal.ofReal (f i (part d i)) ≤ (fun d => ∏ i ∈ s, F i (part d i)) d
    exact prod_le_prod' fun i hi => (f2 i hi).2 _

theorem between (j : ℕ) (h : a ≤ b) : Mean (fun d => if a ≤ uniform d j ∧ uniform d j ≤ b then 1 else 0) (b - a) := by
  have : Measurable ((Set.Icc a b).indicator (1 : ℝ → ℝ≥0∞)) := measurable_const.indicator measurableSet_Icc
  refine ⟨by linarith, _, this.comp (measurable_uniform j), ((law_uniform j).lintegral_comp this).trans_le ?_, fun d => ?_⟩
  --> ⊢ ∫⁻ (b_1 : ℝ) in Set.Icc 0 1, (Set.Icc a b).indicator 1 b_1 ≤ ENNReal.ofReal (b - a)
  · grw [setLIntegral_le_lintegral]
    --> ⊢ ∫⁻ (x : ℝ), (Set.Icc a b).indicator 1 x ≤ ENNReal.ofReal (b - a)
    simp
  --> d : Draw  ⊢ ENNReal.ofReal (… d) ≤ ((Set.Icc a b).indicator 1 ∘ fun x => uniform x j) d
  · dsimp
    --> ⊢ ENNReal.ofReal (if a ≤ uniform d j ∧ uniform d j ≤ b then 1 else 0) ≤ (Set.Icc a b).indicator 1 (uniform d j)
    split <;> simp [*]

theorem markov {S : Set Draw} (hS : ∀ d ∈ S, 1 ≤ f d) : Mean f a → law.real S ≤ a
  | ⟨f0, _, f1, f2, f3⟩ => toReal_le_of_le_ofReal f0 <|
    (meas_le_lintegral₀ f1.aemeasurable fun d hd => (one_le_ofReal.2 (hS d hd)).trans (f3 d)).trans f2

end Mean

theorem exp_large : (10 : ℝ) ^ 9 ≤ Real.exp 20.73 := by
  rw [show (20.73 : ℝ) = (20 : ℕ) * 1.0365 by norm_num, Real.exp_nat_mul]
  --> ⊢ 10 ^ 9 ≤ Real.exp 1.0365 ^ 20
  grw [← Real.sum_le_exp_of_nonneg (by norm_num) 9]
  --> ⊢ 10 ^ 9 ≤ (∑ i ∈ range 9, 1.0365 ^ i / ↑i.factorial) ^ 20
  norm_num [sum_range_succ, Nat.factorial]

/-- Chernoff's bound, in the form that turns a passed test into a fact. -/
theorem Mean.chernoff {T : Draw → ℝ} {y m : ℝ} {S : Set Draw} (h : Mean (fun d => Real.exp (-T d)) (Real.exp (-y)))
    (hS : 1 / 10 ^ 9 < law.real S) (hT : ∀ d ∈ S, T d + 20.73 ≤ m) : y ≤ m := by
  contrapose! hS
  --> hS : m < y  ⊢ law.real S ≤ 1 / 10 ^ 9
  refine ((h.mul (Real.exp_pos (y - 20.73)).le).markov fun d hd => ?_).trans ?_
  --> d : Draw;  hd : d ∈ S  ⊢ 1 ≤ Real.exp (y - 20.73) * Real.exp (-T d)
  · rw [← Real.exp_add]
    --> ⊢ 1 ≤ Real.exp (y - 20.73 + -T d)
    exact Real.one_le_exp (by linarith [hT d hd])
  --> ⊢ Real.exp (y - 20.73) * Real.exp (-y) ≤ 1 / 10 ^ 9
  · grw [Real.exp_sub, Real.exp_neg, ← exp_large]
    --> ⊢ Real.exp y / 10 ^ 9 * (Real.exp y)⁻¹ ≤ 1 / 10 ^ 9
    simp [field]

end RD

end
end

section -- Lo.Bet


/-! Lower bounds on the mean of a score made by successive random choices, and a test by betting. -/
noncomputable section
namespace RD
open Finset MeasureTheory Chance ENNReal

/-- Every nonnegative `X` that satisfies `P d (X d)` has mean at least `s`. -/
def Above (P : Draw → ℝ → Prop) (s : ℝ) : Prop :=
  ∃ F, Measurable F ∧ .ofReal s ≤ ∫⁻ d, F d ∂law ∧ ∀ d x, P d x → F d ≤ .ofReal x

def Picks (w : ℕ → ℝ) (Z : ℝ) (d : Draw) (i : ℕ) : Prop :=
  Z * uniform (part d 0) 0 ∈ Set.Ico (∑ j ∈ range i, w j) (∑ j ∈ range (i + 1), w j)

theorem Picks.iff {w : ℕ → ℝ} {Z : ℝ} {d : Draw} {i : ℕ} (h : Picks w Z d i) (hw : ∀ i, 0 ≤ w i) (m : ℕ) :
    ∑ j ∈ range m, w j ≤ Z * uniform (part d 0) 0 ↔ m ≤ i :=
  have mono := (sum_mono_set_of_nonneg hw).comp range_mono
  ⟨fun k => Nat.le_of_lt_succ (mono.reflect_lt (k.trans_lt h.2)), fun k => (mono k).trans h.1⟩

namespace Above
variable {P Q : Draw → ℝ → Prop} {s t : ℝ}

theorem const (s : ℝ) : Above (fun _ x => s ≤ x) s :=
  ⟨fun _ => .ofReal s, measurable_const, by simp, fun _ _ => ofReal_le_ofReal⟩

theorem mono (h : Above P s) (hQ : ∀ d x, Q d x → P d x) (ht : t ≤ s) : Above Q t :=
  h.imp fun _ h => ⟨h.1, (ofReal_le_ofReal ht).trans h.2.1, fun d x k => h.2.2 d x (hQ d x k)⟩

theorem shrink (h : Above P s) (h0 : 0 ≤ t) (h1 : t ≤ 1) : Above P (t * s) :=
  h.imp fun _ h => ⟨h.1, by grw [ofReal_mul h0, h1, h.2.1, ofReal_one, one_mul], h.2.2⟩

theorem within {a b : ℝ} (ha : 0 ≤ a) (hab : a ≤ b) (hb : b ≤ 1) {F : Draw → ℝ≥0∞} (hF : Measurable F) :
    ∫⁻ d, (Set.Ico a b).indicator 1 (uniform (part d 0) 0) * F (part d 1) ∂law = .ofReal (b - a) * ∫⁻ d, F d ∂law := by
  have m : Measurable ((Set.Ico a b).indicator (1 : ℝ → ℝ≥0∞)) := measurable_const.indicator measurableSet_Ico
  refine (ProbabilityTheory.lintegral_mul_eq_lintegral_mul_lintegral_of_indepFun (by fun_prop) (by fun_prop)
    ((indep_part.indepFun zero_ne_one).comp (m.comp (measurable_uniform 0)) hF)).trans
    (congrArg₂ _ ((((law_uniform 0).comp (law_part 0)).lintegral_comp m).trans ?_) ((law_part 1).lintegral_comp hF))
  --> ⊢ ∫⁻ (b_1 : ℝ) in Set.Icc 0 1, (Set.Ico a b).indicator 1 b_1 = ENNReal.ofReal (b - a)
  simp [Set.inter_eq_left.2 (Set.Ico_subset_Icc_self.trans ((Set.Icc_subset_Icc_iff hab).2 ⟨ha, hb⟩))]

theorem choice {w : ℕ → ℝ} {Z : ℝ} {n : ℕ} (hw : ∀ i, 0 ≤ w i) (h0 : 0 < Z) (hZ : ∑ i ∈ range n, w i ≤ Z)
    {P : Fin n → Draw → ℝ → Prop} {s : Fin n → ℝ} (h : ∀ i, Above (P i) (s i)) :
    Above (fun d x => ∀ i : Fin n, Picks w Z d i → P i (part d 1) x) ((∑ i : Fin n, w i * s i) / Z) := by
  choose F f1 f2 f3 using h
  --> F : Fin n → Draw → ℝ≥0∞;  f1 : ∀ (i : Fin n), Measurable (F i)
  --> f2 : ∀ (i : Fin n), ENNReal.ofReal (s i) ≤ ∫⁻ (d : Draw), F i d ∂law
  --> f3 : ∀ (i : Fin n) (d : Draw) (x : ℝ), P i d x → F i d ≤ ENNReal.ofReal x
  let I (i : ℕ) := Set.Ico ((∑ j ∈ range i, w j) / Z) ((∑ j ∈ range (i + 1), w j) / Z)
  have m (i) : Measurable ((I i).indicator (1 : ℝ → ℝ≥0∞)) := measurable_const.indicator measurableSet_Ico
  refine ⟨fun d => ∑ i : Fin n, (I i).indicator 1 (uniform (part d 0) 0) * F i (part d 1), by fun_prop, ?_, fun d x h => ?_⟩
  --> ⊢ ENNReal.ofReal ((∑ i, w ↑i * s i) / Z) ≤ ∫⁻ (d : Draw), (fun d => ∑ i, (I ↑i).indicator 1 (uniform (part d 0) 0) * F i (part d 1)) d ∂law
  · rw [lintegral_finsetSum _ fun _ _ => by fun_prop, Finset.sum_div]
    --> ⊢ ENNReal.ofReal (∑ i, w ↑i * s i / Z) ≤ ∑ b, ∫⁻ (a : Draw), (I ↑b).indicator 1 (uniform (part a 0) 0) * F b (part a 1) ∂law
    refine (le_sum_of_subadditive _ (by simp) (@ofReal_add_le) _ _).trans (sum_le_sum fun i _ => ?_)
    --> i : Fin n;  x✝ : i ∈ univ
    --> ⊢ ENNReal.ofReal (w ↑i * s i / Z) ≤ ∫⁻ (a : Draw), (I ↑i).indicator 1 (uniform (part a 0) 0) * F i (part a 1) ∂law
    have mono := (sum_mono_set_of_nonneg hw).comp range_mono
    --> mono : Monotone ((fun s => ∑ x ∈ s, w x) ∘ range)
    grw [within (div_nonneg (sum_nonneg fun _ _ => hw _) h0.le) (div_le_div_of_nonneg_right (mono (Nat.le_succ i)) h0.le)
      (div_le_one_of_le₀ ((mono i.2).trans hZ) h0.le) (f1 i) (b := (∑ j ∈ range (i + 1), w j) / Z), ← f2,
      mul_div_right_comm, ofReal_mul (div_nonneg (hw i) h0.le)]
    --> ⊢ ENNReal.ofReal (w ↑i / Z) * ENNReal.ofReal (s i) ≤ ENNReal.ofReal ((∑ j ∈ range (↑i + 1), w j) / Z - (∑ i ∈ range ↑i, w i) / Z) * ENNReal.ofReal (s i)
    simp [sum_range_succ, add_div]
  --> d : Draw;  x : ℝ;  h : (fun d x => ∀ (i : Fin n), Picks w Z d ↑i → P i (part d 1) x) d x
  --> ⊢ (fun d => ∑ i, (I ↑i).indicator 1 (uniform (part d 0) 0) * F i (part d 1)) d ≤ ENNReal.ofReal x
  have e (i) : uniform (part d 0) 0 ∈ I i ↔ Picks w Z d i := and_congr (div_le_iff₀' h0) (lt_div_iff₀' h0)
  by_cases! k : ∃ i : Fin n, Picks w Z d i
  --> k : ∃ i, Picks w Z d ↑i
  · obtain ⟨i, hi⟩ := k
    --> i : Fin n;  hi : Picks w Z d ↑i
    refine (Fintype.sum_eq_single i fun j hj => ?_).trans_le (by simpa [e, hi] using f3 i _ x (h i hi))
    --> j : Fin n;  hj : j ≠ i  ⊢ (I ↑j).indicator 1 (uniform (part d 0) 0) * F j (part d 1) = 0
    have : ¬Picks w Z d j := fun k => hj (le_antisymm ((hi.iff hw j).1 k.1) ((k.iff hw i).1 hi.1))
    simp [e, this]
  --> k : ∀ (i : Fin n), ¬Picks w Z d ↑i
  · simp [e, k]

theorem bet (h : Above P s) {X : Draw → ℝ} (hX : ∀ d, P d (X d) ∧ 0 ≤ X d ∧ X d ≤ 1) {n : ℕ} {m : ℝ} {S : Set Draw}
    (hS : 1 / 10 ^ 9 < law.real S) (hT : ∀ d ∈ S, 20.73 - ∑ i ∈ range n, Real.log (1 - 0.95 * X (part d i)) ≤ m) :
    0.95 * n * s ≤ m := by
  obtain ⟨F, f1, f2, f3⟩ := h
  --> F : Draw → ℝ≥0∞;  f1 : Measurable F;  f2 : ENNReal.ofReal s ≤ ∫⁻ (d : Draw), F d ∂law
  --> f3 : ∀ (d : Draw) (x : ℝ), P d x → F d ≤ ENNReal.ofReal x
  have f3 (d) := f3 d _ (hX d).1
  --> f3 : ∀ (d : Draw), F d ≤ ENNReal.ofReal (X d)
  have f4 (d) : .ofReal 0.95 * F d ≤ 1 := mul_le_one' (by norm_num) ((f3 d).trans (ofReal_le_one.2 (hX d).2.2))
  have : Mean (fun d => 1 - 0.95 * X d) (Real.exp (-(0.95 * max s 0))) := by
    refine ⟨by positivity, fun d => 1 - .ofReal 0.95 * F d, by fun_prop, ?_, fun d => ?_⟩
    --> ⊢ ∫⁻ (d : Draw), (fun d => 1 - ENNReal.ofReal 0.95 * F d) d ∂law ≤ ENNReal.ofReal (Real.exp (-(0.95 * max s 0)))
    · grw [lintegral_sub (by fun_prop) (ne_top_of_le_ne_top (by simp) (lintegral_mono f4)) (.of_forall f4),
        lintegral_const_mul _ f1, ← f2, ← Real.one_sub_le_exp_neg, ofReal_sub _ (by positivity), ofReal_mul (by norm_num)]
      --> ⊢ ∫⁻ (a : Draw), 1 ∂law - ENNReal.ofReal 0.95 * ENNReal.ofReal s ≤ ENNReal.ofReal 1 - ENNReal.ofReal 0.95 * ENNReal.ofReal (max s 0)
      simp
    --> d : Draw  ⊢ ENNReal.ofReal ((fun d => 1 - 0.95 * X d) d) ≤ (fun d => 1 - ENNReal.ofReal 0.95 * F d) d
    · dsimp only
      --> ⊢ ENNReal.ofReal (1 - 0.95 * X d) ≤ 1 - ENNReal.ofReal 0.95 * F d
      grw [f3, ofReal_sub _ (by linarith [(hX d).2.1]), ofReal_mul (by norm_num), ofReal_one]
  have pos (d) : 0 < 1 - 0.95 * X d := by linarith [(hX d).2.2]
  refine Mean.chernoff (T := fun d => -∑ i ∈ range n, Real.log (1 - 0.95 * X (part d i)))
    ((Mean.prod (s := range n) (fun _ _ d => (pos d).le) fun _ _ => this).mono (fun d => ?_) ?_) hS
    fun d hd => by linarith [hT d hd]
  --> d : Draw
  --> ⊢ Real.exp (- -∑ i ∈ range n, Real.log (1 - 0.95 * X (part d i))) ≤ ∏ i ∈ range n, (1 - 0.95 * X (part d i))
  · simp only [neg_neg, Real.exp_sum, Real.exp_log (pos _), le_rfl]
  --> ⊢ ∏ i ∈ range n, Real.exp (-(0.95 * max s 0)) ≤ Real.exp (-(0.95 * ↑n * s))
  · grw [prod_const, card_range, ← Real.exp_nat_mul, Real.exp_le_exp, ← le_max_left]
    --> ⊢ ↑n * -(0.95 * s) ≤ -(0.95 * ↑n * s)
    linarith

end Above

end RD

end
end

section -- Lo.Sample



/-! The remainders are sampled in proportion to their a priori bounds. -/
noncomputable section
set_option maxHeartbeats 200000
namespace RD
open Finset Numerics Chance

theorem cum_eq (s e : ℕ) : cum s e = ∑ i ∈ range e, weight s i := by
  induction e <;> rw [cum] <;> simp [sum_range_succ, *]

theorem weight_nonneg (s e : ℕ) : 0 ≤ weight s e := by unfold weight; /-> ⊢ 0 ≤ if e < states s * 14 then |mass s (e / 14) * odds (e % 14) * square s (e / 14) (e % 14) * span s (goto s (e / 14) (e % 14))| else 0 -/ positivity
theorem option_nonneg (c a : ℕ) : 0 ≤ option c a := by unfold option; /-> ⊢ 0 ≤ if a < 14 then |odds a * (tau c a * reach (nx c a))| else 1 -/ positivity

theorem choice_eq {s i : ℕ} {d : Draw} (hi : i < states s * 14) (h : Picks (weight s) (cum s (states s * 14)) d i) :
    choice s d = i := by
  have := h.iff (weight_nonneg s)
  --> this : ∀ (m : ℕ), ∑ j ∈ range m, weight s j ≤ cum s (states s * 14) * uniform (part d 0) 0 ↔ m ≤ i
  simp only [← cum_eq] at this
  --> this : ∀ (m : ℕ), cum s m ≤ cum s (states s * 14) * uniform (part d 0) 0 ↔ m ≤ i
  unfold choice
  --> ⊢ bisect s (cum s (states s * 14) * uniform (part d 0) 0) 0 (states s * 14) = i
  generalize _ * uniform .. = x at *
  --> x : ℝ;  this : ∀ (m : ℕ), cum s m ≤ x ↔ m ≤ i  ⊢ bisect s x 0 (states s * 14) = i
  suffices ∀ lo n, lo ≤ i → i < lo + n → bisect s x lo n = i from this _ _ i.zero_le (by omega)
  --> ⊢ ∀ (lo n : ℕ), lo ≤ i → i < lo + n → bisect s x lo n = i
  intro lo n
  --> lo n : ℕ
  fun_induction bisect s x lo n <;> grind

theorem pick_eq {c : ℕ} {i : Fin 15} {d : Draw} (h : Picks (option c) (reach c) d i) : pick c d = i := by
  simp only [pick, options, h.iff (option_nonneg c)]
  --> ⊢ (∑ x ∈ range 14, if x + 1 ≤ ↑i then 1 else 0) = ↑i
  clear h
  decide +revert

@[simp] def Follows (c : ℕ) (d : Draw) : List (Fin 14) → Prop
  | [] => pick c d = 14
  | a :: w => pick c d = a ∧ Follows (nx c a) (part d 1) w

variable [Fact Facts]

theorem Follows.spec {c : Fin NC} {d : Draw} {w : List (Fin 14)} (h : Follows c d w) :
    (∀ n, depth c d n = min n w.length) ∧ fade c d w.length = cones.decay c w ∧ ∀ i (_ : i < w.length), spell c d i = w[i] := by
  induction w generalizing c d with
  --> h : Follows (↑c) d []
  --> ⊢ (∀ (n : ℕ), depth (↑c) d n = min n [].length) ∧ fade (↑c) d [].length = cones.decay c [] ∧ ∀ (i : ℕ) (x : i < [].length), spell (↑c) d i = ↑[][i]
  | nil => unfold depth fade; /-> ⊢ (∀ (n : ℕ), (if n = 0 ∨ pick (↑c) d = 14 then 0 else depth (nx (↑c) (pick (↑c) d)) (part d 1) (n - 1) + 1) = min n [].length) ∧ (if [].length = 0 then 1 else tau (↑c) (pick (↑c) d) * fade (nx (↑c) (pick (↑c) d)) (part d 1) ([].length - 1)) = cones.decay c [] ∧ … -/ simp_all
  | cons a w ih =>
    --> a : Fin 14
    --> ih : ∀ {c : Fin NC} {d : Draw}, Follows (↑c) d w → (∀ (n : ℕ), depth (↑c) d n = min n w.length) ∧ fade (↑c) d w.length = cones.decay c w ∧ ∀ (i : ℕ) (x : i < w.length), spell (↑c) d i = ↑w[i]
    --> h : Follows (↑c) d (a :: w)
    --> ⊢ (∀ (n : ℕ), depth (↑c) d n = min n (a :: w).length) ∧ fade (↑c) d (a :: w).length = cones.decay c (a :: w) ∧ ∀ (i : ℕ) (x : i < (a :: w).length), spell (↑c) d i = ↑(a :: w)[i]
    obtain ⟨p, q, r⟩ := ih (c := ⟨nx c a, (cones.nx c a).2⟩) h.2
    --> p : ∀ (n : ℕ), depth (↑⟨nx ↑c ↑a, ⋯⟩) (part d 1) n = min n w.length
    --> q : fade (↑⟨nx ↑c ↑a, ⋯⟩) (part d 1) w.length = cones.decay ⟨nx ↑c ↑a, ⋯⟩ w
    --> r : ∀ (i : ℕ) (x : i < w.length), spell (↑⟨nx ↑c ↑a, ⋯⟩) (part d 1) i = ↑w[i]
    refine ⟨?_, ?_, ?_⟩
    --> ⊢ ∀ (n : ℕ), depth (↑c) d n = min n (a :: w).length
    · rintro (_ | n) <;> rw [depth] <;> simp [h.1, p, a.2.ne]
    --> ⊢ fade (↑c) d (a :: w).length = cones.decay c (a :: w)
    · rw [fade, if_neg (by simp), h.1]
      --> ⊢ tau ↑c ↑a * fade (nx ↑c ↑a) (part d 1) ((a :: w).length - 1) = cones.decay c (a :: w)
      exact congrArg _ q
    --> ⊢ ∀ (i : ℕ) (x : i < (a :: w).length), spell (↑c) d i = ↑(a :: w)[i]
    · rintro (_ | n) <;> rw [spell] <;> simp +contextual [h.1, r]

theorem above_words (n : ℕ) (c : Fin NC) (f : List (Fin 14) → ℝ) {z : ℝ} (hz : 0 < z) :
    Above (fun d x => ∀ w, Follows c d w → f w ≤ z * cones.decay c w * x) (upto pa n f / (z * reach c)) := by
  induction n generalizing c f z with
  --> ⊢ Above … (upto pa 0 f / (z * reach ↑c))
  | zero => exact ⟨0, measurable_const, by simp [upto], by simp⟩
  | succ n ih =>
    --> ih : ∀ (c : Fin NC) (f : List (Fin 14) → ℝ) {z : ℝ}, 0 < z → Above (fun d x => ∀ (w : List (Fin 14)), Follows (↑c) d w → f w ≤ z * cones.decay c w * x) (upto pa n f / (z * reach ↑c))
    --> ⊢ Above … (upto pa (n + 1) f / (z * reach ↑c))
    obtain ⟨r0, r1⟩ := (fact% reach) c c.2
    --> r0 : 0 < reach ↑c;  r1 : ∑ a ∈ range 14, odds a * (tau (↑c) a * reach (nx (↑c) a)) + 1 ≤ reach ↑c
    have t0 (a) := (cone_step c a).1
    --> t0 : ∀ (a : Fin 14), 0 < tau ↑c ↑a
    have r2 (a : Fin 14) := ((fact% reach) (nx c a) (cones.nx c a).2).1
    --> r2 : ∀ (a : Fin 14), 0 < reach (nx ↑c ↑a)
    have e (a : Fin 14) : option c a = pa a * (tau c a * reach (nx c a)) :=
      (if_pos a.2).trans (abs_of_nonneg (mul_nonneg (pa_mem.1 a) (mul_pos (t0 a) (r2 a)).le))
    refine (Above.choice (n := 15) (option_nonneg c) r0 (by rw [sum_range_succ]; simp only [sum_range, e] at r1 ⊢; /-> r1 : ∑ i, odds ↑i * (tau ↑c ↑i * reach (nx ↑c ↑i)) + 1 ≤ reach ↑c  ⊢ ∑ x, pa x * (tau ↑c ↑x * reach (nx ↑c ↑x)) + option (↑c) 14 ≤ reach ↑c -/ exact r1)
      (P := Fin.snoc (fun a d x => ∀ w, Follows (nx c a) d w → f (a :: w) ≤ z * tau c a * cones.decay (cones.nx c a) w * x)
        fun _ x => f [] / z ≤ x)
      (s := Fin.snoc (fun a => upto pa n (fun w => f (a :: w)) / (z * tau c a * reach (nx c a))) (f [] / z)) ?_).mono
        (fun d x h => ?_) (le_of_eq ?_)
    --> ⊢ ∀ (i : Fin 15), Above (Fin.snoc (fun a d x => ∀ (w : List (Fin 14)), Follows (nx ↑c ↑a) d w → f (a :: w) ≤ z * tau ↑c ↑a * cones.decay (cones.nx c a) w * x) (fun x x_1 => f [] / z ≤ x_1) i) (Fin.snoc (fun a => (upto pa n fun w => f (a :: w)) / (z * tau ↑c ↑a * reach (nx ↑c ↑a))) (f [] / z) i)
    all_goals simp only [Fin.forall_fin_succ' (n := 14), Fin.sum_univ_castSucc (n := 14), Fin.snoc_castSucc, Fin.snoc_last]
    --> ⊢ (∀ (i : Fin 14), Above (fun d x => ∀ (w : List (Fin 14)), Follows (nx ↑c ↑i) d w → f (i :: w) ≤ z * tau ↑c ↑i * cones.decay (cones.nx c i) w * x) ((upto pa n fun w => f (i :: w)) / (z * tau ↑c ↑i * reach (nx ↑c ↑i)))) ∧ Above (fun x x_1 => f [] / z ≤ x_1) (f [] / z)
    · exact ⟨fun a => ih (cones.nx c a) _ (mul_pos hz (t0 a)), .const _⟩
    --> d : Draw;  x : ℝ;  h : ∀ (w : List (Fin 14)), Follows (↑c) d w → f w ≤ z * cones.decay c w * x
    --> ⊢ (∀ (i : Fin 14), Picks (option ↑c) (reach ↑c) d ↑i.castSucc → ∀ (w : List (Fin 14)), Follows (nx ↑c ↑i) (part d 1) w → f (i :: w) ≤ z * tau ↑c ↑i * cones.decay (cones.nx c i) w * x) ∧ (Picks (option ↑c) (reach ↑c) d ↑(Fin.last 14) → f [] / z ≤ x)
    · exact ⟨fun a k w hw => mul_assoc z (tau ..) _ ▸ h (a :: w) ⟨pick_eq k, hw⟩,
        fun k => by simpa [div_le_iff₀' hz] using h [] (pick_eq k)⟩
    --> ⊢ upto pa (n + 1) f / (z * reach ↑c) = (∑ x, option ↑c ↑x.castSucc * ((upto pa n fun w => f (x :: w)) / (z * tau ↑c ↑x * reach (nx ↑c ↑x))) + option ↑c ↑(Fin.last 14) * (f [] / z)) / reach ↑c
    · rw [← div_div, upto_succ, add_div, sum_div, show option c (Fin.last 14) = 1 from rfl, one_mul]
      --> ⊢ (∑ i, (pa i * upto pa n fun w => f (i :: w)) / z + f [] / z) / reach ↑c = (… + f [] / z) / reach ↑c
      congr! 3 with a
      --> a : Fin 14;  a✝ : a ∈ univ
      --> ⊢ (pa a * upto pa n fun w => f (a :: w)) / z = option ↑c ↑a.castSucc * ((upto pa n fun w => f (a :: w)) / (z * tau ↑c ↑a * reach (nx ↑c ↑a)))
      rw [Fin.val_castSucc, e]
      --> ⊢ … = pa a * (tau ↑c ↑a * reach (nx ↑c ↑a)) * …
      field [(t0 a).ne', (r2 a).ne']

theorem weight_eq {s : Fin 2} (i : Fin (states s * 14)) (e) (h : finProdFinEquiv.symm i = e) :
    0 < weight s i ∧ weight s i = mass s e.1 * pa e.2 * square s e.1 e.2 * span s (go e) := by
  have := mul_pos (mul_pos (mul_pos (mass_pos e.1) (by unfold pa; positivity : 0 < pa e.2)) (square_pos s e.1 e.2)) (span_pos s (go e))
  --> this : 0 < mass ↑s ↑e.1 * pa e.2 * square ↑s ↑e.1 ↑e.2 * span ↑s ↑(go e)
  subst h
  --> this : 0 < mass ↑s ↑(finProdFinEquiv.symm i).1 * pa (finProdFinEquiv.symm i).2 * square ↑s ↑(finProdFinEquiv.symm i).1 ↑(finProdFinEquiv.symm i).2 * span ↑s ↑(go (finProdFinEquiv.symm i))
  --> ⊢ 0 < weight ↑s ↑i ∧ weight ↑s ↑i = mass ↑s ↑(finProdFinEquiv.symm i).1 * pa (finProdFinEquiv.symm i).2 * square ↑s ↑(finProdFinEquiv.symm i).1 ↑(finProdFinEquiv.symm i).2 * span ↑s ↑(go (finProdFinEquiv.symm i))
  rw [weight, if_pos i.2]
  --> ⊢ 0 < |mass (↑s) (↑i / 14) * odds (↑i % 14) * square (↑s) (↑i / 14) (↑i % 14) * span (↑s) (goto (↑s) (↑i / 14) (↑i % 14))| ∧ |mass (↑s) (↑i / 14) * odds (↑i % 14) * square (↑s) (↑i / 14) (↑i % 14) * span (↑s) (goto (↑s) (↑i / 14) (↑i % 14))| = …
  exact ⟨abs_pos_of_pos this, abs_of_pos this⟩

theorem cum_pos (s : Fin 2) : 0 < cum s (states s * 14) := by
  have : NeZero (states s) := .of_pos ((fact% states) s s.2)
  rw [cum_eq, sum_range]
  --> ⊢ 0 < ∑ i, weight ↑s ↑i
  exact sum_pos (fun i _ => (weight_eq i _ rfl).1) univ_nonempty

theorem above_edges {s : Fin 2} (X : ℕ → ℕ → Draw → ℝ) (t : St s × Fin 14 → ℝ) (z : ℝ)
    (h : ∀ e : St s × Fin 14, Above (fun d x => X e.1 e.2 d ≤ x) (t e / (z * square s e.1 e.2 * span s (go e)))) :
    Above (fun d x => X (choice s d / 14) (choice s d % 14) (part d 1) ≤ x)
      ((∑ e, (core s).w e * t e) / (z * (1.0001 * cum s (states s * 14)))) := by
  have k (e : St s × Fin 14) := (h e).shrink (t := (core s).P e.1 / (1.0001 * mass s e.1))
    (by have := mass_pos e.1; have := (core s).mem.1 e.1; /-> e : St ↑s × Fin 14;  this✝ : 0 < mass ↑s ↑e.1;  this : 0 ≤ (core s).P e.1  ⊢ 0 ≤ (core s).P e.1 / (1.0001 * mass ↑s ↑e.1) -/ positivity)
    (by have := mass_pos e.1; rw [div_le_one (by positivity)]; /-> e : St ↑s × Fin 14;  this : 0 < mass ↑s ↑e.1  ⊢ (core s).P e.1 ≤ 1.0001 * mass ↑s ↑e.1 -/ linarith [core_mass e.1])
  --> k : ∀ (e : St ↑s × Fin 14), Above (fun d x => X (↑e.1) (↑e.2) d ≤ x) ((core s).P e.1 / (1.0001 * mass ↑s ↑e.1) * (t e / (z * square ↑s ↑e.1 ↑e.2 * span ↑s ↑(go e))))
  refine (Above.choice (weight_nonneg s) (cum_pos s) (cum_eq ..).ge fun i => k (finProdFinEquiv.symm i)).mono
    (fun d x h i k => by rwa [choice_eq i.2 k] at h) ?_
  --> ⊢ (∑ e, (core s).w e * t e) / … ≤ (∑ i, weight ↑s ↑i * ((core s).P (finProdFinEquiv.symm i).1 / (1.0001 * mass ↑s ↑(finProdFinEquiv.symm i).1) * (t (finProdFinEquiv.symm i) / (z * square ↑s ↑(finProdFinEquiv.symm i).1 ↑(finProdFinEquiv.symm i).2 * span ↑s ↑(go (finProdFinEquiv.symm i)))))) / cum (↑s) (states ↑s * 14)
  rw [sum_div, sum_div, ← finProdFinEquiv.symm.sum_comp]
  --> ⊢ ∑ i, (core s).w (finProdFinEquiv.symm i) * t (finProdFinEquiv.symm i) / … ≤ ∑ i, … / cum (↑s) (states ↑s * 14)
  refine sum_le_sum fun i _ => le_of_eq ?_
  --> i : Fin (states ↑s * 14);  x✝ : i ∈ univ
  --> ⊢ (core s).w (finProdFinEquiv.symm i) * t (finProdFinEquiv.symm i) / (z * (1.0001 * cum (↑s) (states ↑s * 14))) = weight ↑s ↑i * ((core s).P (finProdFinEquiv.symm i).1 / (1.0001 * mass ↑s ↑(finProdFinEquiv.symm i).1) * (t (finProdFinEquiv.symm i) / (z * square ↑s ↑(finProdFinEquiv.symm i).1 ↑(finProdFinEquiv.symm i).2 * span ↑s ↑(go (finProdFinEquiv.symm i))))) / cum (↑s) (states ↑s * 14)
  rw [(weight_eq i _ rfl).2, Core.w]
  generalize finProdFinEquiv.symm i = e
  --> e : Fin (states ↑s) × Fin 14
  --> ⊢ (core s).P e.1 * pa e.2 * t e / … = mass ↑s ↑e.1 * pa e.2 * square ↑s ↑e.1 ↑e.2 * span ↑s ↑(go e) * ((core s).P e.1 / (1.0001 * mass ↑s ↑e.1) * (t e / (z * square ↑s ↑e.1 ↑e.2 * span ↑s ↑(go e)))) / cum (↑s) (states ↑s * 14)
  field [(mass_pos e.1).ne', (square_pos s e.1 e.2).ne', (span_pos s (go e)).ne']

theorem score_spec (e) (f : St (0 : Fin 2) × Fin 14) {d : Draw} {w : List (Fin 14)} (h : Follows (ctx (lefts.go e)) d w) {x : ℝ} :
    score d e.1 e.2 f.1 f.2 ≤ x →
      remainder lefts rights e f w ≤ 3 / 4 * square 1 e.1 e.2 * square 0 f.1 f.2 * cones.decay (ctx (lefts.go e)) w * x := by
  obtain ⟨p, q, r⟩ := h.spec
  --> p : ∀ (n : ℕ), depth (↑(ctx ↑(lefts.go e))) d n = min n w.length
  --> q : fade (↑(ctx ↑(lefts.go e))) d w.length = cones.decay (ctx ↑(lefts.go e)) w
  --> r : ∀ (i : ℕ) (x : i < w.length), spell (↑(ctx ↑(lefts.go e))) d i = ↑w[i]
  have := square_pos 1 e.1 e.2
  --> this : 0 < square 1 ↑e.1 ↑e.2
  have := square_pos 0 f.1 f.2
  --> this : 0 < square 0 ↑f.1 ↑f.2
  have := (cones.mixes (ctx (lefts.go e)) w).1
  --> this : 0 < cones.decay (ctx ↑(lefts.go e)) w
  rw [← div_le_iff₀' (by positivity)]
  --> ⊢ score d ↑e.1 ↑e.2 ↑f.1 ↑f.2 ≤ x → remainder lefts rights e f w / (… * cones.decay (ctx ↑(lefts.go e)) w) ≤ x
  have k := div_le_one_of_le₀ (remainder_le lefts rights e f w) (by positivity)
  --> k : remainder lefts rights e f w / (3 / 4 * width (lefts.m e) ^ 2 * width (rights.m f) ^ 2 * cones.decay (ctx ↑(lefts.go e)) w) ≤ 1
  refine le_trans (le_min k (le_max_of_le_right ?_))
  --> ⊢ … ≤ if depth (context (goto 1 ↑e.1 ↑e.2)) d 100 < 100 then walk d (depth (context (goto 1 ↑e.1 ↑e.2)) d 100) ↑e.1 ↑e.2 ↑f.1 ↑f.2 / (3 / 4 * square 1 ↑e.1 ↑e.2 * square 0 ↑f.1 ↑f.2 * fade (context (goto 1 ↑e.1 ↑e.2)) d (depth (context (goto 1 ↑e.1 ↑e.2)) d 100)) else 1
  rw [show context (goto 1 e.1 e.2) = ctx (lefts.go e) from rfl, p]
  --> ⊢ … ≤ if min 100 w.length < 100 then walk d (min 100 w.length) ↑e.1 ↑e.2 ↑f.1 ↑f.2 / (… * fade (↑(ctx ↑(lefts.go e))) d (min 100 w.length)) else 1
  split
  --> h✝ : min 100 w.length < 100
  --> ⊢ remainder lefts rights e f w / (3 / 4 * square 1 ↑e.1 ↑e.2 * square 0 ↑f.1 ↑f.2 * cones.decay (ctx ↑(lefts.go e)) w) ≤ walk d (min 100 w.length) ↑e.1 ↑e.2 ↑f.1 ↑f.2 / (3 / 4 * square 1 ↑e.1 ↑e.2 * square 0 ↑f.1 ↑f.2 * fade (↑(ctx ↑(lefts.go e))) d (min 100 w.length))
  · rw [min_eq_right (by omega), q]
    --> ⊢ … ≤ walk d w.length ↑e.1 ↑e.2 ↑f.1 ↑f.2 / (… * cones.decay (ctx ↑(lefts.go e)) w)
    exact div_le_div_of_nonneg_right (walk_spec e f r) (by positivity)
  --> h✝ : ¬min 100 w.length < 100
  --> ⊢ remainder lefts rights e f w / (3 / 4 * square 1 ↑e.1 ↑e.2 * square 0 ↑f.1 ↑f.2 * cones.decay (ctx ↑(lefts.go e)) w) ≤ 1
  · exact k

theorem remainders_le (n : ℕ) : ∑ e, lefts.w e * ∑ f, rights.w f * upto pa n (remainder lefts rights e f) ≤
    0.79 * cum 1 (states 1 * 14) * cum 0 (states 0 * 14) * most / (SAMPLES + 1 : ℕ) := by
  have a (n) (e : St (1 : Fin 2) × Fin 14) := above_edges (s := 0) (fun w b d => score d e.1 e.2 w b)
    (fun f => upto pa n (remainder lefts rights e f)) (3 / 4 * square 1 e.1 e.2 * reach (ctx (lefts.go e))) fun f =>
      (above_words n _ _ (mul_pos (mul_pos (by norm_num) (square_pos ..)) (square_pos ..))).mono
        (fun d x hx w h => score_spec e f h hx) (by rw [show span (0 : Fin 2) _ = 1 from rfl, mul_one, mul_right_comm]; /-> e : St ↑1 × Fin 14;  f : St ↑0 × Fin 14  ⊢ … / (3 / 4 * square 1 ↑e.1 ↑e.2 * square ↑0 ↑f.1 ↑f.2 * reach ↑(ctx ↑(lefts.go e))) ≤ upto pa n (remainder lefts rights e f) / (3 / 4 * square 1 ↑e.1 ↑e.2 * square 0 ↑f.1 ↑f.2 * reach ↑(ctx ↑(lefts.go e))) -/ rfl)
  --> a : ∀ (n : ℕ) (e : St ↑1 × Fin 14), Above (fun d x => score (part d 1) (↑e.1) (↑e.2) (choice (↑0) d / 14) (choice (↑0) d % 14) ≤ x) ((∑ e_1, (core 0).w e_1 * upto pa n (remainder lefts rights e e_1)) / (3 / 4 * square 1 ↑e.1 ↑e.2 * reach ↑(ctx ↑(lefts.go e)) * (1.0001 * cum (↑0) (states ↑0 * 14))))
  have b (n) := above_edges (s := 1) (fun u a d => score (part d 1) u a (choice 0 d / 14) (choice 0 d % 14)) _
    (3 / 4 * (1.0001 * cum 0 (states 0 * 14))) fun e => (a n e).mono (fun _ _ => id) (le_of_eq (congrArg _ (by
      --> e : St ↑1 × Fin 14
      --> ⊢ 3 / 4 * (1.0001 * cum 0 (states 0 * 14)) * square ↑1 ↑e.1 ↑e.2 * span ↑1 ↑(go e) = 3 / 4 * square 1 ↑e.1 ↑e.2 * reach ↑(ctx ↑(lefts.go e)) * (1.0001 * cum (↑0) (states ↑0 * 14))
      change _ * square 1 .. * reach (ctx (lefts.go e)) = _ * (_ * cum 0 (states 0 * 14)); /-> ⊢ … * square 1 ↑e.1 ↑e.2 * reach ↑(ctx ↑(lefts.go e)) = … * (1.0001 * cum 0 (states 0 * 14)) -/ ring)))
  --> b : ∀ (n : ℕ), Above (fun d x => score (part (part d 1) 1) (choice (↑1) d / 14) (choice (↑1) d % 14) (choice 0 (part d 1) / 14) (choice 0 (part d 1) % 14) ≤ x) ((∑ e, (core 1).w e * ∑ e_1, (core 0).w e_1 * upto pa n (remainder lefts rights e e_1)) / (3 / 4 * (1.0001 * cum 0 (states 0 * 14)) * (1.0001 * cum (↑1) (states ↑1 * 14))))
  have c (n) := (b n).bet (X := sample) (fun d => ⟨le_rfl, le_min zero_le_one (le_max_left ..), min_le_left ..⟩)
    (fact% chance) fun _ h => h.1
  --> c : ∀ (n : ℕ), 0.95 * ↑(SAMPLES + 1) * ((∑ e, (core 1).w e * ∑ e_1, (core 0).w e_1 * upto pa n (remainder lefts rights e e_1)) / (3 / 4 * (1.0001 * cum 0 (states 0 * 14)) * (1.0001 * cum (↑1) (states ↑1 * 14)))) ≤ most
  have m0 : 0 ≤ most := by simpa [upto] using c 0
  have : 0 < cum 0 (states 0 * 14) := cum_pos 0
  have : 0 < cum 1 (states 1 * 14) := cum_pos 1
  grw [← show (3 / 4 * 1.0001 ^ 2 / 0.95 : ℝ) ≤ 0.79 by norm_num, ← c n]
  --> ⊢ … ≤ 3 / 4 * 1.0001 ^ 2 / 0.95 * cum 1 (states 1 * 14) * cum 0 (states 0 * 14) * (0.95 * ↑(SAMPLES + 1) * ((∑ e, (core 1).w e * ∑ e_1, (core 0).w e_1 * upto pa n (remainder lefts rights e e_1)) / (3 / 4 * (1.0001 * cum 0 (states 0 * 14)) * (1.0001 * cum (↑1) (states ↑1 * 14))))) / ↑(SAMPLES + 1)
  rw [show cum (1 : Fin 2) (states (1 : Fin 2) * 14) = cum 1 (states 1 * 14) from rfl]
  --> ⊢ … ≤ … * (0.95 * ↑(SAMPLES + 1) * (… / (… * (1.0001 * cum 1 (states 1 * 14))))) / ↑(SAMPLES + 1)
  field_simp
  --> ⊢ ∑ x, lefts.w x * ∑ x_1, rights.w x_1 * upto pa n (remainder lefts rights x x_1) ≤ ∑ x, (core 1).w x * ∑ x_1, (core 0).w x_1 * upto pa n (remainder lefts rights x x_1)
  rfl

end RD

end
end

section -- Lo.Balls


/-! The smoothed model in its stored frame, and a fine and a coarse norm that its letters don't expand. -/
noncomputable section
set_option maxHeartbeats 200000
namespace RD
open Finset Numerics Matrix

def smooth (c : Bool) : Mat K2 := .of fun i j => block c.toNat i j

def pairs : Bool × Fin (32 * K) ≃ Fin (32 * K2) :=
  (finTwoEquiv.symm.prodCongr (.refl _)).trans (finProdFinEquiv.trans (finCongr (by rw [K2_eq]; /-> ⊢ 2 * (32 * K) = 32 * (2 * K) -/ ring)))

theorem smooth_eq (c σ σ' i j) : smooth c (pairs (σ, i)) (pairs (σ', j)) = fug ^ σ.toNat * site (σ ^^ σ' ^^ c) i j := by
  have e (σ i) : (pairs (σ, i) : ℕ) / (32 * K) = σ.toNat ∧ (pairs (σ, i) : ℕ) % (32 * K) = i :=
    (Nat.div_mod_unique i.pos).2 ⟨by cases σ <;> rfl, i.2⟩
  simp only [smooth, of_apply, block, e]
  --> ⊢ fug ^ σ.toNat * ent (if (σ.toNat + σ'.toNat + c.toNat) % 2 = 1 then Let 0 else Numerics.Pow 1) ↑i ↑j = …
  cases c <;> cases σ <;> cases σ' <;> rfl

def unit0 : Vec K2 := (1 : Mat K2) 0

theorem rest_eq (x : Vec K2) : rest x = x - x 0 • unit0 := by
  ext i
  --> i : Fin (32 * K2)  ⊢ rest x i = (x - x 0 • unit0) i
  by_cases h : i = 0 <;> simp [unit0, h, Ne.symm]

def nm : ℕ → Seminorm ℝ (Vec K2)
  | 0 => cyl (1 / 8)
  | _ + 1 => (cyl 1).comp (mat K2 COARSE).vecMulLinear

theorem nm_one (x : Vec K2) : nm 1 x = cyl 1 (x ᵥ* mat K2 COARSE) := rfl

theorem nm_zero (x : Vec K2) : nm 0 x = |x 0| / 8 + nrm (rest x) := by
  rw [nm, cyl_eq, one_div_mul_eq_div, abs_div, Nat.abs_ofNat]
  --> ⊢ |x 0| / 8 + side x = |x 0| / 8 + nrm (rest x)
  rfl

theorem theta_mem (l : ℕ) : 0 ≤ theta l ∧ theta l ≤ 1 := by unfold theta; /-> ⊢ (0 ≤ if l = 0 then 0.995 else if l = 1 then 0.8 else 1) ∧ (if l = 0 then 0.995 else if l = 1 then 0.8 else 1) ≤ 1 -/ split_ifs <;> norm_num

variable [Fact Facts]

theorem exists_back : ∃ C, mat K2 FINE * C = 1 ∧ C * mat K2 FINE = 1 ∧ fro C ≤ 1.002 * fro (mat K2 FINV) :=
  exists_inverse ((unity_spec ..).trans (fact% inverse))

def back : Mat K2 := exists_back.choose
def framed (c : Bool) : Mat K2 := mat K2 FINE * smooth c * back

theorem conj_spec (c : Bool) : Close (Fine (2 * c.toNat)) (framed c) (conj c.toNat) := by
  have h := semi_sub ((Close.refl K2 FINE).times (.of K2 (Big c.toNat) (block c.toNat)) (BigE c.toNat))
    ((Close.refl K2 (Fine (2 * c.toNat))).times (.refl K2 FINE) (BigE c.toNat)) (sub_sub_sub_cancel_left ..).symm
  --> h : fro (mat K2 (Fine (2 * c.toNat)) * mat K2 FINE - mat K2 FINE * of fun i j => block c.toNat ↑i ↑j) ≤ times K2 FINE 0 (Big c.toNat) (√(∑ i ∈ range (32 * K2), ∑ j ∈ range (32 * K2), (ent (Big c.toNat) i j - block c.toNat i j) ^ 2)) (BigE c.toNat) + times K2 (Fine (2 * c.toNat)) 0 FINE 0 (BigE c.toNat)
  obtain ⟨e, -, k⟩ := exists_back.choose_spec
  --> e : mat K2 FINE * ⋯.choose = 1;  k : fro ⋯.choose ≤ 1.002 * fro (mat K2 FINV)
  grw [frob_spec] at k
  --> k : fro ⋯.choose ≤ 1.002 * frob K2 FINV
  refine le_trans ?_ (mul_le_mul_of_nonneg h k (semi_nonneg ..) ((semi_nonneg ..).trans k))
  --> ⊢ fro (mat K2 (Fine (2 * c.toNat)) - framed c) ≤ fro (mat K2 (Fine (2 * c.toNat)) * mat K2 FINE - mat K2 FINE * of fun i j => block c.toNat ↑i ↑j) * fro ⋯.choose
  grw [← fro_mul, sub_mul, mul_assoc, e, mul_one]
  --> ⊢ … ≤ fro (mat K2 (Fine (2 * c.toNat)) - (mat K2 FINE * of fun i j => block c.toNat ↑i ↑j) * ⋯.choose)
  rfl

def move (l : ℕ) : Mat K2 := if l = 0 then framed false else if l = 1 then framed false ^ 8 * framed true else framed true

theorem yerr_spec {l : ℕ} (h : l < 3) : Close (Fine l) (move l) (yerr l) := by
  have this (m) : Close (power m) (framed false ^ 2 ^ m) (serr m) := by
    induction m with rw [serr]
    --> ⊢ Close (power 0) (framed false ^ 2 ^ 0) (if 0 = 0 then conj 0 else times K2 (power (0 - 1)) (serr (0 - 1)) (power (0 - 1)) (serr (0 - 1)) (power 0))
    | zero => simpa [power] using conj_spec false
    --> ih : Close (power m) (framed false ^ 2 ^ m) (serr m)
    --> ⊢ Close (power (m + 1)) (framed false ^ 2 ^ (m + 1)) (if m + 1 = 0 then conj 0 else times K2 (power (m + 1 - 1)) (serr (m + 1 - 1)) (power (m + 1 - 1)) (serr (m + 1 - 1)) (power (m + 1)))
    | succ m ih => rw [Nat.two_pow_succ, pow_add]; /-> ⊢ Close (power (m + 1)) (framed false ^ 2 ^ m * framed false ^ 2 ^ m) … -/ exact ih.times ih _
  interval_cases l
  --> h : 0 < 3  ⊢ Close (Fine 0) (move 0) (yerr 0)
  exacts [conj_spec false, (this 3).times (conj_spec true) _, conj_spec true]

theorem xerr_spec {l : ℕ} (h : l < 3) : Close (Mixed l) (move l * mat K2 COARSE) (xerr l) := (yerr_spec h).times (.refl ..) _

def stride (l : ℕ) : Mat K2 := if l < 2 then move l else mat K2 COARSE

theorem terr_spec (l : ℕ) : Close (stepper l) (stride l)ᵀ (terr l) := by
  refine Close.flip ?_ _
  --> ⊢ Close (stepper l - 1) (stride l) (if l < 2 then yerr l else 0)
  rw [stepper, Nat.add_sub_cancel, stride]
  --> ⊢ Close (if l < 2 then Fine l else COARSE) (if l < 2 then move l else mat K2 COARSE) (if l < 2 then yerr l else 0)
  split
  --> h✝ : l < 2  ⊢ Close (Fine l) (move l) (yerr l)
  exacts [yerr_spec (by omega), .refl ..]

def atom (x : ℕ) : Vec K2 := vec K2 (blk x) (row x)

theorem corner : mat K2 COARSE 0 = (1 / 8 : ℝ) • unit0 ∧ (mat K2 COARSE)ᵀ 0 = (1 / 8 : ℝ) • unit0 ∧ atom 1 = unit0 ∧ atom 0 = 0 := by
  simp only [funext_iff, ← forall_and]
  --> ⊢ ∀ (x : Fin (32 * K2)), mat K2 COARSE 0 x = ((1 / 8) • unit0) x ∧ (mat K2 COARSE)ᵀ 0 x = ((1 / 8) • unit0) x ∧ atom 1 x = unit0 x ∧ atom 0 x = 0 x
  intro j
  --> j : Fin (32 * K2)
  --> ⊢ mat K2 COARSE 0 j = ((1 / 8) • unit0) j ∧ (mat K2 COARSE)ᵀ 0 j = ((1 / 8) • unit0) j ∧ atom 1 j = unit0 j ∧ atom 0 j = 0 j
  obtain ⟨a, b, c, d⟩ := (fact% corner) j j.2
  --> a : ent COARSE 0 ↑j * 8 = ↑(if ↑j = 0 then 1 else 0)
  --> b : ent COARSE (↑j) 0 * 8 = ↑(if ↑j = 0 then 1 else 0)
  --> c : ent (blk 1) (Numerics.row 1) ↑j = ↑(if ↑j = 0 then 1 else 0)
  --> d : ent (blk 0) (Numerics.row 0) ↑j = 0
  have e : ((if j.1 = 0 then 1 else 0 : ℕ) : ℝ) = unit0 j := by simp [unit0, one_apply, eq_comm (b := j)]
  rw [e] at a b c
  --> a : ent COARSE 0 ↑j * 8 = unit0 j;  b : ent COARSE (↑j) 0 * 8 = unit0 j
  --> c : ent (blk 1) (Numerics.row 1) ↑j = unit0 j
  simp only [Pi.smul_apply, smul_eq_mul, one_div_mul_eq_div]
  --> ⊢ mat K2 COARSE 0 j = unit0 j / 8 ∧ (mat K2 COARSE)ᵀ 0 j = unit0 j / 8 ∧ atom 1 j = unit0 j ∧ atom 0 j = 0 j
  exact ⟨eq_div_of_mul_eq (by simp) a, eq_div_of_mul_eq (by simp) b, c, d⟩

theorem coarse_zero (x : Vec K2) : (x ᵥ* mat K2 COARSE) 0 = x 0 / 8 :=
  (congrArg (x ⬝ᵥ ·) corner.2.1).trans (by simp [unit0, dotProduct, one_apply, div_eq_mul_inv])

theorem nm_coarse (x : Vec K2) : nm 1 x = |x 0| / 8 + side (rest x ᵥ* mat K2 COARSE) := by
  have : unit0 ᵥ* mat K2 COARSE = _ := (congrFun (one_mul (mat K2 COARSE)) 0).trans corner.1
  --> this : unit0 ᵥ* mat K2 COARSE = (1 / 8) • unit0
  have e : rest unit0 = 0 := by simp [rest_eq, unit0]
  simp [nm_one, cyl_eq, coarse_zero, abs_div, rest_eq x, sub_vecMul, smul_vecMul, this, side, e]

theorem hull_spec {A : ℕ} {X : Mat K2} {e a h d g y : ℝ} {x : Vec K2} (hA : Close A X e) (ha : 0 < a) (hx : x 0 = 0)
    (H : 0 ≤ quad (-1.001 * (1 + 1 / a) * h ^ 2) (-1.001 * (1 + a)) (x ᵥ* mat K2 A) +
      quad 10000000000000000 d (x ᵥ* mat K2 COARSE) + (g - 2019 * e ^ 2) * nrm x ^ 2) (hh : h ^ 2 ≤ 1) (h0 : 0 ≤ y)
    (hy : d * side (x ᵥ* mat K2 COARSE) ^ 2 + g * nrm x ^ 2 = y ^ 2) : cyl h (x ᵥ* X) ≤ y := by
  have : cyl h (x ᵥ* X) ≤ _ := semi_sub (cyl_eq h (x ᵥ* mat K2 A)).le
    (cyl_le (c := 1.42) (x ᵥ* mat K2 A - x ᵥ* X) ⟨by norm_num, by linarith only [hh]⟩)
  --> this : (cyl h) (x ᵥ* X) ≤ |h * (x ᵥ* mat K2 A) 0| + side (x ᵥ* mat K2 A) + 1.42 * nrm (x ᵥ* mat K2 A - x ᵥ* X)
  refine le_of_sq_le_sq ?_ h0
  --> ⊢ (cyl h) (x ᵥ* X) ^ 2 ≤ y ^ 2
  grw [this, fro_vecMul hA, sq_add_le (s := 1 / 1000) (by norm_num), add_comm |_|, sq_add_le ha, sq_abs, ← hy]
  --> ⊢ (1 + 1 / 1000) * ((1 + a) * side (x ᵥ* mat K2 A) ^ 2 + (1 + 1 / a) * (h * (x ᵥ* mat K2 A) 0) ^ 2) + (1 + 1 / (1 / 1000)) * (1.42 * (e * nrm x)) ^ 2 ≤ d * side (x ᵥ* mat K2 COARSE) ^ 2 + g * nrm x ^ 2
  simp only [quad, coarse_zero, hx] at H
  --> H : 0 ≤ -1.001 * (1 + 1 / a) * h ^ 2 * (x ᵥ* mat K2 A) 0 ^ 2 + -1.001 * (1 + a) * side (x ᵥ* mat K2 A) ^ 2 + (10000000000000000 * (0 / 8) ^ 2 + d * side (x ᵥ* mat K2 COARSE) ^ 2) + (g - 2019 * e ^ 2) * nrm x ^ 2
  linarith only [H, sq_nonneg (e * nrm x)]

theorem one_le_rho : 1 ≤ rho := (fact% par).2.2.2.2.2.2.1

theorem stride_le {l : ℕ} (h : l < 3) {x : Vec K2} (hx : x 0 = 0) : nm 0 (x ᵥ* stride l) ≤ (if l < 2 then 1 else rho) * nrm x :=
  have ⟨a, b⟩ := (fact% fine) l h
  have := one_le_rho
  hull_spec ((terr_spec l).flip _) a hx (form_spec b x) (by norm_num) (by positivity) (by split <;> ring)

theorem nm_le_rho (x : Vec K2) : nm 1 x ≤ rho * nm 0 x := by
  have : _ + side (rest x ᵥ* mat K2 COARSE) ≤ rho * _ := stride_le (l := 2) (by simp) (x := rest x) (by simp)
  --> this : ((normSeminorm ℝ ℝ).comp ((1 / 8) • LinearMap.proj 0)) (rest x ᵥ* stride 2) + side (rest x ᵥ* mat K2 COARSE) ≤ rho * nrm (rest x)
  grw [nm_coarse, nm_zero, mul_add, ← this, ← one_le_rho, one_mul]
  --> ⊢ |x 0| / 8 + side (rest x ᵥ* mat K2 COARSE) ≤ |x 0| / 8 + (((normSeminorm ℝ ℝ).comp ((1 / 8) • LinearMap.proj 0)) (rest x ᵥ* stride 2) + side (rest x ᵥ* mat K2 COARSE))
  exact add_le_add le_rfl (le_add_of_nonneg_left (semi_nonneg ..))

theorem nm_le (x : Vec K2) : nm 0 x ≤ nm 1 x := by
  rw [nm_zero, nm_coarse]
  --> ⊢ |x 0| / 8 + nrm (rest x) ≤ |x 0| / 8 + side (rest x ᵥ* mat K2 COARSE)
  exact add_le_add le_rfl (le_of_sq_le_sq (by simpa [quad, coarse_zero] using form_spec (fact% order) (rest x)) (semi_nonneg ..))

theorem fine_le {l : ℕ} (h : l < 2) {x : Vec K2} (hx : x 0 = 0) : nm 0 (x ᵥ* move l) ≤ nm 0 x := by
  simpa only [stride, if_pos h, nm_zero x, rest_eq, hx, abs_zero, zero_div, zero_add, zero_smul, sub_zero, one_mul] using
    stride_le (l := l) (by omega) hx

theorem coarse_le {l : ℕ} (h : l < 3) {x : Vec K2} (hx : x 0 = 0) : nm 1 (x ᵥ* move l) ≤ theta l * nm 1 x := by
  obtain ⟨a, b⟩ := (fact% coarse) l h
  --> a : 0 < ball 1 l
  --> b : psd (32 * K2) fun i j => if i < j then 0 else if j < i then 2 * (Numerics.gram K2 (Mixed l) (-1.001 * (1 + 1 / ball 1 l) * ↑(1 ^ 2)) (-1.001 * (1 + ball 1 l)) i j + Numerics.gram K2 COARSE 10000000000000000 (theta l ^ 2) i j) else Numerics.gram K2 (Mixed l) (-1.001 * (1 + 1 / ball 1 l) * ↑(1 ^ 2)) (-1.001 * (1 + ball 1 l)) i j + Numerics.gram K2 COARSE 10000000000000000 (theta l ^ 2) i j + (0 - 2019 * xerr l ^ 2)
  rw [Nat.cast_pow, Nat.cast_one] at b
  --> b : psd (32 * K2) fun i j => if i < j then 0 else if j < i then 2 * (Numerics.gram K2 (Mixed l) (-1.001 * (1 + 1 / ball 1 l) * 1 ^ 2) (-1.001 * (1 + ball 1 l)) i j + …) else Numerics.gram K2 (Mixed l) (-1.001 * (1 + 1 / ball 1 l) * 1 ^ 2) (-1.001 * (1 + ball 1 l)) i j + … + (0 - 2019 * xerr l ^ 2)
  rw [nm_one, vecMul_vecMul]
  --> ⊢ (cyl 1) (x ᵥ* (move l * mat K2 COARSE)) ≤ theta l * (nm 1) x
  exact hull_spec (xerr_spec h) a hx (form_spec b x) (by simp) (mul_nonneg (theta_mem l).1 (semi_nonneg ..))
    (by simp [nm_coarse, rest_eq, hx, mul_pow])

end RD

end
end

section -- Lo.Atoms


/-! Each letter maps a node or a proxy near to a multiple of another. -/
noncomputable section
set_option maxHeartbeats 200000
namespace RD
open Finset Numerics Matrix

theorem dot_le_chunks (n A i B j : ℕ) : |vec n A i ⬝ᵥ vec n B j| ≤ ∑ c ∈ range n, chunk A i c * chunk B j c := by
  simp only [dotProduct, vec]
  --> ⊢ |∑ i_1, ent A i ↑i_1 * ent B j ↑i_1| ≤ ∑ c ∈ range n, chunk A i c * chunk B j c
  rw [← sum_range fun c => ent A i c * ent B j c, sum_blocks]
  --> ⊢ |∑ c ∈ range n, ∑ j_1 ∈ range 32, ent A i (32 * c + j_1) * ent B j (32 * c + j_1)| ≤ …
  refine norm_sum_le_of_le (E := ℝ) _ fun c _ => ?_
  --> c : ℕ;  x✝ : c ∈ range n
  --> ⊢ ‖∑ j_1 ∈ range 32, ent A i (32 * c + j_1) * ent B j (32 * c + j_1)‖ ≤ chunk A i c * chunk B j c
  rw [sum_range]
  --> ⊢ ‖∑ i_1, ent A i (32 * c + ↑i_1) * ent B j (32 * c + ↑i_1)‖ ≤ chunk A i c * chunk B j c
  exact (abs_dot_le ..).trans (mul_le_mul_of_nonneg (chunk_spec ..) (chunk_spec ..) (semi_nonneg ..) (chunk_nonneg ..))

theorem sum_below {m n : ℕ} (h : m ≤ n) (f : ℕ → ℝ) : (∑ j : Fin (32 * n), if j < 32 * m then f j else 0) = ∑ j ∈ range (32 * m), f j := by
  rw [← sum_range fun j => if j < 32 * m then f j else 0, ← sum_filter]
  --> ⊢ ∑ a ∈ range (32 * n) with a < 32 * m, f a = ∑ j ∈ range (32 * m), f j
  congr 1
  --> ⊢ {a ∈ range (32 * n) | a < 32 * m} = range (32 * m)
  grind

theorem partial_spec {m o A i M B k : ℕ} (h : m ≤ K2) (h0 : 0 < m) (hm : min K2 (wide B) ≤ m) :
    nrm (mat K2 M *ᵥ vec K2 A i - vec K2 B k - (dot K2 o A i M 0 - vec K2 B k 0) • unit0) ≤
      √(∑ j ∈ range (32 * m), (if j = 0 then 0 else dot K2 o A i M j - ent B k j) ^ 2 +
        (∑ c ∈ range K2, chunk A i c * √(∑ j ∈ range (32 * K2), (if j < 32 * m then 0 else chunk M j c) ^ 2)) ^ 2) + blur m o A i M := by
  let t : Vec K2 := fun j => if j < 32 * m then 0 else vec K2 A i ⬝ᵥ vec K2 M j
  let d : Vec K2 := fun j => if j < 32 * m then dot K2 o A i M j - vec K2 A i ⬝ᵥ vec K2 M j else 0
  have h1 := semi_sum nrm (range K2) fun c => chunk A i c • fun j : Fin (32 * K2) => if j < 32 * m then 0 else chunk M j c
  --> h1 : nrm (∑ i_1 ∈ range K2, chunk A i i_1 • fun j => if ↑j < 32 * m then 0 else chunk M (↑j) i_1) ≤ ∑ i_1 ∈ range K2, nrm (chunk A i i_1 • fun j => if ↑j < 32 * m then 0 else chunk M (↑j) i_1)
  replace h1 := le_trans (nrm_mono (x := t) fun j => by by_cases h : j < 32 * m <;> simp [t, h, dot_le_chunks]) h1
  --> h1 : nrm t ≤ ∑ i_1 ∈ range K2, nrm (chunk A i i_1 • fun j => if ↑j < 32 * m then 0 else chunk M (↑j) i_1)
  simp only [semi_smul, abs_of_nonneg (chunk_nonneg ..)] at h1
  --> h1 : nrm t ≤ ∑ x ∈ range K2, chunk A i x * nrm fun j => if ↑j < 32 * m then 0 else chunk M (↑j) x
  refine semi_sub (Real.le_sqrt_of_sq_le ?_) ?_ (add_sub_cancel_right _ d).symm
  --> ⊢ nrm (mat K2 M *ᵥ vec K2 A i - vec K2 B k - … + d) ^ 2 ≤ … + …
  · simp only [sum_range (n := 32 * K2), ← nrm_eq]
    --> ⊢ … ≤ … + (∑ x ∈ range K2, chunk A i x * nrm fun i => if ↑i < 32 * m then 0 else chunk M (↑i) x) ^ 2
    grw [← h1, ← sum_below h, nrm_sq, nrm_sq, ← sum_add_distrib]
    --> ⊢ ∑ i_1, … i_1 ^ 2 ≤ ∑ x, ((if ↑x < 32 * m then (if ↑x = 0 then 0 else dot K2 o A i M ↑x - ent B k ↑x) ^ 2 else 0) + t x ^ 2)
    refine sum_le_sum fun j _ => ?_
    --> j : Fin (32 * K2);  x✝ : j ∈ univ
    --> ⊢ … j ^ 2 ≤ (if ↑j < 32 * m then (if ↑j = 0 then 0 else dot K2 o A i M ↑j - ent B k ↑j) ^ 2 else 0) + t j ^ 2
    have : (mat K2 M *ᵥ vec K2 A i) j = vec K2 A i ⬝ᵥ vec K2 M j := dotProduct_comm ..
    rcases eq_or_ne j 0 with rfl | j0
    --> x✝ : 0 ∈ univ;  this : (mat K2 M *ᵥ vec K2 A i) 0 = vec K2 A i ⬝ᵥ vec K2 M ↑0
    --> ⊢ … 0 ^ 2 ≤ (if ↑0 < 32 * m then (if ↑0 = 0 then 0 else dot K2 o A i M ↑0 - ent B k ↑0) ^ 2 else 0) + t 0 ^ 2
    · simp [t, d, this, unit0, h0]
    --> j0 : j ≠ 0
    by_cases hj : j < 32 * m
    --> hj : ↑j < 32 * m
    · simp [t, d, this, unit0, j0, j0.symm, hj, vec]
    --> hj : ¬↑j < 32 * m
    · simp [t, d, this, unit0, j0.symm, hj, vec, ent_eq B, show ¬j < 32 * wide B by omega]
  --> ⊢ nrm d ≤ blur m o A i M
  · rw [← Real.sqrt_sq (show 0 ≤ blur m o A i M from mul_nonneg (Real.sqrt_nonneg _) (fuzz_nonneg ..)), nrm_eq]
    --> ⊢ √(∑ i, d i ^ 2) ≤ √(blur m o A i M ^ 2)
    refine Real.sqrt_le_sqrt ((sum_le_sum fun j _ => ?_).trans_eq ((sum_below h fun _ => fuzz o A i M ^ 2).trans ?_))
    --> j : Fin (32 * K2);  x✝ : j ∈ univ  ⊢ d j ^ 2 ≤ if ↑j < 32 * m then fuzz o A i M ^ 2 else 0
    · unfold d
      --> ⊢ (if ↑j < 32 * m then dot K2 o A i M ↑j - vec K2 A i ⬝ᵥ vec K2 M ↑j else 0) ^ 2 ≤ …
      split
      --> h✝ : ↑j < 32 * m  ⊢ (dot K2 o A i M ↑j - vec K2 A i ⬝ᵥ vec K2 M ↑j) ^ 2 ≤ fuzz o A i M ^ 2
      exacts [sq_le_sq.2 ((dot_spec ..).trans (le_abs_self _)), by simp]
    --> ⊢ ∑ j ∈ range (32 * m), fuzz o A i M ^ 2 = blur m o A i M ^ 2
    · simp [blur, mul_pow]

variable [Fact Facts]

theorem resid_spec (x l y : ℕ) :
    nrm (atom x ᵥ* stride l - atom y - (dot K2 (care x l) (blk x) (row x) (stepper l) 0 - atom y 0) • unit0) ≤ resid x l y := by
  refine semi_sub (partial_spec (min_le_left ..) (by have := NeZero.pos K2; omega) (by omega))
    ((fro_mulVec (terr_spec l) (atom x)).trans (mul_le_mul_of_nonneg_left (size_spec ..) (terr_spec l).nonneg)) ?_
  --> ⊢ atom x ᵥ* stride l - atom y - … = mat K2 (stepper l) *ᵥ vec K2 (blk x) (Numerics.row x) - vec K2 (blk y) (Numerics.row y) - (dot K2 (care x l) (blk x) (Numerics.row x) (stepper l) 0 - vec K2 (blk y) (Numerics.row y) 0) • unit0 - (mat K2 (stepper l) *ᵥ atom x - (stride l)ᵀ *ᵥ atom x)
  simp only [mulVec_transpose, atom]
  --> ⊢ vec K2 (blk x) (Numerics.row x) ᵥ* stride l - vec K2 (blk y) (Numerics.row y) - … = mat K2 (stepper l) *ᵥ vec K2 (blk x) (Numerics.row x) - vec K2 (blk y) (Numerics.row y) - (dot K2 (care x l) (blk x) (Numerics.row x) (stepper l) 0 - vec K2 (blk y) (Numerics.row y) 0) • unit0 - (mat K2 (stepper l) *ᵥ vec K2 (blk x) (Numerics.row x) - vec K2 (blk x) (Numerics.row x) ᵥ* stride l)
  module

theorem bulk_spec (x : ℕ) : ∀ s : Fin 2, nm s (atom x) ≤ bulk s x := by
  refine Fin.forall_fin_two.2 ⟨(cyl_le _).trans (mul_le_mul_of_nonneg_left (size_spec ..) (by norm_num)),
    add_le_add (congrArg abs ?_).le (le_of_eq_of_le (congrArg nrm ?_) ((side_le _).trans (resid_spec x 2 0)))⟩
  --> ⊢ (1 • LinearMap.proj 0) ((vecMulLinear (mat K2 COARSE)) (atom x)) = 1 / 8 * ent (blk x) (Numerics.row x) 0
  · simp [coarse_zero, inv_mul_eq_div, atom, vec]
  --> ⊢ rest ((vecMulLinear (mat K2 COARSE)) (atom x)) = rest (atom x ᵥ* stride 2 - atom 0 - (dot K2 (care x 2) (blk x) (Numerics.row x) (stepper 2) 0 - atom 0 0) • unit0)
  · have e : rest unit0 = 0 := by simp [rest_eq, unit0]
    simp [e, corner, stride]

/-- The edge of the third letter only forgets. The letter itself is left to a proxy. -/
def edge (l : ℕ) : Mat K2 := if l < 2 then move l else 1

theorem nm_unit (c : ℝ) : ∀ s : Fin 2, nm s (c • unit0) = |c| / 8 := by
  simp [Fin.forall_fin_two, nm_zero, nm_coarse, rest_eq, unit0]

theorem fault_spec (x : ℕ) {l : ℕ} (h : l < 3) :
    ∀ s : Fin 2, nm s (atom x ᵥ* edge l - atom (kid x l) - kappa x l • unit0) ≤ fault s x l := by
  rcases Nat.lt_succ_iff_lt_or_eq.1 h with h | rfl
  swap
  --> h : 2 < 3
  --> ⊢ ∀ (s : Fin 2), (nm ↑s) (atom x ᵥ* edge 2 - atom (kid x 2) - kappa x 2 • unit0) ≤ fault (↑s) x 2
  · simp [edge, kid_two, kappa, fault]
  --> h : l < 2
  have a : nm 0 _ ≤ resids x l := (cyl_le _).trans (mul_le_mul_of_nonneg_left (resid_spec ..) (by norm_num))
  --> a : (nm 0) (atom x ᵥ* stride l - atom (kid x l) - (dot K2 (care x l) (blk x) (Numerics.row x) (stepper l) 0 - atom (kid x l) 0) • unit0) ≤ resids x l
  simp only [stride, edge, kappa, fault, if_pos h, if_neg h.not_ge] at a ⊢
  --> a : (nm 0) (atom x ᵥ* move l - atom (kid x l) - …) ≤ resids x l
  --> ⊢ ∀ (s : Fin 2), (nm ↑s) (atom x ᵥ* move l - atom (kid x l) - kappas x l • unit0) ≤ if ↑s = 0 then resids x l else if ent (blk x) (Numerics.row x) 0 = 0 then min (rho * resids x l) (rough x + |kappas x l| / 8 + rough (kid x l)) else rho * resids x l
  have b := (nm_le_rho _).trans (mul_le_mul_of_nonneg_left a (zero_le_one.trans one_le_rho))
  --> b : (nm 1) (atom x ᵥ* move l - atom (kid x l) - (dot K2 (care x l) (blk x) (Numerics.row x) (stepper l) 0 - atom (kid x l) 0) • unit0) ≤ rho * resids x l
  refine Fin.forall_fin_two.2 ⟨a, ?_⟩
  --> ⊢ (nm ↑1) … ≤ if ↑1 = 0 then resids x l else …
  rw [if_neg (by simp)]
  --> ⊢ (nm ↑1) (atom x ᵥ* move l - atom (kid x l) - kappas x l • unit0) ≤ if ent (blk x) (Numerics.row x) 0 = 0 then min (rho * resids x l) (rough x + |kappas x l| / 8 + rough (kid x l)) else rho * resids x l
  split_ifs with h0
  --> h0 : ent (blk x) (Numerics.row x) 0 = 0
  --> ⊢ (nm ↑1) (atom x ᵥ* move l - atom (kid x l) - kappas x l • unit0) ≤ min (rho * resids x l) (rough x + |kappas x l| / 8 + rough (kid x l))
  exacts [le_min b (semi_sub (semi_sub ((coarse_le ‹_› h0).trans ((mul_le_of_le_one_left (semi_nonneg ..) (theta_mem l).2).trans
    (bulk_spec x 1))) (nm_unit _ 1).le rfl) (bulk_spec _ 1) (sub_right_comm ..)), b]

def nodeVec (x : ℕ) : Vec K2 := ∑ i ∈ range (chain x), coef x i • atom (suffix x i)

theorem slip_spec {x l : ℕ} (hl : l < 3) (h : chain (target x l) ≤ l % 2 + chain x ∧
    ∀ i < chain (target x l), suffix (target x l) i = if i < l % 2 then 1 else kid (suffix x (i - l % 2)) l) (s : Fin 2) :
    nm s (nodeVec x ᵥ* edge l - zed x l • nodeVec (target x l)) ≤ slip s x l := by
  have e : nodeVec (target x l) = ∑ i ∈ range (l % 2 + chain x),
      coef (target x l) i • atom (if i < l % 2 then 1 else kid (suffix x (i - l % 2)) l) :=
    sum_subset_zero_on_sdiff (by simpa using h.1) (fun i hi => by rw [coef, if_neg (by grind), zero_smul])
      fun i hi => by rw [h.2 i (mem_range.1 hi)]
  have a := sum_le_sum (s := range (chain x)) fun i _ => semi_add (semi_mul (coef x i) (fault_spec (suffix x i) hl s))
    (semi_mul (coef x i - zed x l * coef (target x l) (l % 2 + i)) (bulk_spec (kid (suffix x i) l) s)) rfl
  --> a : ∑ i ∈ range (chain x), (nm ↑s) (coef x i • (atom (suffix x i) ᵥ* edge l - atom (kid (suffix x i) l) - kappa (suffix x i) l • unit0) + (coef x i - zed x l * coef (target x l) (l % 2 + i)) • atom (kid (suffix x i) l)) ≤ ∑ i ∈ range (chain x), (|coef x i| * fault (↑s) (suffix x i) l + |coef x i - zed x l * coef (target x l) (l % 2 + i)| * bulk (↑s) (kid (suffix x i) l))
  refine semi_add ((semi_sum ..).trans a) (nm_unit _ s).le ?_
  --> ⊢ nodeVec x ᵥ* edge l - zed x l • nodeVec (target x l) = ∑ i ∈ range (chain x), (coef x i • (atom (suffix x i) ᵥ* edge l - atom (kid (suffix x i) l) - kappa (suffix x i) l • unit0) + (coef x i - zed x l * coef (target x l) (l % 2 + i)) • atom (kid (suffix x i) l)) + (top x l - ↑(l % 2) * zed x l * coef (target x l) 0) • unit0
  rw [e, nodeVec, top, sum_range_add]
  --> ⊢ (∑ i ∈ range (chain x), coef x i • atom (suffix x i)) ᵥ* edge l - zed x l • (∑ x_1 ∈ range (l % 2), coef (target x l) x_1 • atom (if x_1 < l % 2 then 1 else kid (suffix x (x_1 - l % 2)) l) + ∑ x_1 ∈ range (chain x), coef (target x l) (l % 2 + x_1) • atom (if l % 2 + x_1 < l % 2 then 1 else kid (suffix x (l % 2 + x_1 - l % 2)) l)) = … + (∑ i ∈ range (chain x), coef x i * kappa (suffix x i) l - …) • unit0
  simp only [sum_vecMul, smul_vecMul, smul_sub, sub_smul, sum_smul, mul_smul, sum_add_distrib, sum_sub_distrib, ← smul_sum,
    add_lt_iff_neg_left, not_lt_zero, if_false, Nat.add_sub_cancel_left]
  rcases l.mod_two_eq_zero_or_one with h | h <;> simp only [h, sum_range_zero, sum_range_one, zero_lt_one, if_true, corner] <;> module

def proxyVec (p : ℕ) : Vec K2 := vec K2 PROXY p ᵥ* mat K2 CINV

omit [Fact Facts] in
theorem proxy_spec {X : ℕ → ℝ} {x : Vec K2} {e : ℝ} (h : nrm ((X ·.1) - x ᵥ* mat K2 COARSE) ≤ e) (c : ℝ) (p : ℕ) :
    nm 1 (x - c • proxyVec p) ≤ |X 0 - c * ent PROXY p 0| + √(∑ j ∈ range (32 * K2), (X j - c * ent PROXY p j) ^ 2 -
      (X 0 - c * ent PROXY p 0) ^ 2) + 1.42 * (e + |c| * (ierr * size K2 PROXY p)) := by
  have a := unity_spec K2 CINV COARSE UNIT2
  --> a : fro (mat K2 CINV * mat K2 COARSE - 1) ≤ unity K2 CINV COARSE UNIT2
  have b := semi_add h (semi_mul c ((fro_vecMul a _).trans
    (mul_le_mul_of_nonneg_left (size_spec K2 PROXY p) ((semi_nonneg ..).trans a)))) rfl
  --> b : nrm ((fun x => X ↑x) - x ᵥ* mat K2 COARSE + c • (vec K2 PROXY p ᵥ* (mat K2 CINV * mat K2 COARSE) - vec K2 PROXY p ᵥ* 1)) ≤ e + |c| * (unity K2 CINV COARSE UNIT2 * size K2 PROXY p)
  rw [nm_one]
  --> ⊢ (cyl 1) ((x - c • proxyVec p) ᵥ* mat K2 COARSE) ≤ …
  refine semi_sub (x := (X ·.1) - c • vec K2 PROXY p) ?_ ((cyl_le _).trans (mul_le_mul_of_nonneg_left b (by norm_num))) ?_
  --> ⊢ (cyl 1) ((fun x => X ↑x) - c • vec K2 PROXY p) ≤ …
  · rw [cyl_eq, one_mul, ← Real.sqrt_sq (semi_nonneg ..), side_sq, nrm_sq, sum_range]
    --> ⊢ |… 0| + √(∑ i, ((fun x => X ↑x) - c • vec K2 PROXY p) i ^ 2 - ((fun x => X ↑x) - c • vec K2 PROXY p) 0 ^ 2) ≤ |X 0 - c * ent PROXY p 0| + √(∑ i, (X ↑i - c * ent PROXY p ↑i) ^ 2 - (X 0 - c * ent PROXY p 0) ^ 2)
    rfl
  --> ⊢ (x - c • proxyVec p) ᵥ* mat K2 COARSE = (fun x => X ↑x) - c • vec K2 PROXY p - ((fun x => X ↑x) - x ᵥ* mat K2 COARSE + c • (vec K2 PROXY p ᵥ* (mat K2 CINV * mat K2 COARSE) - vec K2 PROXY p ᵥ* 1))
  · simp only [sub_vecMul, smul_vecMul, proxyVec, vecMul_vecMul, vecMul_one]
    --> ⊢ x ᵥ* mat K2 COARSE - c • … = (fun x => X ↑x) - c • vec K2 PROXY p - ((fun x => X ↑x) - x ᵥ* mat K2 COARSE + c • (vec K2 PROXY p ᵥ* (mat K2 CINV * mat K2 COARSE) - vec K2 PROXY p))
    module

theorem cover_spec (p : ℕ) {l : ℕ} (h : l < 3) :
    |pcoef p l| + nm 1 (proxyVec p ᵥ* move l - pcoef p l • proxyVec (pnext p l)) ≤ cover p l := by
  refine add_le_add le_rfl (proxy_spec ?_ ..)
  --> ⊢ nrm ((fun x => dot K2 1 PROXY p (Coarse l + 1) ↑x) - proxyVec p ᵥ* move l ᵥ* mat K2 COARSE) ≤ blur K2 1 PROXY p (Coarse l + 1) + gerr l * size K2 PROXY p
  rw [proxyVec, vecMul_vecMul, vecMul_vecMul, ← mulVec_transpose]
  --> ⊢ nrm (… - (mat K2 CINV * (move l * mat K2 COARSE))ᵀ *ᵥ vec K2 PROXY p) ≤ …
  exact (((Close.refl K2 CINV).times (xerr_spec h) _).flip _).dots _ _ _ (size_spec ..)

theorem distance_spec (p : ℕ) : nm 1 (nodeVec (pnode p) - pscale p • proxyVec p) ≤ distance p := by
  have a (x) := (terr_spec 2).dots 2 (blk x) (row x) (size_spec ..)
  --> a : ∀ (x : ℕ), nrm (dots K2 2 (blk x) (Numerics.row x) (stepper 2) - (stride 2)ᵀ *ᵥ vec K2 (blk x) (Numerics.row x)) ≤ blur K2 2 (blk x) (Numerics.row x) (stepper 2) + terr 2 * size K2 (blk x) (Numerics.row x)
  have b := sum_le_sum (s := range (chain (pnode p))) fun i _ => semi_mul (coef (pnode p) i) (a (suffix (pnode p) i))
  refine proxy_spec (X := fun j => ∑ i ∈ range (chain (pnode p)), coef (pnode p) i * dot K2 2 (blk (suffix (pnode p) i)) (row (suffix (pnode p) i)) (stepper 2) j)
    (le_of_eq_of_le (congrArg nrm ?_) ((semi_sum ..).trans b)) ..
  --> ⊢ (fun x => ∑ i ∈ range (chain (pnode p)), coef (pnode p) i * dot K2 2 (blk (suffix (pnode p) i)) (Numerics.row (suffix (pnode p) i)) (stepper 2) ↑x) - nodeVec (pnode p) ᵥ* mat K2 COARSE = ∑ i ∈ range (chain (pnode p)), coef (pnode p) i • (dots K2 2 (blk (suffix (pnode p) i)) (Numerics.row (suffix (pnode p) i)) (stepper 2) - (stride 2)ᵀ *ᵥ vec K2 (blk (suffix (pnode p) i)) (Numerics.row (suffix (pnode p) i)))
  ext j
  --> j : Fin (32 * K2)
  --> ⊢ (… - nodeVec (pnode p) ᵥ* mat K2 COARSE) j = (∑ i ∈ range (chain (pnode p)), …) j
  simp [nodeVec, sum_vecMul, smul_vecMul, mulVec_transpose, stride, dots, atom, mul_sub]

end RD

end
end

section -- Lo.Stable


/-! Bounds that hold for the right vector of every reproduction. -/
noncomputable section
set_option maxHeartbeats 200000
namespace RD
open Finset Numerics Matrix

/-- After `g` zeros, the word doesn't start inside a letter 0^8 1. -/
def Fits (g : ℕ) (w : W) : Prop := ∀ j < 8, ∀ u, w = .replicate j false ++ true :: u → g + j < 8

theorem Fits.zero {w : W} : Fits 0 w := by simp +contextual [Fits]

theorem Fits.mono {g g' : ℕ} {w : W} (h : Fits g w) (k : g' ≤ g) : Fits g' w :=
  fun j hj u e => by linarith [h j hj u e]

theorem abs_dot_near {x y R : Vec K2} {c a b : ℝ} (ha : |y ⬝ᵥ R| ≤ a) (hb : |(x - c • y) ⬝ᵥ R| ≤ b) : |x ⬝ᵥ R| ≤ |c| * a + b := by
  grw [← ha, ← hb, ← abs_mul, ← abs_add_le]
  --> ⊢ |x ⬝ᵥ R| ≤ |c * y ⬝ᵥ R + (x - c • y) ⬝ᵥ R|
  simp

variable [Fact Facts] {w w' : W} {R : Vec K2} {a b : ℝ}

structure Held (w : W) (R : Vec K2) (a b : ℝ) : Prop where
  a0 : 0 ≤ a
  b0 : 0 ≤ b
  ball x : x 0 = 0 → |x ⬝ᵥ R| ≤ a * nm 0 x + b * nm 1 x
  nodes : ∀ x < NA, Fits (age x) w → |nodeVec x ⬝ᵥ R| ≤ a * pot 0 x + b * pot 1 x
  covered : ∀ p < NP, pnode p = 0 → Fits (page p) w → |proxyVec p ⬝ᵥ R| ≤ a + b

theorem root : nodeVec 1 = unit0 ∧ age 1 = 0 ∧ 1 < NA ∧ pot 0 1 ≤ 1 / 8 ∧ pot 1 1 < 1 / 8 :=
  have ⟨a, b, c, d, e⟩ := fact% root
  ⟨by simp [nodeVec, a, b, c, corner], d, (fact% par).2.2.2.2.2.2.2.2.1, e⟩

theorem ball_of_root (h : ∀ x, x 0 = 0 → |x ⬝ᵥ R| ≤ a * nm 0 x + b * nm 1 x) (k : |unit0 ⬝ᵥ R| ≤ (a + b) / 8) (x) :
    |x ⬝ᵥ R| ≤ a * nm 0 x + b * nm 1 x := by
  refine (abs_dot_near k (rest_eq x ▸ h (rest x) (by simp))).trans_eq ?_
  --> ⊢ |x 0| * ((a + b) / 8) + (a * (nm 0) (x - x 0 • unit0) + b * (nm 1) (x - x 0 • unit0)) = a * (nm 0) x + b * (nm 1) x
  simp [← rest_eq, nm_zero, nm_coarse, show rest (rest x) = rest x by ext; /-> x✝ : Fin (32 * K2)  ⊢ rest (rest x) x✝ = rest x x✝ -/ simp +contextual]
  --> ⊢ |x 0| * ((a + b) / 8) + (a * nrm (rest x) + b * side (rest x ᵥ* mat K2 COARSE)) = a * (|x 0| / 8 + nrm (rest x)) + b * (|x 0| / 8 + side (rest x ᵥ* mat K2 COARSE))
  ring

namespace Held
variable (h : Held w R a b)
include h

theorem all : ∀ x, |x ⬝ᵥ R| ≤ a * nm 0 x + b * nm 1 x := by
  obtain ⟨p, q, r, s, t⟩ := root
  --> p : nodeVec 1 = unit0;  q : age 1 = 0;  r : 1 < NA;  s : pot 0 1 ≤ 1 / 8;  t : pot 1 1 < 1 / 8
  refine ball_of_root h.ball ((p ▸ h.nodes 1 r (q ▸ .zero)).trans ?_)
  --> ⊢ a * pot 0 1 + b * pot 1 1 ≤ (a + b) / 8
  nlinarith only [s, t, h.a0, h.b0]

theorem coarse {x : Vec K2} {e : ℝ} (k : nm 1 x ≤ e) : |x ⬝ᵥ R| ≤ (a + b) * e := by
  have := h.a0
  --> this : 0 ≤ a
  have := h.b0
  --> this : 0 ≤ b
  grw [h.all, nm_le, k, add_mul]

theorem proxies {p : ℕ} (hp : p < NP) (f : Fits (page p) w) : |proxyVec p ⬝ᵥ R| ≤ a + b := by
  have k := (fact% proxies) p hp
  --> k : if pnode p = 0 then ∀ l < if page p < 8 then 3 else 2, pnext p l < NP ∧ (page (pnext p l) ≤ if l = 0 then page p + 1 else 0) ∧ cover p l ≤ 1 else pnode p < NA ∧ age (pnode p) ≤ page p ∧ 0 < pscale p ∧ max (pot 0 (pnode p)) (pot 1 (pnode p)) + distance p ≤ pscale p
  by_cases e : pnode p = 0
  --> e : pnode p = 0
  · exact h.covered p hp e f
  --> e : ¬pnode p = 0
  obtain ⟨k1, k2, k3, k4⟩ := if_neg e ▸ k
  --> k1 : pnode p < NA;  k2 : age (pnode p) ≤ page p;  k3 : 0 < pscale p
  --> k4 : max (pot 0 (pnode p)) (pot 1 (pnode p)) + distance p ≤ pscale p
  have := h.a0
  --> this : 0 ≤ a
  have := h.b0
  --> this : 0 ≤ b
  have := norm_sub_le_of_le (E := ℝ) (h.nodes _ k1 (f.mono k2)) (h.coarse (distance_spec p))
  --> this : ‖nodeVec (pnode p) ⬝ᵥ R - (nodeVec (pnode p) - pscale p • proxyVec p) ⬝ᵥ R‖ ≤ a * pot 0 (pnode p) + b * pot 1 (pnode p) + (a + b) * distance p
  refine abs_cancel this (pscale p) ?_ k3 (by simp)
  --> ⊢ a * pot 0 (pnode p) + b * pot 1 (pnode p) + (a + b) * distance p ≤ pscale p * (a + b)
  grw [← k4, mul_comm _ (a + b), mul_add, add_mul a b (max ..)]
  --> ⊢ … ≤ a * max (pot 0 (pnode p)) (pot 1 (pnode p)) + b * max (pot 0 (pnode p)) (pot 1 (pnode p)) + (a + b) * distance p
  gcongr <;> simp

theorem cover {p l : ℕ} (hl : l < 3) (hp : pnext p l < NP) (f : Fits (page (pnext p l)) w) :
    |proxyVec p ⬝ᵥ move l *ᵥ R| ≤ (a + b) * cover p l := by
  have := add_nonneg h.a0 h.b0
  --> this : 0 ≤ a + b
  grw [← cover_spec p hl, dotProduct_mulVec, mul_add, mul_comm (a + b)]
  --> ⊢ |proxyVec p ᵥ* move l ⬝ᵥ R| ≤ |pcoef p l| * (a + b) + (a + b) * (nm 1) (proxyVec p ᵥ* move l - pcoef p l • proxyVec (pnext p l))
  exact abs_dot_near (h.proxies hp f) (h.coarse le_rfl)

theorem covers {p l : ℕ} (hp : p < NP) (e : pnode p = 0) (hl : l < if page p < 8 then 3 else 2)
    (f : Fits (if l = 0 then page p + 1 else 0) w) : |proxyVec p ⬝ᵥ move l *ᵥ R| ≤ a + b :=
  have ⟨k1, k2, k3⟩ := (if_pos e).mp ((fact% proxies) p hp) l hl
  (h.cover (by split at hl <;> omega) k1 (f.mono k2)).trans (mul_le_of_le_one_right (add_nonneg h.a0 h.b0) k3)

theorem clean {l : ℕ} (hl : l < 2) (f : ∀ g, Fits g w' → Fits (if l = 0 then g + 1 else 0) w) :
    ∃ a' b', Held w' (move l *ᵥ R) a' b' ∧ a' + b' = (a + b) * grow l := by
  have := h.a0
  --> this : 0 ≤ a
  have := h.b0
  --> this : 0 ≤ b
  have := (theta_mem l).1
  --> this : 0 ≤ theta l
  have := sub_nonneg.2 (theta_mem l).2
  --> this : 0 ≤ 1 - theta l
  have g : 1 ≤ grow l := one_le_pow₀ (le_add_of_nonneg_right (fact% par).2.2.1)
  refine ⟨grow l * (a + b * (1 - theta l)), grow l * (b * theta l),
    ⟨by positivity, by positivity, fun x hx => ?_, fun x hx k => ?_, fun p hp e k => ?_⟩, by ring⟩
  --> x : Fin (32 * K2) → ℝ;  hx : x 0 = 0
  --> ⊢ |x ⬝ᵥ move l *ᵥ R| ≤ grow l * (a + b * (1 - theta l)) * (nm 0) x + grow l * (b * theta l) * (nm 1) x
  · grw [dotProduct_mulVec, h.all, fine_le hl hx, coarse_le (by omega) hx, ← g, ← this]
    --> ⊢ a * (nm 0) x + b * (theta l * (nm 1) x) ≤ 1 * (a + b * 0) * (nm 0) x + 1 * (b * theta l) * (nm 1) x
    exact le_of_eq (by ring)
  --> x : ℕ;  hx : x < NA;  k : Fits (age x) w'
  --> ⊢ |nodeVec x ⬝ᵥ move l *ᵥ R| ≤ grow l * (a + b * (1 - theta l)) * pot 0 x + grow l * (b * theta l) * pot 1 x
  · obtain ⟨⟨p, q⟩, r, s, t⟩ := (fact% edges) x hx l hl
    --> p : target x l < NA
    --> q : chain (target x l) ≤ l % 2 + chain x ∧ ∀ i < chain (target x l), suffix (target x l) i = if i < l % 2 then 1 else kid (suffix x (i - l % 2)) l
    --> r : age (target x l) ≤ if l = 0 then age x + 1 else 0
    --> s : |zed x l| * pot 0 (target x l) + slips x l ≤ grow l * pot 0 x
    --> t : |zed x l| * pot 1 (target x l) + slip 1 x l ≤ grow l * ((1 - theta l) * pot 0 x + theta l * pot 1 x)
    have e := Fin.forall_fin_two.1 (slip_spec (by omega) q)
    --> e : (nm ↑0) (nodeVec x ᵥ* edge l - zed x l • nodeVec (target x l)) ≤ slip (↑0) x l ∧ (nm ↑1) (nodeVec x ᵥ* edge l - zed x l • nodeVec (target x l)) ≤ slip (↑1) x l
    rw [Fin.val_zero, Fin.val_one, edge, if_pos hl] at e
    --> e : (nm 0) (nodeVec x ᵥ* move l - zed x l • nodeVec (target x l)) ≤ slip 0 x l ∧ (nm 1) (nodeVec x ᵥ* move l - zed x l • nodeVec (target x l)) ≤ slip 1 x l
    grw [dotProduct_mulVec, abs_dot_near (c := zed x l) (h.nodes _ p ((f _ k).mono r)) (h.all _), e.1, e.2]
    --> ⊢ |zed x l| * (a * pot 0 (target x l) + b * pot 1 (target x l)) + (a * slip 0 x l + b * slip 1 x l) ≤ …
    rw [slips] at s
    --> s : |zed x l| * pot 0 (target x l) + slip 0 x l ≤ grow l * pot 0 x
    linear_combination a * s + b * t
  --> p : ℕ;  hp : p < NP;  e : pnode p = 0;  k : Fits (page p) w'
  --> ⊢ |proxyVec p ⬝ᵥ move l *ᵥ R| ≤ grow l * (a + b * (1 - theta l)) + grow l * (b * theta l)
  · grw [h.covers hp e (by split <;> omega) (f _ k), ← g]
    --> ⊢ a + b ≤ 1 * (a + b * (1 - theta l)) + 1 * (b * theta l)
    exact le_of_eq (by ring)

theorem dirty : Held (true :: w) (move 2 *ᵥ R) 0 (a + b) := by
  have h0 := add_nonneg h.a0 h.b0
  --> h0 : 0 ≤ a + b
  have h1 {c} (hc : a + b ≤ c) (x) (hx : x 0 = 0) : |x ⬝ᵥ move 2 *ᵥ R| ≤ 0 * nm 0 x + c * nm 1 x := by
    grw [dotProduct_mulVec, h.coarse (coarse_le (by simp) hx), (theta_mem 2).2, hc]
    --> ⊢ c * (1 * (nm 1) x) ≤ 0 * (nm 0) x + c * (nm 1) x
    simp
  have h2 {c} (hc : a + b ≤ c) (k : |unit0 ⬝ᵥ move 2 *ᵥ R| ≤ (0 + c) / 8) (x) (hx : x < NA) (f : Fits (age x) (true :: w)) :
      |nodeVec x ⬝ᵥ move 2 *ᵥ R| ≤ 0 * pot 0 x + c * pot 1 x := by
    obtain ⟨⟨-, p⟩, q, r, s, t⟩ := ((fact% walls) x hx).resolve_left (f 0 (by simp) w rfl).not_ge
    --> p : chain (target x 2) ≤ 2 % 2 + chain x ∧ ∀ i < chain (target x 2), suffix (target x 2) i = if i < 2 % 2 then 1 else kid (suffix x (i - 2 % 2)) 2
    --> q : pnode (proxy (target x 2)) = target x 2;  r : pnext (proxy (target x 2)) 2 < NP
    --> s : page (pnext (proxy (target x 2)) 2) = 0
    --> t : |zed x 2| * wall (proxy (target x 2)) + slip 1 x 2 ≤ pot 1 x
    have c0 := h0.trans hc
    --> c0 : 0 ≤ c
    have all {x e} (he : nm 1 x ≤ e) : |x ⬝ᵥ move 2 *ᵥ R| ≤ c * e := by grw [ball_of_root (h1 hc) k, he]; /-> ⊢ 0 * (nm 0) x + c * e ≤ c * e -/ simp
    have := abs_dot_near ((h.cover (by simp) r (s ▸ .zero)).trans (mul_le_mul_of_nonneg_right hc
      (le_trans (by positivity) (cover_spec _ (by simp))))) (all (distance_spec _))
    --> this : |nodeVec (pnode (proxy (target x 2))) ⬝ᵥ move 2 *ᵥ R| ≤ |pscale (proxy (target x 2))| * (c * Numerics.cover (proxy (target x 2)) 2) + c * distance (proxy (target x 2))
    rw [q] at this
    --> this : |nodeVec (target x 2) ⬝ᵥ move 2 *ᵥ R| ≤ …
    have := abs_dot_near this (all (slip_spec (by simp) p 1))
    --> this : |nodeVec x ᵥ* edge 2 ⬝ᵥ move 2 *ᵥ R| ≤ |zed x 2| * (… + c * distance (proxy (target x 2))) + c * slip (↑1) x 2
    rw [show edge 2 = 1 from rfl, vecMul_one, Fin.val_one] at this
    --> this : |nodeVec x ⬝ᵥ move 2 *ᵥ R| ≤ … + c * slip 1 x 2
    rw [wall] at t
    --> t : |zed x 2| * (|pscale (proxy (target x 2))| * Numerics.cover (proxy (target x 2)) 2 + distance (proxy (target x 2))) + slip 1 x 2 ≤ pot 1 x
    linear_combination this + c * t
  refine ⟨le_rfl, h0, h1 le_rfl, h2 le_rfl ?_, fun p hp e f =>
    (h.covers (l := 2) hp e (by simp [show page p < 8 from f 0 (by simp) w rfl]) .zero).trans (zero_add _).ge⟩
  --> ⊢ |unit0 ⬝ᵥ move 2 *ᵥ R| ≤ (0 + (a + b)) / 8
  obtain ⟨p, q, r, -, t⟩ := root
  --> p : nodeVec 1 = unit0;  q : age 1 = 0;  r : 1 < NA;  t : pot 1 1 < 1 / 8
  by_contra! k
  --> k : (0 + (a + b)) / 8 < |unit0 ⬝ᵥ move 2 *ᵥ R|  ⊢ False
  have := h2 (c := 8 * |unit0 ⬝ᵥ move 2 *ᵥ R|) (by linarith) (by linarith) 1 r (q ▸ .zero)
  --> this : |nodeVec 1 ⬝ᵥ move 2 *ᵥ R| ≤ 0 * pot 0 1 + 8 * |unit0 ⬝ᵥ move 2 *ᵥ R| * pot 1 1
  rw [p] at this
  --> this : |unit0 ⬝ᵥ move 2 *ᵥ R| ≤ 0 * pot 0 1 + 8 * |unit0 ⬝ᵥ move 2 *ᵥ R| * pot 1 1
  nlinarith only [this, t, k, h0]

end Held

open Filter in
theorem held_start (R : Vec K2) : ∃ a, Held [] R a 0 := by
  obtain ⟨a, p, q, r⟩ := ((eventually_ge_atTop (nrm R)).and (((Set.finite_lt_nat NA).eventually_all.2 fun x _ =>
    eventually_ge_atTop (|nodeVec x ⬝ᵥ R| / pot 0 x)).and ((Set.finite_lt_nat NP).eventually_all.2 fun p _ =>
      eventually_ge_atTop |proxyVec p ⬝ᵥ R|))).exists
  --> a : ℝ;  p : nrm R ≤ a;  q : ∀ i ∈ {i | i < NA}, |nodeVec i ⬝ᵥ R| / pot 0 i ≤ a
  --> r : ∀ i ∈ {i | i < NP}, |proxyVec i ⬝ᵥ R| ≤ a
  refine ⟨a, (semi_nonneg ..).trans p, le_rfl, fun x hx => ?_, fun x hx _ => ?_, fun x hx _ _ => by simpa using r x hx⟩
  --> x : Fin (32 * K2) → ℝ;  hx : x 0 = 0  ⊢ |x ⬝ᵥ R| ≤ a * (nm 0) x + 0 * (nm 1) x
  · grw [abs_dot_le, p]
    --> ⊢ nrm x * a ≤ a * (nm 0) x + 0 * (nm 1) x
    simp [nm_zero, rest_eq, hx, mul_comm]
  --> x : ℕ;  hx : x < NA;  x✝ : Fits (age x) []  ⊢ |nodeVec x ⬝ᵥ R| ≤ a * pot 0 x + 0 * pot 1 x
  · simpa [div_le_iff₀ ((fact% pos) x hx)] using q x hx

theorem held_future (h : Held [] R a 0) (w : W) :
    ∃ a' b, Held w (future framed R w) a' b ∧ a' + b ≤ a * (1 + growth) ^ w.length := by
  have g := (fact% par).2.2.1
  --> g : 0 ≤ growth
  have := h.a0
  --> this : 0 ≤ a
  by_cases! e : ∃ u, w = .replicate 8 false ++ true :: u
  --> e : ∃ u, w = List.replicate 8 false ++ true :: u
  · obtain ⟨u, e⟩ := e
    --> u : List Bool;  e : w = List.replicate 8 false ++ true :: u
    obtain ⟨_, _, p, q⟩ := held_future h u
    --> p : Held u (future framed R u) w✝¹ w✝;  q : w✝¹ + w✝ ≤ a * (1 + growth) ^ u.length
    obtain ⟨a', b, p, r⟩ := p.clean (w' := w) one_lt_two fun _ _ => .zero
    --> a' b : ℝ;  p : Held w (move 1 *ᵥ future framed R u) a' b;  r : a' + b = (w✝¹ + w✝) * grow 1
    refine ⟨a', b, by simpa [e, move, pow_succ', mul_assoc] using p, ?_⟩
    --> ⊢ a' + b ≤ a * (1 + growth) ^ List.length w
    grw [r, grow, q]
    --> ⊢ (a * (1 + growth) ^ u.length * (1 + growth) ^ if 1 = 1 then 9 else 1) ≤ a * (1 + growth) ^ List.length w
    simp [e, mul_assoc, ← pow_add]
  --> e : ∀ (u : List Bool), w ≠ List.replicate 8 false ++ true :: u
  match w with
  --> e : ∀ (u : List Bool), [] ≠ List.replicate 8 false ++ true :: u
  --> ⊢ ∃ a' b, Held [] (future framed R []) a' b ∧ a' + b ≤ a * (1 + growth) ^ [].length
  | [] => exact ⟨_, _, h, by simp⟩
  | true :: u =>
    --> u : List Bool;  e : ∀ (u_1 : List Bool), true :: u ≠ List.replicate 8 false ++ true :: u_1
    --> ⊢ ∃ a' b, Held (true :: u) (future framed R (true :: u)) a' b ∧ a' + b ≤ a * (1 + growth) ^ (true :: u).length
    obtain ⟨_, _, p, q⟩ := held_future h u
    --> p : Held u (future framed R u) w✝¹ w✝;  q : w✝¹ + w✝ ≤ a * (1 + growth) ^ u.length
    exact ⟨_, _, p.dirty, by grw [q, zero_add]; /-> ⊢ a * (1 + growth) ^ u.length ≤ a * (1 + growth) ^ (true :: u).length -/ gcongr <;> simp [g]⟩
  | false :: u =>
    --> u : List Bool;  e : ∀ (u_1 : List Bool), false :: u ≠ List.replicate 8 false ++ true :: u_1
    --> ⊢ ∃ a' b, Held (false :: u) (future framed R (false :: u)) a' b ∧ a' + b ≤ a * (1 + growth) ^ (false :: u).length
    obtain ⟨_, _, p, q⟩ := held_future h u
    --> p : Held u (future framed R u) w✝¹ w✝;  q : w✝¹ + w✝ ≤ a * (1 + growth) ^ u.length
    obtain ⟨a', b, p, r⟩ := p.clean (w' := false :: u) two_pos fun g f j hj v k => by
      --> g : ℕ;  f : Fits g (false :: u);  j : ℕ;  hj : j < 8;  v : List Bool
      --> k : u = List.replicate j false ++ true :: v  ⊢ (if 0 = 0 then g + 1 else 0) + j < 8
      have k : false :: u = .replicate (j + 1) false ++ true :: v := congrArg _ k
      have := f (j + 1) (lt_of_le_of_ne hj fun h => e v (h ▸ k)) v k
      --> this : g + (j + 1) < 8
      rwa [if_pos rfl, add_right_comm]
    --> a' b : ℝ;  p : Held (false :: u) (move 0 *ᵥ future framed R u) a' b;  r : a' + b = (w✝¹ + w✝) * grow 0
    refine ⟨a', b, p, ?_⟩
    --> ⊢ a' + b ≤ a * (1 + growth) ^ (false :: u).length
    grw [r, grow, q]
    --> ⊢ (a * (1 + growth) ^ u.length * (1 + growth) ^ if 0 = 1 then 9 else 1) ≤ a * (1 + growth) ^ (false :: u).length
    simp [mul_assoc, pow_succ]
termination_by w.length
decreasing_by all_goals simp +arith [*]

theorem stable_smooth : Stable smooth (1 + growth) := by
  intro r x
  --> r x : Fin (32 * K2) → ℝ  ⊢ ∃ B, ∀ (u : W), x ⬝ᵥ future smooth r u ≤ B * (1 + growth) ^ List.length u
  have i : back * mat K2 FINE = 1 := exists_back.choose_spec.2.1
  have e (w) : back *ᵥ future framed (mat K2 FINE *ᵥ r) w = future smooth r w := by
    induction w with
    --> ⊢ back *ᵥ future framed (mat K2 FINE *ᵥ r) [] = future smooth r []
    | nil => simp [i]
    --> c : Bool;  w : List Bool;  ih : back *ᵥ future framed (mat K2 FINE *ᵥ r) w = future smooth r w
    --> ⊢ back *ᵥ future framed (mat K2 FINE *ᵥ r) (c :: w) = future smooth r (c :: w)
    | cons c w ih => simp [← ih, framed.eq_1 c, ← mul_assoc, i]
  obtain ⟨a, h⟩ := held_start (mat K2 FINE *ᵥ r)
  --> a : ℝ;  h : Held [] (mat K2 FINE *ᵥ r) a 0
  refine ⟨a * nm 1 (x ᵥ* back), fun w => ?_⟩
  --> w : W  ⊢ x ⬝ᵥ future smooth r w ≤ a * (nm 1) (x ᵥ* back) * (1 + growth) ^ List.length w
  obtain ⟨_, _, p, q⟩ := held_future h w
  --> p : Held w (future framed (mat K2 FINE *ᵥ r) w) w✝¹ w✝
  --> q : w✝¹ + w✝ ≤ a * (1 + growth) ^ List.length w
  grw [← e, dotProduct_mulVec, le_of_abs_le (p.coarse le_rfl), q, mul_right_comm]

end RD

end
end

section -- Lo.Main



namespace RD
open Numerics Real

theorem lower [Fact Facts] : ((principal - (offsets 0 * (offsets 1 + spread 1) + spread 0 * offsets 1) -
    0.79 * cum 1 (states 1 * 14) * cum 0 (states 0 * 14) * most / (SAMPLES + 1 : ℕ)) / (25 * (1 - 0.96 ^ 13)) -
      (0.04 * log 0.04 + 0.96 * log 0.96) + log fug / 16 - log (1 + growth)) / log 2 ≤ value := by
  have ⟨⟨_, hl⟩, _, hr⟩ := And.intro (lefts.inside ⟨0, (fact% states) 1 (by simp)⟩) (rights.inside ⟨0, (fact% states) 0 (by simp)⟩)
  --> w✝¹ : ℝ;  hl : Inside (cones.cone (ctx ↑⟨0, ⋯⟩)) w✝¹ (lefts.v ⟨0, ⋯⟩);  w✝ : ℝ
  --> hr : Inside cones.dual w✝ (rights.v ⟨0, ⋯⟩)
  have l0 := Cones.ne_zero hl
  --> l0 : lefts.v ⟨0, ⋯⟩ ≠ 0
  replace hr := And.intro hr.has fun h : rights.v ⟨0, (fact% states) 0 (by simp)⟩ = 0 =>
    (core_pos lefts rights ⟨0, (fact% states) 1 (by simp)⟩ _ []).ne' (h ▸ dotProduct_zero _)
  --> hr : cones.dual.has (rights.v ⟨0, ⋯⟩) ∧ (rights.v ⟨0, ⋯⟩ = 0 → False)
  obtain ⟨t0, t1, g, -⟩ := fact% par
  --> t0 : 0 < fug;  t1 : fug ≤ 1;  g : 0 ≤ growth
  grw [div_le_iff₀ (by positivity), ← future_value (fun _ => rfl) hl.has l0 hr stable_smooth (by positivity) t0 t1 pairs smooth_eq]
  --> ⊢ … - log (1 + growth) ≤ (rate fun w => log (nrm (future site (Matrix.mulVec (site true) (rights.v ⟨0, ⋯⟩)) w))) - (4e-2 * log 4e-2 + 0.96 * log 0.96) + log fug / 16 - log (1 + growth)
  gcongr
  --> ⊢ (principal - (offsets 0 * (offsets 1 + spread 1) + spread 0 * offsets 1) - 0.79 * cum 1 (states 1 * 14) * cum 0 (states 0 * 14) * most / ↑(SAMPLES + 1)) / (25 * (1 - 0.96 ^ 13)) ≤ rate fun w => log (nrm (future site (Matrix.mulVec (site true) (rights.v ⟨0, ⋯⟩)) w))
  grw [div_le_iff₀' (by norm_num), principal_le, ← linear_le, sub_right_comm]
  --> ⊢ (slope lefts rights [] - … - linear lefts rights fun x => reach ↑x) ≤ 25 * (1 - 0.96 ^ 13) * …
  exact engine pa_mem lefts rights reach_spec remainders_le fun c x h h0 => future_growth (fun _ => rfl) h h0 hr

end RD

theorem main : Facts → Lower (0.0839927559666220) :=
  fun h => have := Fact.mk h; le_trans (fact% bound) RD.lower

end
```

## Numerical facts for the upper bound

The proof assumes some finite numerical facts, as the proposition `Facts`, with their definitions in the namespace `Numerics`. They were checked in ball arithmetic by a generated program, which isn't shown.

Some assertions are random. `Passes d` says that those hold for a draw `d` of independent uniform numbers, whose law is `Chance.law`. Of them, `Facts` says only that they hold with probability above 10⁻⁹.

## Proof for the upper bound

What is the same as in the lower bound's proof, or nearly so, is left out.

```lean
-- Left out here: 105 repetitive declarations (W, pb, pb_true, …, value_upper).
section
noncomputable section
namespace RD
open Finset Real

def al (r : ℝ) : ℝ := r / (1 + r)
def mu (r : ℝ) : ℝ := al r * (1 - al r)
def val (p r : ℝ) : ℝ := log (1 + r) - p * log r

structure Near (u x y : ℝ) : Prop where
  left : 0 < x
  right : 0 < y
  le_left : |y - x| ≤ u * x
  le_right : |y - x| ≤ u * y

variable {p q q' r r' u v x y c m d a a' y' M : ℝ}

theorem al_pos (h : 0 < r) : 0 < al r := by unfold al; /-> ⊢ 0 < r / (1 + r) -/ positivity
theorem al_lt (h : 0 < r) : al r < 1 := by rw [al, div_lt_one] <;> linarith
theorem mu_pos (h : 0 < r) : 0 < mu r := mul_pos (al_pos h) (sub_pos.2 (al_lt h))
theorem mu_le (r : ℝ) : mu r ≤ al r := by unfold mu; /-> ⊢ al r * (1 - al r) ≤ al r -/ linarith [sq_nonneg (al r)]
theorem mu_le_one (r : ℝ) : mu r ≤ 1 := by unfold mu; /-> ⊢ al r * (1 - al r) ≤ 1 -/ linarith [sq_nonneg (2 * al r - 1)]
theorem mu_eq (h : 0 < r) : mu r = r / (1 + r) ^ 2 := by unfold mu al; /-> ⊢ r / (1 + r) * (1 - r / (1 + r)) = r / (1 + r) ^ 2 -/ field

theorem val_tangent (p : ℝ) (hx : 0 < x) (hy : 0 < y) : (al x - p) * (log y - log x) ≤ val p y - val p x := by
  have := strictConcaveOn_log_Ioi.concaveOn.2 (x := 1) (by simp) (div_pos hy hx)
    (sub_pos.2 (al_lt hx)).le (al_pos hx).le (by ring)
  --> this : (1 - al x) • log 1 + al x • log (y / x) ≤ log ((1 - al x) • 1 + al x • (y / x))
  simp only [smul_eq_mul] at this
  --> this : (1 - al x) * log 1 + al x * log (y / x) ≤ log ((1 - al x) * 1 + al x * (y / x))
  rw [show (1 - al x) * 1 + al x * (y / x) = (1 + y) / (1 + x) by unfold al; field] at this
  --> this : (1 - al x) * log 1 + al x * log (y / x) ≤ log ((1 + y) / (1 + x))
  simp (disch := positivity) only [log_div, log_one] at this
  --> this : (1 - al x) * 0 + al x * (log y - log x) ≤ log (1 + y) - log (1 + x)
  unfold val
  --> ⊢ (al x - p) * (log y - log x) ≤ log (1 + y) - p * log y - (log (1 + x) - p * log x)
  linarith

theorem val_lip (hr : 0 < r) (hq : 0 < q) (hq' : 0 < q') (h : |al (r * q) - p| * |log q' - log q| ≤ c)
    (h' : |al (r * q') - p| * |log q' - log q| ≤ c) : |val p (r * q') - val p (r * q)| ≤ c := by
  have a := val_tangent p (mul_pos hr hq) (mul_pos hr hq')
  --> a : (al (r * q) - p) * (log (r * q') - log (r * q)) ≤ val p (r * q') - val p (r * q)
  have b := val_tangent p (mul_pos hr hq') (mul_pos hr hq)
  --> b : (al (r * q') - p) * (log (r * q) - log (r * q')) ≤ val p (r * q) - val p (r * q')
  simp (disch := positivity) only [log_mul] at a b
  --> a : (al (r * q) - p) * (log r + log q' - (log r + log q)) ≤ val p (r * q') - val p (r * q)
  --> b : (al (r * q') - p) * (log r + log q - (log r + log q')) ≤ val p (r * q) - val p (r * q')
  rw [← abs_mul, abs_le] at h h'
  --> h : -c ≤ (al (r * q) - p) * (log q' - log q) ∧ (al (r * q) - p) * (log q' - log q) ≤ c
  --> h' : -c ≤ (al (r * q') - p) * (log q' - log q) ∧ (al (r * q') - p) * (log q' - log q) ≤ c
  exact abs_le.2 ⟨by linarith, by linarith⟩

theorem log_curve (h0 : 0 < a) (h1 : a < 1) (hx : 0 ≤ x) : log (1 + a * x) - a * log (1 + x) ≤ a * (1 - a) / 2 * x ^ 2 := by
  have D (x : ℝ) (hx : 0 ≤ x) := (((hasDerivAt_pow 2 x).const_mul (a * (1 - a) / 2)).fun_sub
    ((((hasDerivAt_id' x).const_mul a).const_add 1).log (by positivity))).fun_add
    ((((hasDerivAt_id' x).const_add 1).log (by positivity)).const_mul a)
  --> D : ∀ (x : ℝ), 0 ≤ x → HasDerivAt (fun i => a * (1 - a) / 2 * i ^ 2 - log (1 + a * i) + a * log (1 + i)) (a * (1 - a) / 2 * (↑2 * x ^ (2 - 1)) - a * 1 / (1 + a * x) + a * (1 / (1 + x))) x
  have := monotoneOn_of_hasDerivWithinAt_nonneg (convex_Ici 0) (fun x hx => (D x hx).continuousAt.continuousWithinAt)
    (fun x hx => (D x (interior_subset hx)).hasDerivWithinAt) (fun x hx => ?_) Set.self_mem_Ici hx hx
  --> this : (fun i => a * (1 - a) / 2 * i ^ 2 - log (1 + a * i) + a * log (1 + i)) 0 ≤ (fun i => a * (1 - a) / 2 * i ^ 2 - log (1 + a * i) + a * log (1 + i)) x
  · norm_num at this
    --> this : 0 ≤ a * (1 - a) / 2 * x ^ 2 - log (1 + a * x) + a * log (1 + x)
    linarith
  --> hx✝ : 0 ≤ x✝;  hx : x ∈ interior (Set.Ici 0)
  --> ⊢ 0 ≤ a * (1 - a) / 2 * (↑2 * x ^ (2 - 1)) - a * 1 / (1 + a * x) + a * (1 / (1 + x))
  have : 0 ≤ x := interior_subset hx
  have := sub_pos.2 h1
  --> this : 0 < 1 - a
  refine le_of_le_of_eq (b := a * (1 - a) * x * (x + a * x + a * x * x) / ((1 + a * x) * (1 + x))) (by positivity) ?_
  --> ⊢ a * (1 - a) * x * (x + a * x + a * x * x) / ((1 + a * x) * (1 + x)) = …
  norm_num
  --> ⊢ … = a * (1 - a) / 2 * (2 * x) - a / (1 + a * x) + a * (1 + x)⁻¹
  field

namespace Near

theorem nonneg (h : Near u x y) : 0 ≤ u := nonneg_of_mul_nonneg_left ((abs_nonneg _).trans h.3) h.1

theorem symm (h : Near u x y) : Near u y x := ⟨h.2, h.1, abs_sub_comm x y ▸ h.4, abs_sub_comm x y ▸ h.3⟩

theorem of_le (hx : 0 < x) (hy : 0 < y) (h1 : x ≤ (1 + u) * y) (h2 : y ≤ (1 + u) * x) : Near u x y := by
  have : 0 ≤ u := by nlinarith
  rcases abs_cases (y - x) with ⟨e, h⟩ | ⟨e, h⟩ <;> exact ⟨hx, hy, by nlinarith, by nlinarith⟩

theorem of_div (h : Near u x y) (hq : 0 < q) (e : q' / q = y / x) : Near u q q' := by
  obtain ⟨hx, hy, h1, h2⟩ := h
  --> hx : 0 < x;  hy : 0 < y;  h1 : |y - x| ≤ u * x;  h2 : |y - x| ≤ u * y
  rw [div_eq_iff hq.ne'] at e
  --> e : q' = y / x * q
  have : |q' - q| = |y - x| * |q / x| := by rw [← abs_mul, e]; /-> ⊢ |y / x * q - q| = |(y - x) * (q / x)| -/ field_simp
  subst e
  --> this : |y / x * q - q| = |y - x| * |q / x|  ⊢ Near u q (y / x * q)
  refine ⟨hq, by positivity, ?_, ?_⟩ <;> rw [this, abs_of_pos (div_pos hq hx)] <;> field_simp <;> linarith

protected theorem log : Near u x y → |log y - log x| ≤ u
  | ⟨hx, hy, h1, h2⟩ => by
    --> ⊢ |log y - log x| ≤ u
    rw [abs_le] at h1 h2
    --> h1 : -(u * x) ≤ y - x ∧ y - x ≤ u * x;  h2 : -(u * y) ≤ y - x ∧ y - x ≤ u * y
    grw [abs_sub_le_iff, ← log_div hx.ne' hy.ne', ← log_div hy.ne' hx.ne', log_le_sub_one_of_pos (div_pos hx hy),
      log_le_sub_one_of_pos (div_pos hy hx)]
    --> ⊢ y / x - 1 ≤ u ∧ x / y - 1 ≤ u
    constructor <;> field_simp <;> linarith

theorem slope (p : ℝ) : Near u x y → |al y - p| ≤ |al x - p| + mu x * u
  | ⟨hx, hy, h1, h2⟩ => by
    --> ⊢ |al y - p| ≤ |al x - p| + mu x * u
    grw [abs_sub_le _ (al x), add_comm, show al y - al x = (y - x) / ((1 + x) * (1 + y)) by unfold al; /-> ⊢ y / (1 + y) - x / (1 + x) = (y - x) / ((1 + x) * (1 + y)) -/ field,
      add_le_add_iff_left, abs_div, abs_of_pos (a := _ * _) (by positivity), mu_eq hx]
    --> ⊢ |y - x| / ((1 + x) * (1 + y)) ≤ x / (1 + x) ^ 2 * u
    field_simp
    --> ⊢ |y - x| * (1 + x) ≤ x * (1 + y) * u
    nlinarith

theorem mul (h : Near u 1 q) (hr : 0 < r) : Near u r (r * q) := h.of_div hr (by field)

theorem move (h : Near u 1 q) (hr : 0 < r) (p : ℝ) : |val p (r * q) - val p r| ≤ |al r - p| * u + mu r / 2 * u ^ 2 := by
  have ⟨_, hq, h1, h2⟩ := h
  --> left✝ : 0 < 1;  hq : 0 < q;  h1 : |q - 1| ≤ u * 1;  h2 : |q - 1| ≤ u * q
  have := mu_pos hr
  --> this : 0 < mu r
  have a := val_tangent p hr (mul_pos hr hq)
  --> a : (al r - p) * (log (r * q) - log r) ≤ val p (r * q) - val p r
  have b : |(al r - p) * (log q - log 1)| ≤ |al r - p| * u := by grw [abs_mul, h.log]
  rw [abs_le] at b h1 h2
  --> h1 : -(u * 1) ≤ q - 1 ∧ q - 1 ≤ u * 1;  h2 : -(u * q) ≤ q - 1 ∧ q - 1 ≤ u * q
  --> b : -(|al r - p| * u) ≤ (al r - p) * (log q - log 1) ∧ (al r - p) * (log q - log 1) ≤ |al r - p| * u
  have c : log ((1 + r * q) / (1 + r)) - al r * log q ≤ mu r / 2 * u ^ 2 := by
    rcases le_total 1 q with g | g
    --> g : 1 ≤ q
    · have x := sub_nonneg.2 g
      --> x : 0 ≤ q - 1
      grw [← show q - 1 ≤ u by linarith, mu, ← log_curve (al_pos hr) (al_lt hr) x]
      --> ⊢ log ((1 + r * q) / (1 + r)) - al r * log q ≤ log (1 + al r * (q - 1)) - al r * log (1 + (q - 1))
      refine le_of_eq congr(log $(?_) - _ * log $(?_)) <;> (try unfold al) <;> field
    --> g : q ≤ 1
    · have x : 0 ≤ 1 / q - 1 := by field_simp; /-> ⊢ 0 * q ≤ 1 - q -/ linarith
      grw [← show 1 / q - 1 ≤ u by field_simp; linarith, mu]
      --> ⊢ log ((1 + r * q) / (1 + r)) - al r * log q ≤ al r * (1 - al r) / 2 * (1 / q - 1) ^ 2
      have := log_curve (sub_pos.2 (al_lt hr)) (by linarith [al_pos hr]) x
      --> this : log (1 + (1 - al r) * (1 / q - 1)) - (1 - al r) * log (1 + (1 / q - 1)) ≤ (1 - al r) * (1 - (1 - al r)) / 2 * (1 / q - 1) ^ 2
      rw [show 1 + (1 - al r) * (1 / q - 1) = (1 + r * q) / (1 + r) / q by unfold al; /-> ⊢ 1 + (1 - r / (1 + r)) * (1 / q - 1) = (1 + r * q) / (1 + r) / q -/ field,
        log_div (by positivity) hq.ne', add_sub_cancel, log_div one_ne_zero hq.ne', log_one] at this
      --> this : log ((1 + r * q) / (1 + r)) - log q - (1 - al r) * (0 - log q) ≤ …
      linarith
  simp (disch := positivity) only [val, log_mul, log_div, log_one] at a b c ⊢
  --> a : (al r - p) * (log r + log q - log r) ≤ log (1 + r * q) - p * (log r + log q) - (log (1 + r) - p * log r)
  --> b : -(|al r - p| * u) ≤ (al r - p) * (log q - 0) ∧ (al r - p) * (log q - 0) ≤ |al r - p| * u
  --> c : log (1 + r * q) - log (1 + r) - al r * log q ≤ mu r / 2 * u ^ 2
  --> ⊢ |log (1 + r * q) - p * (log r + log q) - (log (1 + r) - p * log r)| ≤ |al r - p| * u + mu r / 2 * u ^ 2
  exact abs_le.2 ⟨by nlinarith, by linarith⟩

theorem mixed (h : Near u 1 q) (g : Near v r r') (p : ℝ) :
    |val p (r' * q) - val p r' - (val p (r * q) - val p r)| ≤ mu r * v * u := by
  obtain ⟨-, hq, h1, h2⟩ := h
  --> hq : 0 < q;  h1 : |q - 1| ≤ u * 1;  h2 : |q - 1| ≤ u * q
  obtain ⟨hr, hr', g1, g2⟩ := g
  --> hr : 0 < r;  hr' : 0 < r';  g1 : |r' - r| ≤ v * r;  g2 : |r' - r| ≤ v * r'
  have m {a b} (g : |r' - r| ≤ a) (h : |q - 1| ≤ b) : |(1 + r' * q) * (1 + r) - (1 + r') * (1 + r * q)| ≤ a * b := by
    grw [← mul_le_mul g h (abs_nonneg _) ((abs_nonneg _).trans g), ← abs_mul]
    --> ⊢ |(1 + r' * q) * (1 + r) - (1 + r') * (1 + r * q)| ≤ |(r' - r) * (q - 1)|
    exact le_of_eq congr(|$(by ring)|)
  have : Near (mu r * v * u) ((1 + r') * (1 + r * q)) ((1 + r' * q) * (1 + r)) := by
    refine ⟨by positivity, by positivity, ?_, ?_⟩ <;> generalize |(1 + r' * q) * _ - _| = x at * <;> rw [mu_eq hr] <;> field_simp
    --> x : ℝ;  m : ∀ {a b : ℝ}, |r' - r| ≤ a → |q - 1| ≤ b → x ≤ a * b
    --> ⊢ x * (1 + r) ^ 2 ≤ r * v * u * (1 + r') * (1 + r * q)
    · linear_combination m g1 h1 + r * m g1 h2 + r * m g2 h1 + r ^ 2 * m g2 h2
    --> x : ℝ;  m : ∀ {a b : ℝ}, |r' - r| ≤ a → |q - 1| ≤ b → x ≤ a * b
    --> ⊢ x * (1 + r) ≤ r * v * u * (1 + r' * q)
    · linear_combination m g1 h1 + r * m g2 h2
  convert this.log using 2
  --> ⊢ … = log ((1 + r' * q) * (1 + r)) - log ((1 + r') * (1 + r * q))
  simp (disch := positivity) only [val, log_mul]
  --> ⊢ log (1 + r' * q) - p * (log r' + log q) - (log (1 + r') - p * log r') - (log (1 + r * q) - p * (log r + log q) - (log (1 + r) - p * log r)) = log (1 + r' * q) + log (1 + r) - (log (1 + r') + log (1 + r * q))
  ring

end Near

structure Box (m d a y : ℝ) : Prop where
  pos : 0 < m
  left : m ≤ a
  right : m ≤ y
  dist : |y - a| ≤ d

theorem Box.symm (h : Box m d a y) : Box m d y a := ⟨h.1, h.3, h.2, abs_sub_comm a y ▸ h.4⟩
theorem Box.nonneg (h : Box m d a y) : 0 ≤ d := (abs_nonneg _).trans h.4

theorem Box.near (h : Box m d a y) : Near (d / m) a y := by
  have := h.nonneg
  --> this : 0 ≤ d
  obtain ⟨h1, h2, h3, h4⟩ := h
  --> h1 : 0 < m;  h2 : m ≤ a;  h3 : m ≤ y;  h4 : |y - a| ≤ d
  exact ⟨by linarith, by linarith, by grw [h4, ← h2]; simp [field], by grw [h4, ← h3]; /-> ⊢ d ≤ d / m * m -/ simp [field]⟩

/-- A pair, and a second pair that differs from it by about a share `1 / M` of `d`. -/
structure Twin (M m d a y a' y' : ℝ) : Prop where
  box : Box m d a y
  left : 199 / 200 * a ≤ a'
  right : 199 / 200 * y ≤ y'
  dist : |y - a| + M * |y' - a' - (y - a)| + max (M * |a' - a| - a) 0 ≤ d

theorem Twin.second (hM : 200 ≤ M) : Twin M m d a y a' y' → Box (199 / 200 * m) d a' y'
  | ⟨⟨_, _, _, _⟩, _, _, h⟩ => ⟨by positivity, by linarith, by linarith, by
    --> ⊢ |y' - a'| ≤ d
    grw [← le_max_right, ← show 1 ≤ M by linarith] at h
    --> h : |y - a| + 1 * |y' - a' - (y - a)| + 0 ≤ d
    linarith [abs_sub_abs_le_abs_sub (y' - a') (y - a)]⟩

theorem Twin.near (hM : 200 ≤ M) (h : Twin M m d a y a' y') : Near (d / (199 / 200 * m) / M) (y / a) (y' / a') := by
  have ⟨ha, hy, _, _⟩ := h.1.near
  --> ha : 0 < a;  hy : 0 < y;  le_left✝ : |y - a| ≤ d / m * a;  le_right✝ : |y - a| ≤ d / m * y
  have ⟨ha', hy', _, _⟩ := (h.second hM).near
  --> ha' : 0 < a';  hy' : 0 < y';  le_left✝ : |y' - a'| ≤ d / (199 / 200 * m) * a'
  --> le_right✝ : |y' - a'| ≤ d / (199 / 200 * m) * y'
  obtain ⟨⟨hm, h1, h2, -⟩, h3, h4, h5⟩ := h
  --> h3 : 199 / 200 * a ≤ a';  h4 : 199 / 200 * y ≤ y'
  --> h5 : |y - a| + M * |y' - a' - (y - a)| + max (M * |a' - a| - a) 0 ≤ d;  hm : 0 < m;  h1 : m ≤ a
  --> h2 : m ≤ y
  have e0 := le_max_right (M * |a' - a| - a) 0
  --> e0 : 0 ≤ max (M * |a' - a| - a) 0
  have e1 := le_max_left (M * |a' - a| - a) 0
  --> e1 : M * |a' - a| - a ≤ max (M * |a' - a| - a) 0
  generalize max (M * |a' - a| - a) 0 = e at *
  --> e : ℝ;  h5 : |y - a| + M * |y' - a' - (y - a)| + e ≤ d;  e0 : 0 ≤ e;  e1 : M * |a' - a| - a ≤ e
  have b : Box (199 / 200 * a * y) (d * (a * y / m) / M) (y * a') (y' * a) := by
    refine ⟨by positivity, by nlinarith, by nlinarith, ?_⟩
    --> ⊢ |y' * a - y * a'| ≤ d * (a * y / m) / M
    have m1 : a ≤ a * y / m := by field_simp; /-> ⊢ m ≤ y -/ linarith
    have m2 : y ≤ a * y / m := by field_simp; /-> ⊢ m ≤ a -/ linarith
    have m3 : |y - a| ≤ a * y / m := abs_le.2 ⟨by linarith, by linarith⟩
    grw [show y' * a - y * a' = a * (y' - a' - (y - a)) - (y - a) * (a' - a) by ring, abs_sub, abs_mul, abs_mul,
      abs_of_pos ha, le_div_iff₀ (by positivity), ← h5]
    --> ⊢ (a * |y' - a' - (y - a)| + |y - a| * |a' - a|) * M ≤ (|y - a| + M * |y' - a' - (y - a)| + e) * (a * y / m)
    linear_combination |y - a| * e1 + e * m3 + (|y - a| + M * |y' - a' - (y - a)|) * m1
  convert b.near.of_div (q' := y' / a') (div_pos hy ha) (by field) using 1
  --> ⊢ d / (199 / 200 * m) / M = d * (a * y / m) / M / (199 / 200 * a * y)
  field

section
open Matrix
variable {ι : Type} [Fintype ι] [Nonempty ι] {R R' R'' a y m d a' y' e : ι → ℝ} {κ κ' k L z : ℝ}

def Pos (x : ι → ℝ) : Prop := ∀ i, 0 < x i

theorem Pos.dot (hR : Pos R) (ha : Pos a) : 0 < a ⬝ᵥ R := sum_pos (fun i _ => mul_pos (ha i) (hR i)) univ_nonempty
theorem Pos.le (hR : Pos R) (h : ∀ i, a i ≤ y i) : a ⬝ᵥ R ≤ y ⬝ᵥ R :=
  dotProduct_le_dotProduct_of_nonneg_right h fun i => (hR i).le
theorem Pos.nonneg (hR : Pos R) (h : ∀ i, 0 ≤ a i) : 0 ≤ a ⬝ᵥ R := by simpa using hR.le h

theorem Pos.abs_le (hR : Pos R) (a : ι → ℝ) : |a ⬝ᵥ R| ≤ |a| ⬝ᵥ R :=
  abs_le'.2 ⟨hR.le fun _ => le_abs_self _, neg_dotProduct a R ▸ hR.le fun _ => neg_le_abs _⟩

def ratio (a y R : ι → ℝ) : ℝ := y ⬝ᵥ R / a ⬝ᵥ R
def chi (m d : ι → ℝ) (i : ι) : ℝ := d i ^ 2 / m i
def wid (k : ℝ) (m d R : ι → ℝ) : ℝ := ratio m (chi m d + k • d) R

theorem wid_eq : wid k m d R = ratio m (chi m d) R + k * ratio m d R := by simp [wid, ratio]; /-> ⊢ (chi m d ⬝ᵥ R + k * d ⬝ᵥ R) / m ⬝ᵥ R = chi m d ⬝ᵥ R / m ⬝ᵥ R + k * (d ⬝ᵥ R / m ⬝ᵥ R) -/ ring
theorem ratio_smul (h : 0 < c) : ratio a y (c • R) = ratio a y R := by simp [ratio, mul_div_mul_left _ _ h.ne']
theorem smul_ratio : ratio (c • a) y R = ratio a y R / c := by simp [ratio]; /-> ⊢ y ⬝ᵥ R / (c * a ⬝ᵥ R) = y ⬝ᵥ R / a ⬝ᵥ R / c -/ ring

theorem ratio_nonneg (hR : Pos R) (ha : Pos a) (hy : ∀ i, 0 ≤ y i) : 0 ≤ ratio a y R :=
  div_nonneg (hR.nonneg hy) (hR.dot ha).le

theorem ratio_le (hR : Pos R) (ha : Pos a) (h : ∀ i, y i ≤ c * a i) : ratio a y R ≤ c := by
  simpa [ratio, div_le_iff₀ (hR.dot ha)] using hR.le (y := c • a) h

theorem le_ratio (hR : Pos R) (ha : Pos a) (h : ∀ i, c * a i ≤ y i) : c ≤ ratio a y R := by
  simpa [ratio, le_div_iff₀ (hR.dot ha)] using hR.le (a := c • a) h

theorem ratio_anti (hR : Pos R) (hm : Pos m) (hy : ∀ i, 0 ≤ y i) (h : ∀ i, m i ≤ a i) : ratio a y R ≤ ratio m y R :=
  div_le_div_of_nonneg_left (hR.nonneg hy) (hR.dot hm) (hR.le h)

theorem ratio_mem (ha : Pos a) (y : ι → ℝ) : ∃ i j, ∀ R, Pos R → ratio a y R ∈ Set.Icc (y i / a i) (y j / a j) := by
  obtain ⟨i, hi⟩ := Finite.exists_min fun i => y i / a i
  --> i : ι;  hi : ∀ (x : ι), y i / a i ≤ y x / a x
  obtain ⟨j, hj⟩ := Finite.exists_max fun i => y i / a i
  --> j : ι;  hj : ∀ (x : ι), y x / a x ≤ y j / a j
  exact ⟨i, j, fun R hR => ⟨le_ratio hR ha fun k => (le_div_iff₀ (ha k)).1 (hi k),
    ratio_le hR ha fun k => (div_le_iff₀ (ha k)).1 (hj k)⟩⟩

theorem bdd_ratio {R : W → ι → ℝ} (hR : ∀ w, Pos (R w)) (ha : Pos a) : Bdd fun w => ratio a y (R w) :=
  have ⟨_, _, h⟩ := ratio_mem ha y
  .of_le (fun w => (h _ (hR w)).1) fun w => (h _ (hR w)).2

theorem bdd_comp_ratio {R : W → ι → ℝ} (hR : ∀ w, Pos (R w)) (ha : Pos a) (hy : Pos y) (f : ℝ → ℝ)
    (hf : ∀ x, 0 < x → ContinuousAt f x) : Bdd fun w => f (ratio a y (R w)) :=
  have ⟨i, _, h⟩ := ratio_mem ha y
  (isCompact_Icc.exists_bound_of_continuousOn fun x hx =>
    (hf x ((div_pos (hy i) (ha i)).trans_le hx.1)).continuousWithinAt).imp fun _ g w => g _ (h _ (hR w))

/-- Hilbert's distance is at most `log κ`. -/
structure Close (κ : ℝ) (R R' : ι → ℝ) : Prop where
  pos : Pos R
  le : ∃ s > 0, ∀ i, R i ≤ s * R' i ∧ s * R' i ≤ κ * R i

namespace Close

theorem one_le : Close κ R R' → 1 ≤ κ
  | ⟨p, _, _, h⟩ => ‹Nonempty ι›.elim fun i => by nlinarith [p i, h i]

theorem refl (h : Pos R) : Close 1 R R := ⟨h, 1, by simp⟩

theorem mono (g : κ ≤ κ') : Close κ R R' → Close κ' R R'
  | ⟨p, s, hs, h⟩ => ⟨p, s, hs, fun i => ⟨(h i).1, by nlinarith [p i, h i]⟩⟩

theorem symm (h : Close κ R R') : Close κ R' R := by
  have := h.one_le
  --> this : 1 ≤ κ
  obtain ⟨p, s, hs, h⟩ := h
  --> p : Pos R;  s : ℝ;  hs : s > 0;  h : ∀ (i : ι), R i ≤ s * R' i ∧ s * R' i ≤ κ * R i
  refine ⟨fun i => by nlinarith [p i, h i], κ / s, by positivity, fun i => ?_⟩
  --> i : ι  ⊢ R' i ≤ κ / s * R i ∧ κ / s * R i ≤ κ * R' i
  constructor <;> field_simp <;> linarith [h i]

theorem trans (h : Close κ R R') (g : Close κ' R' R'') : Close (κ * κ') R R'' := by
  have := g.one_le
  --> this : 1 ≤ κ'
  obtain ⟨p, s, hs, h⟩ := h
  --> p : Pos R;  s : ℝ;  hs : s > 0;  h : ∀ (i : ι), R i ≤ s * R' i ∧ s * R' i ≤ κ * R i
  obtain ⟨-, t, ht, g⟩ := g
  --> t : ℝ;  ht : t > 0;  g : ∀ (i : ι), R' i ≤ t * R'' i ∧ t * R'' i ≤ κ' * R' i
  exact ⟨p, s * t, by positivity, fun i => ⟨by nlinarith [h i, g i], by nlinarith [h i, g i]⟩⟩

theorem ratio_le (h : Close κ R R') (hm : Pos m) (hd : ∀ i, 0 ≤ d i) : ratio m d R' ≤ κ * ratio m d R := by
  have := h.one_le
  --> this : 1 ≤ κ
  obtain ⟨p, s, hs, h⟩ := h
  --> p : Pos R;  s : ℝ;  hs : s > 0;  h : ∀ (i : ι), R i ≤ s * R' i ∧ s * R' i ≤ κ * R i
  have := p.nonneg hd
  --> this : 0 ≤ d ⬝ᵥ R
  rw [← ratio_smul hs, ratio, ratio, ← mul_div_assoc]
  --> ⊢ d ⬝ᵥ s • R' / m ⬝ᵥ s • R' ≤ κ * d ⬝ᵥ R / m ⬝ᵥ R
  exact div_le_div₀ (by positivity) ((dotProduct_le_dotProduct_of_nonneg_left (fun i => (h i).2) hd).trans_eq
    (dotProduct_smul κ d R)) (p.dot hm) (dotProduct_le_dotProduct_of_nonneg_left (fun i => (h i).1) fun i => (hm i).le)

end Close

def Boxes (m d a y : ι → ℝ) : Prop := ∀ i, Box (m i) (d i) (a i) (y i)
def Twins (M : ℝ) (m d a y a' y' : ι → ℝ) : Prop := ∀ i, Twin M (m i) (d i) (a i) (y i) (a' i) (y' i)

namespace Boxes
variable (h : Boxes m d a y)
include h

theorem pos : Pos m := fun i => (h i).1
theorem chi_nonneg (i : ι) : 0 ≤ chi m d i := div_nonneg (sq_nonneg _) (h i).1.le

theorem dot (hR : Pos R) : Box (m ⬝ᵥ R) (d ⬝ᵥ R) (a ⬝ᵥ R) (y ⬝ᵥ R) :=
  ⟨hR.dot h.pos, hR.le fun i => (h i).2, hR.le fun i => (h i).3,
    sub_dotProduct y a R ▸ (hR.abs_le _).trans (hR.le fun i => (h i).4)⟩

theorem near (hR : Pos R) : Near (ratio m d R) 1 (ratio a y R) := (h.dot hR).near.of_div one_pos (div_one _)

theorem sq_le (hR : Pos R) : ratio m d R ^ 2 ≤ ratio m (chi m d) R := by
  have := hR.dot h.pos
  --> this : 0 < m ⬝ᵥ R
  unfold ratio
  --> ⊢ (d ⬝ᵥ R / m ⬝ᵥ R) ^ 2 ≤ chi m d ⬝ᵥ R / m ⬝ᵥ R
  field_simp
  --> ⊢ (d ⬝ᵥ R) ^ 2 ≤ m ⬝ᵥ R * chi m d ⬝ᵥ R
  refine sum_sq_le_sum_mul_sum_of_sq_le_mul _ (fun i _ => (mul_pos (h i).1 (hR i)).le)
    (fun i _ => mul_nonneg (h.chi_nonneg i) (hR i).le) fun i _ => le_of_eq ?_
  --> i : ι;  x✝ : i ∈ univ  ⊢ (d i * R i) ^ 2 = m i * R i * (chi m d i * R i)
  have := (h i).1
  --> this : 0 < m i
  unfold chi
  --> ⊢ (d i * R i) ^ 2 = m i * R i * (d i ^ 2 / m i * R i)
  field

theorem move (hR : Pos R) (hr : 0 < r) (h1 : |al r - p| ≤ L * k) (h2 : mu r / 2 ≤ L) :
    |val p (r * ratio a y R) - val p r| ≤ L * wid k m d R := by
  have := (h.near hR).nonneg
  --> this : 0 ≤ ratio m d R
  have : 0 ≤ L := by linarith [mu_pos hr]
  grw [(h.near hR).move hr, h1, h2, h.sq_le hR, wid_eq]
  --> ⊢ L * k * ratio m d R + L * ratio m (chi m d) R ≤ L * (ratio m (chi m d) R + k * ratio m d R)
  linarith

theorem tilt (g : Close κ R R') : ∃ u, Near u 1 (ratio a y R) ∧
    |log (ratio a y R') - log (ratio a y R)| ≤ (κ - 1) * ratio m d R ∧
    u * |log (ratio a y R') - log (ratio a y R)| ≤ (κ - 1) * ratio m (chi m d) R / 4 := by
  have q0 := (h.near g.1).2
  --> q0 : 0 < ratio a y R
  wlog hq : 1 ≤ ratio a y R generalizing a y
  --> this : ∀ {a y : ι → ℝ}, Boxes m d a y → 0 < ratio a y R → 1 ≤ ratio a y R → ∃ u, Near u 1 (ratio a y R) ∧ |log (ratio a y R') - log (ratio a y R)| ≤ (κ - 1) * ratio m d R ∧ u * |log (ratio a y R') - log (ratio a y R)| ≤ (κ - 1) * ratio m (chi m d) R / 4
  --> hq : ¬1 ≤ ratio a y R
  · have e (R) : ratio y a R = (ratio a y R)⁻¹ := (inv_div _ _).symm
    specialize this (fun i => (h i).symm)
    --> this : 0 < ratio y a R → 1 ≤ ratio y a R → ∃ u, Near u 1 (ratio y a R) ∧ |log (ratio y a R') - log (ratio y a R)| ≤ (κ - 1) * ratio m d R ∧ u * |log (ratio y a R') - log (ratio y a R)| ≤ (κ - 1) * ratio m (chi m d) R / 4
    simp only [e, log_inv, neg_sub_neg, abs_sub_comm (log (ratio a y R))] at this
    --> this : 0 < (ratio a y R)⁻¹ → 1 ≤ (ratio a y R)⁻¹ → ∃ u, Near u 1 (ratio a y R)⁻¹ ∧ |log (ratio a y R') - log (ratio a y R)| ≤ (κ - 1) * ratio m d R ∧ u * |log (ratio a y R') - log (ratio a y R)| ≤ (κ - 1) * ratio m (chi m d) R / 4
    exact (this (by positivity) (by field_simp; linarith)).imp fun u k => ⟨k.1.symm.of_div one_pos (by simp), k.2⟩
  --> hq : 1 ≤ ratio a y R
  have k := sub_nonneg.2 g.one_le
  --> k : 0 ≤ κ - 1
  obtain ⟨hR, s, hs, g⟩ := g
  --> hR : Pos R;  s : ℝ;  hs : s > 0;  g : ∀ (i : ι), R i ≤ s * R' i ∧ s * R' i ≤ κ * R i
  rw [← ratio_smul (R := R') hs]
  --> ⊢ ∃ u, Near u 1 (ratio a y R) ∧ |log (ratio a y (s • R')) - log (ratio a y R)| ≤ (κ - 1) * ratio m d R ∧ u * |log (ratio a y (s • R')) - log (ratio a y R)| ≤ (κ - 1) * ratio m (chi m d) R / 4
  change ∀ i, R i ≤ (s • R') i ∧ (s • R') i ≤ κ * R i at g
  generalize s • R' = S at g
  --> S : ι → ℝ;  g : ∀ (i : ι), R i ≤ S i ∧ S i ≤ κ * R i
  --> ⊢ ∃ u, Near u 1 (ratio a y R) ∧ |log (ratio a y S) - log (ratio a y R)| ≤ (κ - 1) * ratio m d R ∧ u * |log (ratio a y S) - log (ratio a y R)| ≤ (κ - 1) * ratio m (chi m d) R / 4
  have hS : Pos S := fun i => (hR i).trans_le (g i).1
  have e : y ⬝ᵥ R = ratio a y R * a ⬝ᵥ R := (div_mul_cancel₀ _ (h.dot hR).near.1.ne').symm
  generalize ratio a y R = q at *
  --> q : ℝ;  q0 : 0 < q;  hq : 1 ≤ q;  e : y ⬝ᵥ R = q * a ⬝ᵥ R
  --> ⊢ ∃ u, Near u 1 q ∧ |log (ratio a y S) - log q| ≤ (κ - 1) * ratio m d R ∧ u * |log (ratio a y S) - log q| ≤ (κ - 1) * ratio m (chi m d) R / 4
  let z := (y - q • a) ⊔ 0
  have z0 (i) : 0 ≤ z i := le_max_right _ _
  have z1 (i) : y i - q * a i ≤ z i := le_max_left _ _
  have mono (v : ι → ℝ) (hv : ∀ i, 0 ≤ v i) : v ⬝ᵥ R ≤ v ⬝ᵥ S ∧ v ⬝ᵥ S ≤ κ * v ⬝ᵥ R :=
    ⟨dotProduct_le_dotProduct_of_nonneg_left (fun i => (g i).1) hv,
      (dotProduct_le_dotProduct_of_nonneg_left (fun i => (g i).2) hv).trans_eq (dotProduct_smul κ v R)⟩
  have m0 := hR.dot h.pos
  --> m0 : 0 < m ⬝ᵥ R
  have ⟨_, _, _, _⟩ := h.dot hS
  --> pos✝ : 0 < m ⬝ᵥ S;  left✝ : m ⬝ᵥ S ≤ a ⬝ᵥ S;  right✝ : m ⬝ᵥ S ≤ y ⬝ᵥ S
  --> dist✝ : |y ⬝ᵥ S - a ⬝ᵥ S| ≤ d ⬝ᵥ S
  have ⟨_, _, _, _⟩ := (h.dot hS).near
  --> left✝ : 0 < a ⬝ᵥ S;  right✝ : 0 < y ⬝ᵥ S;  le_left✝ : |y ⬝ᵥ S - a ⬝ᵥ S| ≤ d ⬝ᵥ S / m ⬝ᵥ S * a ⬝ᵥ S
  --> le_right✝ : |y ⬝ᵥ S - a ⬝ᵥ S| ≤ d ⬝ᵥ S / m ⬝ᵥ S * y ⬝ᵥ S
  have b : Box (m ⬝ᵥ R) ((κ - 1) * z ⬝ᵥ R) (q * a ⬝ᵥ S) (y ⬝ᵥ S) := by
    have m1 := (mono m fun i => (h i).1.le).1
    --> m1 : m ⬝ᵥ R ≤ m ⬝ᵥ S
    have m2 := mono z z0
    --> m2 : z ⬝ᵥ R ≤ z ⬝ᵥ S ∧ z ⬝ᵥ S ≤ κ * z ⬝ᵥ R
    have m3 := mono (z - (y - q • a)) fun i => sub_nonneg.2 (z1 i)
    --> m3 : (z - (y - q • a)) ⬝ᵥ R ≤ (z - (y - q • a)) ⬝ᵥ S ∧ (z - (y - q • a)) ⬝ᵥ S ≤ κ * (z - (y - q • a)) ⬝ᵥ R
    simp only [sub_dotProduct, smul_dotProduct, e, smul_eq_mul] at m3
    --> m3 : z ⬝ᵥ R - (q * a ⬝ᵥ R - q * a ⬝ᵥ R) ≤ z ⬝ᵥ S - (y ⬝ᵥ S - q * a ⬝ᵥ S) ∧ z ⬝ᵥ S - (y ⬝ᵥ S - q * a ⬝ᵥ S) ≤ κ * (z ⬝ᵥ R - (q * a ⬝ᵥ R - q * a ⬝ᵥ R))
    exact ⟨m0, by grw [← hq]; linarith, by linarith, abs_le.2 ⟨by linarith, by linarith⟩⟩
  have l := (b.near.of_div (q' := ratio a y S) q0 (by unfold ratio; field)).log
  --> l : |log (ratio a y S) - log q| ≤ (κ - 1) * z ⬝ᵥ R / m ⬝ᵥ R
  have u := sub_nonneg.2 hq
  --> u : 0 ≤ q - 1
  have zd (i) : z i ≤ d i ∧ 4 * (q - 1) * z i ≤ chi m d i := by
    have a0 := (h i).near.1
    --> a0 : 0 < a i
    rcases max_cases (y i - q * a i) 0 with ⟨e : z i = _, k⟩ | ⟨e : z i = _, -⟩
    --> e : z i = y i - q * a i;  k : 0 ≤ y i - q * a i
    · have ⟨m0, ma, _, hd⟩ := h i
      --> m0 : 0 < m i;  ma : m i ≤ a i;  right✝ : m i ≤ y i;  hd : |y i - a i| ≤ d i
      refine ⟨by nlinarith only [e, u, a0, abs_le.1 hd], ?_⟩
      --> ⊢ 4 * (q - 1) * z i ≤ chi m d i
      grw [chi, ma, ← hd, sq_abs, e, le_div_iff₀ a0]
      --> ⊢ 4 * (q - 1) * (y i - q * a i) * a i ≤ (y i - a i) ^ 2
      linarith [sq_nonneg (y i - q * a i - (q - 1) * a i)]
    --> e : z i = 0
    · simp [e, (h i).nonneg, h.chi_nonneg]
  refine ⟨q - 1, .of_le one_pos q0 (by nlinarith only [hq]) (by linarith), ?_, ?_⟩
  --> ⊢ |log (ratio a y S) - log q| ≤ (κ - 1) * ratio m d R
  · grw [l, hR.le fun i => (zd i).1, ratio, mul_div_assoc]
  --> ⊢ (q - 1) * |log (ratio a y S) - log q| ≤ (κ - 1) * ratio m (chi m d) R / 4
  · grw [l, ratio, ← hR.le (a := (4 * (q - 1)) • z) fun i => (zd i).2]
    --> ⊢ (q - 1) * ((κ - 1) * z ⬝ᵥ R / m ⬝ᵥ R) ≤ (κ - 1) * ((4 * (q - 1)) • z ⬝ᵥ R / m ⬝ᵥ R) / 4
    exact le_of_eq (by simp; /-> ⊢ (q - 1) * ((κ - 1) * z ⬝ᵥ R / m ⬝ᵥ R) = (κ - 1) * (4 * (q - 1) * z ⬝ᵥ R / m ⬝ᵥ R) / 4 -/ ring)

theorem sens (g : Close κ R R') (hr : 0 < r) (hc : ratio m (chi m d) R ≤ c) (hc' : ratio m (chi m d) R' ≤ c) :
    |val p (r * ratio a y R') - val p (r * ratio a y R)| ≤ (κ - 1) * (|al r - p| * ratio m d R + mu r * c / 4) := by
  obtain ⟨u, n, h1, h2⟩ := h.tilt g
  --> u : ℝ;  n : Near u 1 (ratio a y R)
  --> h1 : |log (ratio a y R') - log (ratio a y R)| ≤ (κ - 1) * ratio m d R
  --> h2 : u * |log (ratio a y R') - log (ratio a y R)| ≤ (κ - 1) * ratio m (chi m d) R / 4
  obtain ⟨u', n', -, h3⟩ := h.tilt g.symm
  --> u' : ℝ;  n' : Near u' 1 (ratio a y R')
  --> h3 : u' * |log (ratio a y R) - log (ratio a y R')| ≤ (κ - 1) * ratio m (chi m d) R' / 4
  have := mu_pos hr
  --> this : 0 < mu r
  have := sub_nonneg.2 g.one_le
  --> this : 0 ≤ κ - 1
  grw [hc] at h2
  --> h2 : u * |log (ratio a y R') - log (ratio a y R)| ≤ (κ - 1) * c / 4
  grw [hc', abs_sub_comm] at h3
  --> h3 : u' * |log (ratio a y R') - log (ratio a y R)| ≤ (κ - 1) * c / 4
  refine val_lip hr n.2 n'.2 ?_ ?_
  --> ⊢ |al (r * ratio a y R) - p| * |log (ratio a y R') - log (ratio a y R)| ≤ …
  · grw [(n.mul hr).slope]
    --> ⊢ (|al r - p| + mu r * u) * … ≤ …
    linear_combination |al r - p| * h1 + mu r * h2
  --> ⊢ |al (r * ratio a y R') - p| * |log (ratio a y R') - log (ratio a y R)| ≤ …
  · grw [(n'.mul hr).slope]
    --> ⊢ (|al r - p| + mu r * u') * … ≤ …
    linear_combination |al r - p| * h1 + mu r * h3

theorem influence (hR : Pos R) (hR' : Pos R') (g : 2 ≤ z ∨ Close (1 + z) R R') (hr : 0 < r)
    (h1 : |al r - p| ≤ L * k) (h2 : mu r / 2 ≤ L) :
    |val p (r * ratio a y R') - val p (r * ratio a y R)| ≤ (L * wid k m d R + L * wid k m d R') / 2 * z := by
  rcases g with g | g
  --> g : 2 ≤ z
  · have a := abs_le.1 (h.move hR hr h1 h2)
    --> h : Boxes m d a✝ y
    --> a : -(L * wid k m d R) ≤ val p (r * ratio a✝ y R) - val p r ∧ val p (r * ratio a✝ y R) - val p r ≤ L * wid k m d R
    --> ⊢ |val p (r * ratio a✝ y R') - val p (r * ratio a✝ y R)| ≤ (L * wid k m d R + L * wid k m d R') / 2 * z
    have b := abs_le.1 (h.move hR' hr h1 h2)
    --> b : -(L * wid k m d R') ≤ val p (r * ratio a✝ y R') - val p r ∧ val p (r * ratio a✝ y R') - val p r ≤ L * wid k m d R'
    exact abs_le.2 ⟨by nlinarith, by nlinarith⟩
  --> g : Close (1 + z) R R'
  have c := ratio_nonneg hR h.pos h.chi_nonneg
  --> c : 0 ≤ ratio m (chi m d) R
  have c' := ratio_nonneg hR' h.pos h.chi_nonneg
  --> c' : 0 ≤ ratio m (chi m d) R'
  have := (h.near hR).nonneg
  --> this : 0 ≤ ratio m d R
  have := (h.near hR').nonneg
  --> this : 0 ≤ ratio m d R'
  have := sub_nonneg.2 g.one_le
  --> this : 0 ≤ 1 + z - 1
  have a := h.sens (p := p) g hr (le_add_of_nonneg_right c') (le_add_of_nonneg_left c)
  --> h : Boxes m d a✝ y
  --> a : |val p (r * ratio a✝ y R') - val p (r * ratio a✝ y R)| ≤ (1 + z - 1) * (|al r - p| * ratio m d R + mu r * (ratio m (chi m d) R + ratio m (chi m d) R') / 4)
  --> ⊢ |val p (r * ratio a✝ y R') - val p (r * ratio a✝ y R)| ≤ (L * wid k m d R + L * wid k m d R') / 2 * z
  have b := h.sens (p := p) g.symm hr (le_add_of_nonneg_left c) (le_add_of_nonneg_right c')
  --> b : |val p (r * ratio a✝ y R) - val p (r * ratio a✝ y R')| ≤ (1 + z - 1) * (|al r - p| * ratio m d R' + mu r * (ratio m (chi m d) R + ratio m (chi m d) R') / 4)
  grw [h1, show mu r ≤ 2 * L by linarith] at a b
  --> a : … ≤ (1 + z - 1) * (L * k * ratio m d R + 2 * L * … / 4)
  --> b : … ≤ (1 + z - 1) * (L * k * ratio m d R' + 2 * L * … / 4)
  rw [abs_sub_comm] at b
  --> b : |val p (r * ratio a✝ y R') - val p (r * ratio a✝ y R)| ≤ …
  rw [wid_eq, wid_eq]
  --> ⊢ … ≤ (L * (ratio m (chi m d) R + k * ratio m d R) + L * (ratio m (chi m d) R' + k * ratio m d R')) / 2 * z
  linarith

theorem round {l : ι → ℝ} (hR : Pos R) (hr : 0 < r) (hx : 0 < x) (hl : Pos l)
    (ha : ∀ i, l i ≤ a i ∧ a i ≤ a' i ∧ a' i ≤ a i + e i) (hy : ∀ i, l i ≤ y i ∧ y i ≤ y' i ∧ y' i ≤ y i + e i) :
    |val p (r * ratio a' y' R) - val p (r * ratio a y R)| ≤ |al r - p| * ratio l e R +
      (1 + mu r / 2 / x) * ratio l (chi l e) R + mu r / 2 * x * ratio m (chi m d) R := by
  have b : Boxes l e l l := fun i => ⟨hl i, le_rfl, le_rfl, by simp; /-> i : ι  ⊢ 0 ≤ e i -/ linarith [ha i]⟩
  have s0 := (b.near hR).nonneg
  --> s0 : 0 ≤ ratio l e R
  have n := h.near hR
  --> n : Near (ratio m d R) 1 (ratio a y R)
  have u0 := n.nonneg
  --> u0 : 0 ≤ ratio m d R
  have := mu_pos hr
  --> this : 0 < mu r
  have := hR.dot hl
  --> this : 0 < l ⬝ᵥ R
  have k {a a' : ι → ℝ} (ha : ∀ i, l i ≤ a i ∧ a i ≤ a' i ∧ a' i ≤ a i + e i) :
      a ⬝ᵥ R ≤ a' ⬝ᵥ R ∧ a' ⬝ᵥ R ≤ (1 + ratio l e R) * a ⬝ᵥ R := by
    refine ⟨hR.le fun i => (ha i).2.1, ?_⟩
    --> ⊢ a' ⬝ᵥ R ≤ (1 + ratio l e R) * a ⬝ᵥ R
    grw [hR.le (y := a + e) fun i => (ha i).2.2, add_dotProduct, one_add_mul, add_le_add_iff_left, ← hR.le fun i => (ha i).1]
    --> ⊢ e ⬝ᵥ R ≤ ratio l e R * l ⬝ᵥ R
    simp [ratio, field]
  have ⟨a0, y0, _, _⟩ := (h.dot hR).near
  --> a0 : 0 < a ⬝ᵥ R;  y0 : 0 < y ⬝ᵥ R;  le_left✝ : |y ⬝ᵥ R - a ⬝ᵥ R| ≤ d ⬝ᵥ R / m ⬝ᵥ R * a ⬝ᵥ R
  --> le_right✝ : |y ⬝ᵥ R - a ⬝ᵥ R| ≤ d ⬝ᵥ R / m ⬝ᵥ R * y ⬝ᵥ R
  have ⟨a1, a2⟩ := k ha
  --> a1 : a ⬝ᵥ R ≤ a' ⬝ᵥ R;  a2 : a' ⬝ᵥ R ≤ (1 + ratio l e R) * a ⬝ᵥ R
  have ⟨y1, y2⟩ := k hy
  --> y1 : y ⬝ᵥ R ≤ y' ⬝ᵥ R;  y2 : y' ⬝ᵥ R ≤ (1 + ratio l e R) * y ⬝ᵥ R
  have := a0.trans_le a1
  --> this : 0 < a' ⬝ᵥ R
  have := y0.trans_le y1
  --> this : 0 < y' ⬝ᵥ R
  have n' : Near (ratio l e R) (ratio a y R) (ratio a' y' R) := by
    refine .of_le n.2 (by unfold ratio; positivity) ?_ ?_
    --> ⊢ ratio a y R ≤ (1 + ratio l e R) * ratio a' y' R
    · grw [ratio.eq_1 a', a2, ← y1, ratio.eq_1 a]
      --> ⊢ y ⬝ᵥ R / a ⬝ᵥ R ≤ (1 + ratio l e R) * (y ⬝ᵥ R / ((1 + ratio l e R) * a ⬝ᵥ R))
      simp [field]
    --> ⊢ ratio a' y' R ≤ (1 + ratio l e R) * ratio a y R
    · grw [ratio.eq_1 a', ← a1, y2, ratio.eq_1 a]
      --> ⊢ (1 + ratio l e R) * y ⬝ᵥ R / a ⬝ᵥ R ≤ (1 + ratio l e R) * (y ⬝ᵥ R / a ⬝ᵥ R)
      simp [field]
  grw [← h.sq_le hR, ← b.sq_le hR]
  --> ⊢ … ≤ |al r - p| * ratio l e R + (1 + mu r / 2 / x) * ratio l e R ^ 2 + mu r / 2 * x * ratio m d R ^ 2
  generalize ratio l e R = s at *
  --> s : ℝ;  s0 : 0 ≤ s;  k : ∀ {a a' : ι → ℝ}, … → a ⬝ᵥ R ≤ a' ⬝ᵥ R ∧ a' ⬝ᵥ R ≤ (1 + s) * a ⬝ᵥ R
  --> a2 : a' ⬝ᵥ R ≤ (1 + s) * a ⬝ᵥ R;  y2 : y' ⬝ᵥ R ≤ (1 + s) * y ⬝ᵥ R
  --> n' : Near s (ratio a y R) (ratio a' y' R)
  --> ⊢ … ≤ |al r - p| * s + (1 + mu r / 2 / x) * s ^ 2 + mu r / 2 * x * ratio m d R ^ 2
  generalize ratio m d R = u at *
  --> u : ℝ;  n : Near u 1 (ratio a y R);  u0 : 0 ≤ u  ⊢ … ≤ … + mu r / 2 * x * u ^ 2
  have q0 := n.2
  --> q0 : 0 < ratio a y R
  refine (val_lip (c := (|al r - p| + mu r * u + 1 * s) * s) hr n'.1 n'.2 ?_ ?_).trans ?_
  --> ⊢ |al (r * ratio a y R) - p| * |log (ratio a' y' R) - log (ratio a y R)| ≤ (|al r - p| + mu r * u + 1 * s) * s
  · grw [n'.log, (n.mul hr).slope]
    --> ⊢ (|al r - p| + mu r * u) * s ≤ (|al r - p| + mu r * u + 1 * s) * s
    linarith only [sq_nonneg s]
  --> ⊢ |al (r * ratio a' y' R) - p| * |log (ratio a' y' R) - log (ratio a y R)| ≤ (|al r - p| + mu r * u + 1 * s) * s
  · grw [n'.log, (n'.of_div (q' := r * ratio a' y' R) (mul_pos hr n.2) (by field)).slope, (n.mul hr).slope, mu_le_one (r * _)]
  --> ⊢ (|al r - p| + mu r * u + 1 * s) * s ≤ |al r - p| * s + (1 + mu r / 2 / x) * s ^ 2 + mu r / 2 * x * u ^ 2
  · have : 0 ≤ mu r / 2 * (s - x * u) ^ 2 / x := by positivity
    exact sub_nonneg.1 (this.trans_eq (by field))

end Boxes

namespace Twins
variable (h : Twins M m d a y a' y') (hM : 200 ≤ M)
include h

theorem first : Boxes m d a y := fun i => (h i).1

include hM

theorem second : Boxes ((199 / 200 : ℝ) • m) d a' y' := fun i => (h i).second hM

theorem dot (hR : Pos R) : Twin M (m ⬝ᵥ R) (d ⬝ᵥ R) (a ⬝ᵥ R) (y ⬝ᵥ R) (a' ⬝ᵥ R) (y' ⬝ᵥ R) := by
  refine ⟨h.first.dot hR, by simpa using hR.le (a := (199 / 200 : ℝ) • a) fun i => (h i).2,
    by simpa using hR.le (a := (199 / 200 : ℝ) • y) fun i => (h i).3, ?_⟩
  --> ⊢ |y ⬝ᵥ R - a ⬝ᵥ R| + M * |y' ⬝ᵥ R - a' ⬝ᵥ R - (y ⬝ᵥ R - a ⬝ᵥ R)| + max (M * |a' ⬝ᵥ R - a ⬝ᵥ R| - a ⬝ᵥ R) 0 ≤ d ⬝ᵥ R
  grw [← hR.le (a := |y - a| + M • |y' - a' - (y - a)| + (M • |a' - a| - a) ⊔ 0) fun i => (h i).4]
  --> ⊢ … ≤ (|y - a| + M • |y' - a' - (y - a)| + (M • |a' - a| - a) ⊔ 0) ⬝ᵥ R
  simp only [← sub_dotProduct, add_dotProduct, smul_dotProduct, smul_eq_mul]
  --> ⊢ |(y - a) ⬝ᵥ R| + M * |(y' - a' - (y - a)) ⬝ᵥ R| + max (M * |(a' - a) ⬝ᵥ R| - a ⬝ᵥ R) 0 ≤ |y - a| ⬝ᵥ R + M * |y' - a' - (y - a)| ⬝ᵥ R + ((M • |a' - a| - a) ⊔ 0) ⬝ᵥ R
  grw [hR.abs_le, hR.abs_le, hR.abs_le, add_le_add_iff_left]
  --> ⊢ max (M * |a' - a| ⬝ᵥ R - a ⬝ᵥ R) 0 ≤ ((M • |a' - a| - a) ⊔ 0) ⬝ᵥ R
  exact max_le (le_trans (by simp) (hR.le (a := M • |a' - a| - a) fun _ => le_max_left _ _)) (hR.nonneg fun _ => le_max_right _ _)

theorem move (g : Close (1 + z) R R') (hz : z ≤ 0.001) (hr : Near v r r')
    (h1 : 1.02 * ((1 / M + z) * |al r - p| + mu r * v) ≤ L * k) (h2 : 1.02 * (1 / M + z / 4) * mu r ≤ L) :
    |val p (r' * ratio a' y' R) - val p (r * ratio a y R') - (val p r' - val p r)| ≤ L * wid k m d R := by
  have z0 : 0 ≤ z := by linarith [g.one_le]
  have c0 := ratio_nonneg g.1 h.first.pos h.first.chi_nonneg
  --> c0 : 0 ≤ ratio m (chi m d) R
  have n1 := h.first.near g.1
  --> n1 : Near (ratio m d R) 1 (ratio a y R)
  have n2 := (h.second hM).near g.1
  --> n2 : Near (ratio ((199 / 200) • m) d R) 1 (ratio a' y' R)
  have n3 := (h.dot hM g.1).near hM
  --> n3 : Near (d ⬝ᵥ R / (199 / 200 * m ⬝ᵥ R) / M) (y ⬝ᵥ R / a ⬝ᵥ R) (y' ⬝ᵥ R / a' ⬝ᵥ R)
  rw [smul_ratio] at n2
  --> n2 : Near (ratio m d R / (199 / 200)) 1 (ratio a' y' R)
  rw [mul_comm, ← div_div, ← ratio, ← ratio, ← ratio] at n3
  --> n3 : Near (ratio m d R / (199 / 200) / M) (ratio a y R) (ratio a' y' R)
  have u0 := n1.nonneg
  --> u0 : 0 ≤ ratio m d R
  have := mu_pos hr.1
  --> this : 0 < mu r
  have := hr.nonneg
  --> this : 0 ≤ v
  have a1 := h.first.sens (p := p) g hr.1 (by linarith)
    ((g.mono (κ' := 1.02) (by linarith)).ratio_le h.first.pos h.first.chi_nonneg)
  --> a1 : |val p (r * ratio a y R') - val p (r * ratio a y R)| ≤ (1 + z - 1) * (|al r - p| * ratio m d R + mu r * (1.02 * ratio m (chi m d) R) / 4)
  have a2 := n2.mixed hr p
  --> a2 : |val p (r' * ratio a' y' R) - val p r' - (val p (r * ratio a' y' R) - val p r)| ≤ mu r * v * (ratio m d R / (199 / 200))
  have sq := h.first.sq_le g.1
  --> sq : ratio m d R ^ 2 ≤ ratio m (chi m d) R
  rw [wid_eq]
  --> ⊢ … ≤ L * (ratio m (chi m d) R + k * ratio m d R)
  generalize ratio m d R = u at *
  --> u : ℝ;  n1 : Near u 1 (ratio a y R);  n2 : Near (u / (199 / 200)) 1 (ratio a' y' R)
  --> n3 : Near (u / (199 / 200) / M) (ratio a y R) (ratio a' y' R);  u0 : 0 ≤ u
  --> a1 : … ≤ (1 + z - 1) * (|al r - p| * u + …)
  --> a2 : |val p (r' * ratio a' y' R) - val p r' - (val p (r * ratio a' y' R) - val p r)| ≤ mu r * v * (u / (199 / 200))
  --> sq : u ^ 2 ≤ ratio m (chi m d) R  ⊢ … ≤ L * (ratio m (chi m d) R + k * u)
  generalize ratio m (chi m d) R = c at *
  --> c : ℝ;  c0 : 0 ≤ c
  --> a1 : |val p (r * ratio a y R') - val p (r * ratio a y R)| ≤ (1 + z - 1) * (|al r - p| * u + mu r * (1.02 * c) / 4)
  --> sq : u ^ 2 ≤ c
  --> ⊢ |val p (r' * ratio a' y' R) - val p (r * ratio a y R') - (val p r' - val p r)| ≤ L * (c + k * u)
  have a3 := val_lip (p := p) (c := (|al r - p| + mu r * (u / (199 / 200))) * (u / (199 / 200) / M)) hr.1 n1.2 n2.2
    (by grw [n3.log, (n1.mul hr.1).slope]; gcongr; linarith) (by grw [n3.log, (n2.mul hr.1).slope])
  --> a3 : |val p (r * ratio a' y' R) - val p (r * ratio a y R)| ≤ (|al r - p| + mu r * (u / (199 / 200))) * (u / (199 / 200) / M)
  have p1 : 0 ≤ |al r - p| * u / M := by positivity
  have p2 : 0 ≤ |al r - p| * u * z := by positivity
  have p3 : 0 ≤ mu r * v * u := by positivity
  have p4 : 0 ≤ mu r * u ^ 2 / M := by positivity
  have p5 : mu r * u ^ 2 / M ≤ mu r * c / M := by gcongr
  have p6 := mul_le_mul_of_nonneg_right h1 u0
  --> p6 : 1.02 * ((1 / M + z) * |al r - p| + mu r * v) * u ≤ L * k * u
  have p7 := mul_le_mul_of_nonneg_right h2 c0
  --> p7 : 1.02 * (1 / M + z / 4) * mu r * c ≤ L * c
  simp only [abs_le, div_eq_mul_inv _ M] at a1 a2 a3 p1 p4 p5 p6 p7 ⊢
  --> a1 : -((1 + z - 1) * …) ≤ val p (r * ratio a y R') - val p (r * ratio a y R) ∧ val p (r * ratio a y R') - val p (r * ratio a y R) ≤ (1 + z - 1) * (|al r - p| * u + mu r * (1.02 * c) / 4)
  --> a2 : -(mu r * v * (u / (199 / 200))) ≤ … ∧ val p (r' * ratio a' y' R) - val p r' - (val p (r * ratio a' y' R) - val p r) ≤ mu r * v * (u / (199 / 200))
  --> a3 : -(… * (u / (199 / 200) * M⁻¹)) ≤ val p (r * ratio a' y' R) - val p (r * ratio a y R) ∧ val p (r * ratio a' y' R) - val p (r * ratio a y R) ≤ (|al r - p| + mu r * (u / (199 / 200))) * (u / (199 / 200) * M⁻¹)
  --> p1 : 0 ≤ |al r - p| * u * M⁻¹;  p4 : 0 ≤ mu r * u ^ 2 * M⁻¹;  p5 : mu r * u ^ 2 * M⁻¹ ≤ mu r * c * M⁻¹
  --> p6 : 1.02 * ((1 * M⁻¹ + z) * |al r - p| + mu r * v) * u ≤ L * k * u
  --> p7 : 1.02 * (1 * M⁻¹ + z / 4) * mu r * c ≤ L * c
  --> ⊢ -(L * (c + k * u)) ≤ … ∧ val p (r' * ratio a' y' R) - val p (r * ratio a y R') - (val p r' - val p r) ≤ L * (c + k * u)
  constructor <;> linarith only [a1, a2, a3, p1, p2, p3, p4, p5, p6, p7]

end Twins
end
end RD

end
end

section -- Base.Tactic


open Lean Meta Elab Tactic

/-- `rfl`, checked only by the kernel, which shares the work on repeated subterms. It can't unfold the constants listed. -/
elab "kernel_rfl" hide:(colGt ident)* : tactic => liftMetaFinishingTactic fun g => do
  let cs ← hide.mapM fun x => return mkConst (← realizeGlobalConstNoOverload x)
  withLocalDeclsDND (← cs.mapM fun c => return (`f, ← inferType c)) fun xs => do
    let goal := (← instantiateMVars (← g.getType)).consumeMData.replace fun e => (cs.idxOf? e).map (xs[·]!)
    g.assign ((← mkAuxTheorem goal (← mkEqRefl goal.appArg!)).replaceFVars xs cs)

/-- The assertion called `x`, if the assertions of the program are called `names`. -/
def RD.nthFact (names : String) (x : Ident) : MacroM Term := do
  let some i := (names.splitOn " ").idxOf? x.getId.toString | Macro.throwError "no such fact"
  `(And.left $(← i.foldM (fun _ _ t => `(And.right $t)) (← `((Fact.out : $(mkIdent `Facts))))))

end

section -- Up.Step




/-! The transfer matrix, and its product with a vector of whole numbers. -/
noncomputable section
namespace RD
open Finset Numerics
open scoped Matrix

macro "fact%" x:ident : term =>
  nthFact "pk hd perron tt col cols mixes renew lower upper ports splits merges slopes bound chance" x

theorem n_eq : n = 2 * h := rfl
theorem n_le : 2 ≤ n ∧ n ≤ 2048 := by decide

set_option allowUnsafeReducibility true in
attribute [irreducible] n Numerics.h pk desc entry search

instance : NeZero n := ⟨by linarith [n_le]⟩

abbrev Vec := Fin n → ℝ

def lane (X : ℕ → ℕ) (a : ℕ) : Vec := fun i => X (a + i)
def errs : Vec := fun i => err i
def tr (r : ℕ) : ℝ := tt r / 2 ^ 32

def mat (r b : ℕ) : Matrix (Fin n) (Fin n) ℝ :=
  .of fun i j => entry ((i + j + b) % 2) (i / 2) (j / 2) / 2 ^ 32 * tr r ^ ((j + b) % 2)

theorem mat_nonneg (r b : ℕ) (i j : Fin n) : 0 ≤ mat r b i j := by dsimp [mat, tr]; /-> ⊢ 0 ≤ ↑(entry ((↑i + ↑j + b) % 2) (↑i / 2) (↑j / 2)) / 2 ^ 32 * (↑(tt r) / 2 ^ 32) ^ ((↑j + b) % 2) -/ positivity

def swap (b : ℕ) (j : Fin n) : Fin n := ⟨j / 2 * 2 + (j + b) % 2, by have := n_eq; /-> this : n = 2 * h  ⊢ ↑j / 2 * 2 + (↑j + b) % 2 < n -/ omega⟩

theorem swap_swap (b : ℕ) : (swap b).Involutive := fun j => Fin.ext (by dsimp [swap]; /-> ⊢ (↑j / 2 * 2 + (↑j + b) % 2) / 2 * 2 + (↑j / 2 * 2 + (↑j + b) % 2 + b) % 2 = ↑j -/ omega)

theorem mat_swap (r b : ℕ) (i j : Fin n) : mat r b i j = mat r 0 i (swap b j) := by
  dsimp [mat, swap]
  --> ⊢ ↑(entry ((↑i + ↑j + b) % 2) (↑i / 2) (↑j / 2)) / 2 ^ 32 * tr r ^ ((↑j + b) % 2) = ↑(entry ((↑i + (↑j / 2 * 2 + (↑j + b) % 2)) % 2) (↑i / 2) ((↑j / 2 * 2 + (↑j + b) % 2) / 2)) / 2 ^ 32 * tr r ^ ((↑j / 2 * 2 + (↑j + b) % 2) % 2)
  refine congr((entry $(?_) _ $(?_) : ℝ) / _ * _ ^ ($(?_) : ℕ)) <;> omega

theorem vecMul_swap (r b : ℕ) (x : Vec) (j : Fin n) : (x ᵥ* mat r b) j = (x ᵥ* mat r 0) (swap b j) := by
  simp only [Matrix.vecMul, mat_swap r b]

theorem sum_pairs (f : ℕ → ℝ) : ∑ i : Fin n, f i = ∑ j ∈ range h, (f (2 * j) + f (2 * j + 1)) := by
  rw [← sum_range, n_eq]
  --> ⊢ ∑ i ∈ range (2 * h), f i = ∑ j ∈ range h, (f (2 * j) + f (2 * j + 1))
  induction h <;> simp [sum_range_succ, mul_add, add_assoc, *]

theorem times_eq (c x : ℕ) : times c x = c * x / 2 ^ 32 := by
  have : c * x = 2 ^ 32 * (c * (x / 2 ^ 32)) + c * (x % 2 ^ 32) := by rw [mul_left_comm, ← mul_add, Nat.div_add_mod]
  rw [this, Nat.mul_add_div (by simp)]
  --> ⊢ times c x = c * (x / 2 ^ 32) + c * (x % 2 ^ 32) / 2 ^ 32
  rfl

theorem div_bounds (x : ℕ) {y : ℕ} (h : 0 < y) : (x / y : ℕ) ≤ (x / y : ℝ) ∧ (x / y : ℝ) < (x / y : ℕ) + 1 :=
  ⟨Nat.cast_div_le, by simpa only [Nat.floor_div_eq_div] using Nat.lt_floor_add_one (x / y : ℝ)⟩

theorem times_bounds (c x : ℕ) : times c x ≤ (c * x / 2 ^ 32 : ℝ) ∧ (c * x / 2 ^ 32 : ℝ) < times c x + 1 := by
  simpa only [times_eq, Nat.cast_mul, Nat.cast_pow, Nat.cast_ofNat] using div_bounds (c * x) (Nat.two_pow_pos 32)

section
variable (X : ℕ → ℕ) (a q : ℕ)

def hiPart : ℕ := pk q / 2 ^ 32 * (X (a % 2 ^ 32 + pk q % 2 ^ 16) / 2 ^ 32)
def loPart : ℕ := pk q / 2 ^ 32 * (X (a % 2 ^ 32 + pk q % 2 ^ 16) % 2 ^ 32)
def two : ℕ := hiPart X a (q - 0) + hiPart X a (q - 1) + (loPart X a (q - 0) + loPart X a (q - 1)) / 2 ^ 32

def four : ℕ := hiPart X a (q - 0) + hiPart X a (q - 1) + hiPart X a (q - 2) + hiPart X a (q - 3) +
  (loPart X a (q - 0) + loPart X a (q - 1) + loPart X a (q - 2) + loPart X a (q - 3)) / 2 ^ 32

def rest (count : ℕ) : ℕ := ∑ j ∈ range count, four X a (q % 2 ^ 32 + j % 2 ^ 32 * 4)
def row0 (p count : ℕ) : ℕ := if count = 0 then X p else rest X a p count
def row1 (count : ℕ) : ℕ := if q < 5 then 0 else two X a q + if count = 0 then 0 else rest X a (q + 4) count

def step (t half g i : ℕ) : ℕ :=
  let H := desc (half % 2 ^ 32 + i % 2 ^ 32)
  let x := row0 X (H / 2 ^ 16 % 2 ^ 16 / 2 * 2 + (1 - H / 2 ^ 16 % 2)) (H % 2 ^ 16) (H / 2 ^ 56)
  let y := row1 X (H / 2 ^ 16 % 2 ^ 16) (H / 2 ^ 32 % 2 ^ 16) (H / 2 ^ 48 % 2 ^ 8)
  g * if i % 2 = 0 then x + times (t % 2 ^ 32) y else times (t % 2 ^ 32) x + y

end

/-- `f X` is a combination of every other entry of `X` from `a`, rounded down by at most `e`. -/
structure Lin (f : (ℕ → ℕ) → ℕ) (a : ℕ) (c : ℕ → ℕ) (e : ℕ) : Prop where
  congr X Y : (∀ j < h, X (a + 2 * j) = Y (a + 2 * j)) → f X = f Y
  le X : 2 ^ 32 * f X ≤ ∑ j ∈ range h, c j * X (a + 2 * j) ∧ ∑ j ∈ range h, c j * X (a + 2 * j) ≤ 2 ^ 32 * (f X + e)

theorem Lin.zero {a e : ℕ} : Lin (fun _ => 0) a (fun _ => 0) e := ⟨by simp, by simp⟩

theorem Lin.add {f g a c d x y} (p : Lin f a c x) (q : Lin g a d y) :
    Lin (fun X => f X + g X) a (fun j => c j + d j) (x + y) :=
  ⟨fun X Y e => by rw [p.1 X Y e, q.1 X Y e], fun X => by
    --> ⊢ 2 ^ 32 * (f X + g X) ≤ ∑ j ∈ range h, (c j + d j) * X (a + 2 * j) ∧ ∑ j ∈ range h, (c j + d j) * X (a + 2 * j) ≤ 2 ^ 32 * (f X + g X + (x + y))
    have := p.2 X
    --> this : 2 ^ 32 * f X ≤ ∑ j ∈ range h, c j * X (a + 2 * j) ∧ ∑ j ∈ range h, c j * X (a + 2 * j) ≤ 2 ^ 32 * (f X + x)
    have := q.2 X
    --> this : 2 ^ 32 * g X ≤ ∑ j ∈ range h, d j * X (a + 2 * j) ∧ ∑ j ∈ range h, d j * X (a + 2 * j) ≤ 2 ^ 32 * (g X + y)
    simp only [add_mul, sum_add_distrib]
    --> ⊢ 2 ^ 32 * (f X + g X) ≤ ∑ x ∈ range h, c x * X (a + 2 * x) + ∑ x ∈ range h, d x * X (a + 2 * x) ∧ ∑ x ∈ range h, c x * X (a + 2 * x) + ∑ x ∈ range h, d x * X (a + 2 * x) ≤ 2 ^ 32 * (f X + g X + (x + y))
    omega⟩

def coefAt (q j : ℕ) : ℕ := if pk q % 2 ^ 16 = 2 * j then pk q / 2 ^ 32 else 0
def coefs (q count j : ℕ) : ℕ := ∑ i ∈ range count, ∑ r ∈ range 4, coefAt (q % 2 ^ 32 + i % 2 ^ 32 * 4 - r) j

theorem fields {D a b c d e : ℕ} (ha : a < 2 ^ 16) (hb : b < 2 ^ 16) (hc : c < 2 ^ 16) (hd : d < 2 ^ 8)
    (h : D = a + b * 2 ^ 16 + c * 2 ^ 32 + d * 2 ^ 48 + e * 2 ^ 56) :
    D % 2 ^ 16 = a ∧ D / 2 ^ 16 % 2 ^ 16 = b ∧ D / 2 ^ 32 % 2 ^ 16 = c ∧ D / 2 ^ 48 % 2 ^ 8 = d ∧ D / 2 ^ 56 = e := by
  rw [show D / 2 ^ 16 = b + c * 2 ^ 16 + d * 2 ^ 32 + e * 2 ^ 40 by omega,
    show D / 2 ^ 32 = c + d * 2 ^ 16 + e * 2 ^ 24 by omega, show D / 2 ^ 48 = d + e * 2 ^ 8 by omega]
  --> ⊢ D % 2 ^ 16 = a ∧ (b + c * 2 ^ 16 + d * 2 ^ 32 + e * 2 ^ 40) % 2 ^ 16 = b ∧ (c + d * 2 ^ 16 + e * 2 ^ 24) % 2 ^ 16 = c ∧ (d + e * 2 ^ 8) % 2 ^ 8 = d ∧ D / 2 ^ 56 = e
  and_intros <;> omega

variable [Fact Facts]

theorem lin_group {a q : ℕ} (m : ℕ) (ha : a < 2 ^ 32) (hq : q < 2 ^ 16) :
    Lin (fun X => ∑ r ∈ range m, hiPart X a (q - r) + (∑ r ∈ range m, loPart X a (q - r)) / 2 ^ 32) a
      (fun j => ∑ r ∈ range m, coefAt (q - r) j) 1 := by
  have this (r) : ∃ j < h, pk (q - r) % 2 ^ 16 = 2 * j :=
    ⟨pk (q - r) % 2 ^ 16 / 2, by have := (fact% pk) (q - r); have := n_eq; /-> r : ℕ;  this✝ : q - r < 65536 → pk (q - r) % 65536 < n ∧ pk (q - r) % 2 = 0;  this : n = 2 * h  ⊢ pk (q - r) % 2 ^ 16 / 2 < h ∧ pk (q - r) % 2 ^ 16 = 2 * (pk (q - r) % 2 ^ 16 / 2) -/ omega⟩
  choose j hj e using this
  --> j : ℕ → ℕ;  hj : ∀ (r : ℕ), j r < h;  e : ∀ (r : ℕ), pk (q - r) % 2 ^ 16 = 2 * j r
  simp only [hiPart, loPart, coefAt, e, Nat.mod_eq_of_lt ha]
  --> ⊢ Lin (fun X => ∑ r ∈ range m, pk (q - r) / 2 ^ 32 * (X (a + 2 * j r) / 2 ^ 32) + (∑ r ∈ range m, pk (q - r) / 2 ^ 32 * (X (a + 2 * j r) % 2 ^ 32)) / 2 ^ 32) a (fun j_1 => ∑ r ∈ range m, if 2 * j r = 2 * j_1 then pk (q - r) / 2 ^ 32 else 0) 1
  refine ⟨fun X Y e => by simp only [e _ (hj _)], fun X => ?_⟩
  --> X : ℕ → ℕ
  --> ⊢ 2 ^ 32 * (… + …) ≤ ∑ j_1 ∈ range h, (∑ r ∈ range m, …) * X (a + 2 * j_1) ∧ ∑ j_1 ∈ range h, (∑ r ∈ range m, if 2 * j r = 2 * j_1 then pk (q - r) / 2 ^ 32 else 0) * X (a + 2 * j_1) ≤ 2 ^ 32 * (∑ r ∈ range m, pk (q - r) / 2 ^ 32 * (X (a + 2 * j r) / 2 ^ 32) + (∑ r ∈ range m, pk (q - r) / 2 ^ 32 * (X (a + 2 * j r) % 2 ^ 32)) / 2 ^ 32 + 1)
  have : ∑ i ∈ range h, (∑ r ∈ range m, if 2 * j r = 2 * i then pk (q - r) / 2 ^ 32 else 0) * X (a + 2 * i) =
      2 ^ 32 * ∑ r ∈ range m, pk (q - r) / 2 ^ 32 * (X (a + 2 * j r) / 2 ^ 32) +
        ∑ r ∈ range m, pk (q - r) / 2 ^ 32 * (X (a + 2 * j r) % 2 ^ 32) := by
    simp only [sum_mul, mul_sum, ← sum_add_distrib, mul_left_comm (2 ^ 32), ← mul_add, Nat.div_add_mod]
    --> ⊢ ∑ x ∈ range h, ∑ i ∈ range m, (if 2 * j i = 2 * x then pk (q - i) / 2 ^ 32 else 0) * X (a + 2 * x) = ∑ x ∈ range m, pk (q - x) / 2 ^ 32 * X (a + 2 * j x)
    rw [sum_comm]
    --> ⊢ ∑ y ∈ range m, ∑ x ∈ range h, (if 2 * j y = 2 * x then pk (q - y) / 2 ^ 32 else 0) * X (a + 2 * x) = …
    simp [hj]
  omega

theorem lin_rest {a q : ℕ} (m : ℕ) (ha : a < 2 ^ 32) (hq : q + 4 * m < 2 ^ 16) :
    Lin (fun X => rest X a q m) a (coefs q m) m := by
  unfold rest coefs
  --> ⊢ Lin (fun X => ∑ j ∈ range m, four X a (q % 2 ^ 32 + j % 2 ^ 32 * 4)) a (fun j => ∑ i ∈ range m, ∑ r ∈ range 4, coefAt (q % 2 ^ 32 + i % 2 ^ 32 * 4 - r) j) m
  induction m with
  --> hq : q + 4 * 0 < 2 ^ 16  ⊢ Lin (fun X => ∑ j ∈ range 0, …) a (fun j => ∑ i ∈ range 0, …) 0
  | zero => exact .zero
  | succ m ih =>
    --> ih : q + 4 * m < 2 ^ 16 → Lin (fun X => ∑ j ∈ range m, four X a (q % 2 ^ 32 + j % 2 ^ 32 * 4)) a (fun j => ∑ i ∈ range m, ∑ r ∈ range 4, coefAt (q % 2 ^ 32 + i % 2 ^ 32 * 4 - r) j) m
    --> hq : q + 4 * (m + 1) < 2 ^ 16
    --> ⊢ Lin (fun X => ∑ j ∈ range (m + 1), …) a (fun j => ∑ i ∈ range (m + 1), …) (m + 1)
    simp only [sum_range_succ _ m]
    --> ⊢ Lin (fun X => ∑ j ∈ range m, … + four X a (q % 2 ^ 32 + m % 2 ^ 32 * 4)) a (fun j => ∑ i ∈ range m, … + ∑ r ∈ range 4, coefAt (q % 2 ^ 32 + m % 2 ^ 32 * 4 - r) j) (m + 1)
    refine (ih (by omega)).add ?_
    --> ⊢ Lin (fun X => …) a (fun j => …) 1
    simpa only [four, sum_range_succ, sum_range_zero, zero_add] using
      lin_group (q := q % 2 ^ 32 + m % 2 ^ 32 * 4) 4 ha (by omega)

theorem step_eq {b l i : ℕ} (hb : b < 2) (hl : l < 4) (hi : i < n) : ∃ x y e f, err i = e + f + 1 ∧
    Lin x (l * n + (i + b) % 2) (entry 0 (i / 2)) e ∧ Lin y (l * n + (i + b + 1) % 2) (entry 1 (i / 2)) f ∧
    ∀ X t g, t < 2 ^ 32 → step X t (b * (4 * n)) g (l * n + i) =
      g * if i % 2 = 0 then x X + times t (y X) else times t (x X) + y X := by
  have := n_eq
  --> this : n = 2 * h
  have := n_le
  --> this : 2 ≤ n ∧ n ≤ 2048
  have f := (fact% hd) (i / 2) (by omega)
  --> f : err (2 * (i / 2)) < 200 ∧ hd (i / 2) % 65536 < 60000 ∧ hd (i / 2) / 4294967296 % 65536 < 60000 ∧ (0 < hd (i / 2) / 65536 % 65536 ∨ hd (i / 2) % 65536 < n ∧ hd (i / 2) % 2 = 0)
  rw [err, Nat.mul_div_cancel_left _ two_pos] at f
  --> f : hd (i / 2) / 65536 % 65536 + hd (i / 2) / 281474976710656 + 2 < 200 ∧ …
  have ha : l * n ≤ 3 * n ∧ l * n % 2 = 0 := by interval_cases l <;> omega
  have hd' : desc (b * (4 * n) % 2 ^ 32 + (l * n + i) % 2 ^ 32) =
      (if hd (i / 2) / 2 ^ 16 % 2 ^ 16 = 0 then l * n + (i + b) % 2 else 0) + hd (i / 2) % 2 ^ 16 +
      (l * n + (1 - (i + b) % 2)) * 2 ^ 16 + hd (i / 2) / 2 ^ 32 * 2 ^ 32 + hd (i / 2) / 2 ^ 16 % 2 ^ 16 * 2 ^ 56 := by
    have e1 : b * (4 * n) % 2 ^ 32 + (l * n + i) % 2 ^ 32 = i + n * (l + 4 * b) := by
      rw [mul_add, mul_comm n l]
      --> ⊢ b * (4 * n) % 2 ^ 32 + (l * n + i) % 2 ^ 32 = i + (l * n + n * (4 * b))
      interval_cases b <;> omega
    have e2 : (i + n * (l + 4 * b)) / n = l + 4 * b := by rw [Nat.add_mul_div_left _ _ (by omega), Nat.div_eq_of_lt hi, zero_add]
    have e3 : (i + n * (l + 4 * b) + (l + 4 * b) / 4) % 2 = (i + b) % 2 := by rw [n_eq, mul_assoc]; /-> ⊢ (i + 2 * (h * (l + 4 * b)) + (l + 4 * b) / 4) % 2 = (i + b) % 2 -/ omega
    rw [e1]
    --> ⊢ desc (i + n * (l + 4 * b)) = …
    simp only [desc, mul_comm 4 n, ← Nat.div_div_eq_div_mul, e2, e3, Nat.add_mul_mod_self_left, Nat.mod_eq_of_lt hi,
      Nat.mod_eq_of_lt hl, Nat.reducePow]
  have e0 : entry 0 (i / 2) = fun j => if hd (i / 2) / 2 ^ 16 % 2 ^ 16 = 0 then
      if hd (i / 2) % 2 ^ 16 = 2 * j then 2 ^ 32 else 0 else coefs (hd (i / 2) % 2 ^ 16) (hd (i / 2) / 2 ^ 16 % 2 ^ 16) j := by
    unfold entry
    exact funext fun j => if_pos rfl
  have e1 : entry 1 (i / 2) = fun j => if hd (i / 2) / 2 ^ 32 % 2 ^ 16 < 5 then 0 else
      ∑ r ∈ range 2, coefAt (hd (i / 2) / 2 ^ 32 % 2 ^ 16 - r) j +
        coefs (hd (i / 2) / 2 ^ 32 % 2 ^ 16 + 4) (hd (i / 2) / 2 ^ 48) j := by
    unfold entry
    exact funext fun j => if_neg one_ne_zero
  simp only [step, err, e0, e1]
  clear e0 e1
  generalize desc _ = D at *
  --> D : ℕ
  --> hd' : D = (if hd (i / 2) / 2 ^ 16 % 2 ^ 16 = 0 then l * n + (i + b) % 2 else 0) + hd (i / 2) % 2 ^ 16 + (l * n + (1 - (i + b) % 2)) * 2 ^ 16 + hd (i / 2) / 2 ^ 32 * 2 ^ 32 + hd (i / 2) / 2 ^ 16 % 2 ^ 16 * 2 ^ 56
  --> ⊢ (long)
  generalize hd _ = H at *
  --> H : ℕ
  --> f : H / 65536 % 65536 + H / 281474976710656 + 2 < 200 ∧ H % 65536 < 60000 ∧ H / 4294967296 % 65536 < 60000 ∧ (0 < H / 65536 % 65536 ∨ H % 65536 < n ∧ H % 2 = 0)
  --> hd' : D = (if H / 2 ^ 16 % 2 ^ 16 = 0 then l * n + (i + b) % 2 else 0) + H % 2 ^ 16 + … + H / 2 ^ 32 * 2 ^ 32 + H / 2 ^ 16 % 2 ^ 16 * 2 ^ 56
  --> ⊢ (long)
  generalize l * n = a at *
  --> a : ℕ;  ha : a ≤ 3 * n ∧ a % 2 = 0
  --> hd' : D = (if H / 2 ^ 16 % 2 ^ 16 = 0 then a + (i + b) % 2 else 0) + H % 2 ^ 16 + (a + (1 - (i + b) % 2)) * 2 ^ 16 + H / 2 ^ 32 * 2 ^ 32 + H / 2 ^ 16 % 2 ^ 16 * 2 ^ 56
  --> ⊢ (long)
  obtain ⟨d0, d1, d2, d3, d4⟩ : D % 2 ^ 16 = (if H / 2 ^ 16 % 2 ^ 16 = 0 then a + (i + b) % 2 else 0) + H % 2 ^ 16 ∧
      D / 2 ^ 16 % 2 ^ 16 = a + (i + b + 1) % 2 ∧ D / 2 ^ 32 % 2 ^ 16 = H / 2 ^ 32 % 2 ^ 16 ∧
      D / 2 ^ 48 % 2 ^ 8 = H / 2 ^ 48 ∧ D / 2 ^ 56 = H / 2 ^ 16 % 2 ^ 16 := 
    fields (by split <;> omega) (by omega) (by omega) (by omega) (hd'.trans (by clear * -; /-> ⊢ (if H / 2 ^ 16 % 2 ^ 16 = 0 then a + (i + b) % 2 else 0) + H % 2 ^ 16 + (a + (1 - (i + b) % 2)) * 2 ^ 16 + H / 2 ^ 32 * 2 ^ 32 + H / 2 ^ 16 % 2 ^ 16 * 2 ^ 56 = (if H / 2 ^ 16 % 2 ^ 16 = 0 then a + (i + b) % 2 else 0) + H % 2 ^ 16 + (a + (i + b + 1) % 2) * 2 ^ 16 + H / 2 ^ 32 % 2 ^ 16 * 2 ^ 32 + H / 2 ^ 48 * 2 ^ 48 + H / 2 ^ 16 % 2 ^ 16 * 2 ^ 56 -/ omega))
  clear hd'
  rw [show D / 2 ^ 16 % 2 ^ 16 / 2 * 2 + (1 - D / 2 ^ 16 % 2) = a + (i + b) % 2 by clear d0 d2 d3 d4 f; omega, d0, d1, d2, d3, d4]
  clear d0 d1 d2 d3 d4
  refine ⟨fun X => row0 X ?_ ?_ ?_, fun X => row1 X ?_ ?_ ?_, H / 2 ^ 16 % 2 ^ 16, 1 + H / 2 ^ 48, by omega, ?x, ?y, ?e⟩
  --> X : ℕ → ℕ  ⊢ ℕ
  case e => intro X t g ht; /-> X : ℕ → ℕ;  t g : ℕ;  ht : t < 2 ^ 32  ⊢ (long) -/ rw [Nat.mod_eq_of_lt ht, show (a + i) % 2 = i % 2 by omega]
  --> ⊢ Lin (fun X => row0 X (a + (i + b) % 2) ((if H / 2 ^ 16 % 2 ^ 16 = 0 then a + (i + b) % 2 else 0) + H % 2 ^ 16) (H / 2 ^ 16 % 2 ^ 16)) (a + (i + b) % 2) (fun j => if H / 2 ^ 16 % 2 ^ 16 = 0 then if H % 2 ^ 16 = 2 * j then 2 ^ 32 else 0 else coefs (H % 2 ^ 16) (H / 2 ^ 16 % 2 ^ 16) j) (H / 2 ^ 16 % 2 ^ 16)
  · unfold row0
    --> ⊢ Lin (fun X => if H / 2 ^ 16 % 2 ^ 16 = 0 then X … else rest X (a + (i + b) % 2) ((if H / 2 ^ 16 % 2 ^ 16 = 0 then a + (i + b) % 2 else 0) + H % 2 ^ 16) (H / 2 ^ 16 % 2 ^ 16)) (a + (i + b) % 2) … (H / 2 ^ 16 % 2 ^ 16)
    split
    --> h✝ : H / 2 ^ 16 % 2 ^ 16 = 0
    --> ⊢ Lin (fun X => X (a + (i + b) % 2 + H % 2 ^ 16)) (a + (i + b) % 2) (fun j => …) (H / 2 ^ 16 % 2 ^ 16)
    · obtain ⟨j, hj, e⟩ : ∃ j < h, H % 2 ^ 16 = 2 * j := ⟨H % 2 ^ 16 / 2, by omega⟩
      rw [e]
      --> ⊢ Lin (fun X => X (a + (i + b) % 2 + 2 * j)) (a + (i + b) % 2) (fun j_1 => if 2 * j = 2 * j_1 then 2 ^ 32 else 0) (H / 2 ^ 16 % 2 ^ 16)
      exact ⟨fun X Y e => e j hj, by simp [hj]⟩
    --> h✝ : ¬H / 2 ^ 16 % 2 ^ 16 = 0
    --> ⊢ Lin (fun X => rest X (a + (i + b) % 2) (0 + H % 2 ^ 16) (H / 2 ^ 16 % 2 ^ 16)) (a + (i + b) % 2) (fun j => …) (H / 2 ^ 16 % 2 ^ 16)
    · rw [zero_add]
      --> ⊢ Lin (fun X => rest X (a + (i + b) % 2) (H % 2 ^ 16) (H / 2 ^ 16 % 2 ^ 16)) (a + (i + b) % 2) … (H / 2 ^ 16 % 2 ^ 16)
      exact lin_rest _ (by omega) (by omega)
  --> ⊢ Lin (fun X => row1 X (a + (i + b + 1) % 2) (H / 2 ^ 32 % 2 ^ 16) (H / 2 ^ 48)) (a + (i + b + 1) % 2) (fun j => if H / 2 ^ 32 % 2 ^ 16 < 5 then 0 else ∑ r ∈ range 2, coefAt (H / 2 ^ 32 % 2 ^ 16 - r) j + coefs (H / 2 ^ 32 % 2 ^ 16 + 4) (H / 2 ^ 48) j) (1 + H / 2 ^ 48)
  · have e (X a q m) : (if m = 0 then 0 else rest X a q m) = rest X a q m := by simp +contextual [rest]
    simp only [row1, e]
    --> ⊢ Lin (fun X => if H / 2 ^ 32 % 2 ^ 16 < 5 then 0 else two X (a + (i + b + 1) % 2) (H / 2 ^ 32 % 2 ^ 16) + rest X (a + (i + b + 1) % 2) (H / 2 ^ 32 % 2 ^ 16 + 4) (H / 2 ^ 48)) (a + (i + b + 1) % 2) … (1 + H / 2 ^ 48)
    split
    --> h✝ : H / 2 ^ 32 % 2 ^ 16 < 5  ⊢ Lin (fun X => 0) (a + (i + b + 1) % 2) (fun j => 0) (1 + H / 2 ^ 48)
    · exact .zero
    --> h✝ : ¬H / 2 ^ 32 % 2 ^ 16 < 5  ⊢ Lin (fun X => …) (a + (i + b + 1) % 2) (fun j => …) (1 + H / 2 ^ 48)
    refine .add ?_ (lin_rest _ (by omega) (by omega))
    --> ⊢ Lin (fun X => …) (a + (i + b + 1) % 2) (fun j => …) 1
    simpa only [two, sum_range_succ, sum_range_zero, zero_add] using
      lin_group (a := a + (i + b + 1) % 2) (q := H / 2 ^ 32 % 2 ^ 16) 2 (by omega) (by omega)

theorem tt_lt {r : ℕ} (hr : r < 3) : 0 < tt r ∧ tt r < 2 ^ 32 := by
  have ⟨_, _, _, _, _⟩ := fact% tt
  --> left✝³ : 0 < tt 2;  left✝² : tt 2 < t0;  left✝¹ : t0 < tt 1;  left✝ : tt 1 < 4294967296
  --> right✝ : ↑(tt 1) ≤ theta * ↑t0 ∧ ↑t0 ≤ theta * ↑(tt 2) ∧ theta ≤ 1.000004 ∧ drift K ≤ 1e-3
  unfold t0 at *
  --> left✝² : tt 2 < tt 0;  left✝¹ : tt 0 < tt 1
  --> right✝ : ↑(tt 1) ≤ theta * ↑(tt 0) ∧ ↑(tt 0) ≤ theta * ↑(tt 2) ∧ theta ≤ 1.000004 ∧ drift K ≤ 1e-3
  interval_cases r <;> omega

theorem step_congr {r b l i : ℕ} (hr : r < 3) (hb : b < 2) (hl : l < 4) (hi : i < n) (g : ℕ) {X Y : ℕ → ℕ}
    (e : ∀ j < n, X (l * n + j) = Y (l * n + j)) :
    step X (tt r) (b * (4 * n)) g (l * n + i) = step Y (tt r) (b * (4 * n)) g (l * n + i) := by
  obtain ⟨x, y, _, _, -, hx, hy, s⟩ := step_eq hb hl hi
  --> x y : (ℕ → ℕ) → ℕ;  hx : Lin x (l * n + (i + b) % 2) (entry 0 (i / 2)) w✝¹
  --> hy : Lin y (l * n + (i + b + 1) % 2) (entry 1 (i / 2)) w✝
  --> s : ∀ (X : ℕ → ℕ) (t g : ℕ), t < 2 ^ 32 → step X t (b * (4 * n)) g (l * n + i) = g * if i % 2 = 0 then x X + times t (y X) else times t (x X) + y X
  have this (k j) (hj : j < h) : X (l * n + k % 2 + 2 * j) = Y (l * n + k % 2 + 2 * j) := by
    rw [add_assoc, e _ (by have := n_eq; /-> this : n = 2 * h  ⊢ k % 2 + 2 * j < n -/ omega)]
  simp only [s _ _ _ (tt_lt hr).2, hx.1 X Y (this _), hy.1 X Y (this _)]

/-- `y` is `x`, multiplied by `g` and rounded down. -/
def Rounds (g : ℕ) (x y : Vec) : Prop := ∀ i, y i ≤ g * x i ∧ g * x i ≤ y i + g * errs i

theorem step_rounds {r b l : ℕ} (hr : r < 3) (hb : b < 2) (hl : l < 4) (g : ℕ) (X : ℕ → ℕ) :
    Rounds g (mat r b *ᵥ lane X (l * n)) fun i => step X (tt r) (b * (4 * n)) g (l * n + i) := by
  intro i
  --> i : Fin n
  --> ⊢ (fun i => …) i ≤ ↑g * (mat r b *ᵥ lane X (l * n)) i ∧ ↑g * (mat r b *ᵥ lane X (l * n)) i ≤ (fun i => ↑(step X (tt r) (b * (4 * n)) g (l * n + ↑i))) i + ↑g * errs i
  obtain ⟨x, y, e, f, he, hx, hy, s⟩ := step_eq hb hl i.2
  --> x y : (ℕ → ℕ) → ℕ;  e f : ℕ;  he : err ↑i = e + f + 1
  --> hx : Lin x (l * n + (↑i + b) % 2) (entry 0 (↑i / 2)) e
  --> hy : Lin y (l * n + (↑i + b + 1) % 2) (entry 1 (↑i / 2)) f
  --> s : ∀ (X : ℕ → ℕ) (t g : ℕ), t < 2 ^ 32 → step X t (b * (4 * n)) g (l * n + ↑i) = g * if ↑i % 2 = 0 then x X + times t (y X) else times t (x X) + y X
  simp only [s _ _ _ (tt_lt hr).2, errs, he, Nat.cast_mul, ← mul_add]
  --> ⊢ ↑g * ↑(if ↑i % 2 = 0 then x X + times (tt r) (y X) else times (tt r) (x X) + y X) ≤ ↑g * (mat r b *ᵥ lane X (l * n)) i ∧ ↑g * (mat r b *ᵥ lane X (l * n)) i ≤ ↑g * (↑(if ↑i % 2 = 0 then x X + times (tt r) (y X) else times (tt r) (x X) + y X) + ↑(e + f + 1))
  refine And.imp (mul_le_mul_of_nonneg_left · g.cast_nonneg) (mul_le_mul_of_nonneg_left · g.cast_nonneg) ?_
  --> ⊢ … ≤ (mat r b *ᵥ lane X (l * n)) i ∧ (mat r b *ᵥ lane X (l * n)) i ≤ … + ↑(e + f + 1)
  have m : (mat r b *ᵥ lane X (l * n)) i =
      (tr r ^ (i.1 % 2) * (∑ j ∈ range h, entry 0 (i / 2) j * X (l * n + (i + b) % 2 + 2 * j) : ℕ) +
      tr r ^ (1 - i.1 % 2) * (∑ j ∈ range h, entry 1 (i / 2) j * X (l * n + (i + b + 1) % 2 + 2 * j) : ℕ)) / 2 ^ 32 := by
    refine (sum_pairs fun j => entry ((i + j + b) % 2) (i / 2) (j / 2) / 2 ^ 32 * tr r ^ ((j + b) % 2) * X (l * n + j)).trans ?_
    --> ⊢ ∑ j ∈ range h, (↑(entry ((↑i + 2 * j + b) % 2) (↑i / 2) (2 * j / 2)) / 2 ^ 32 * tr r ^ ((2 * j + b) % 2) * ↑(X (l * n + 2 * j)) + ↑(entry ((↑i + (2 * j + 1) + b) % 2) (↑i / 2) ((2 * j + 1) / 2)) / 2 ^ 32 * tr r ^ ((2 * j + 1 + b) % 2) * ↑(X (l * n + (2 * j + 1)))) = …
    simp only [Nat.cast_sum, mul_sum, ← sum_add_distrib, sum_div]
    --> ⊢ … = ∑ i_1 ∈ range h, (tr r ^ (↑i % 2) * ↑(entry 0 (↑i / 2) i_1 * X (l * n + (↑i + b) % 2 + 2 * i_1)) + tr r ^ (1 - ↑i % 2) * ↑(entry 1 (↑i / 2) i_1 * X (l * n + (↑i + b + 1) % 2 + 2 * i_1))) / 2 ^ 32
    refine sum_congr rfl fun j _ => ?_
    --> j : ℕ;  x✝ : j ∈ range h
    --> ⊢ … + … = (tr r ^ (↑i % 2) * ↑(entry 0 (↑i / 2) j * X (l * n + (↑i + b) % 2 + 2 * j)) + tr r ^ (1 - ↑i % 2) * ↑(entry 1 (↑i / 2) j * X (l * n + (↑i + b + 1) % 2 + 2 * j))) / 2 ^ 32
    rcases Nat.mod_two_eq_zero_or_one i with e | e <;> interval_cases b <;> simp [Nat.add_mod, e, Nat.mul_add_div] <;> ring_nf
  rw [m]
  --> ⊢ … ≤ (tr r ^ (↑i % 2) * ↑(∑ j ∈ range h, entry 0 (↑i / 2) j * X (l * n + (↑i + b) % 2 + 2 * j)) + tr r ^ (1 - ↑i % 2) * ↑(∑ j ∈ range h, entry 1 (↑i / 2) j * X (l * n + (↑i + b + 1) % 2 + 2 * j))) / 2 ^ 32 ∧ (tr r ^ (↑i % 2) * ↑(∑ j ∈ range h, entry 0 (↑i / 2) j * X (l * n + (↑i + b) % 2 + 2 * j)) + tr r ^ (1 - ↑i % 2) * ↑(∑ j ∈ range h, entry 1 (↑i / 2) j * X (l * n + (↑i + b + 1) % 2 + 2 * j))) / 2 ^ 32 ≤ …
  have ⟨x1, x2⟩ := hx.2 X
  --> x1 : 2 ^ 32 * x X ≤ ∑ j ∈ range h, entry 0 (↑i / 2) j * X (l * n + (↑i + b) % 2 + 2 * j)
  --> x2 : ∑ j ∈ range h, entry 0 (↑i / 2) j * X (l * n + (↑i + b) % 2 + 2 * j) ≤ 2 ^ 32 * (x X + e)
  have ⟨y1, y2⟩ := hy.2 X
  --> y1 : 2 ^ 32 * y X ≤ ∑ j ∈ range h, entry 1 (↑i / 2) j * X (l * n + (↑i + b + 1) % 2 + 2 * j)
  --> y2 : ∑ j ∈ range h, entry 1 (↑i / 2) j * X (l * n + (↑i + b + 1) % 2 + 2 * j) ≤ 2 ^ 32 * (y X + f)
  clear m s
  generalize ∑ j ∈ range h, entry 0 _ _ * _ = p at *
  --> p : ℕ;  x1 : 2 ^ 32 * x X ≤ p;  x2 : p ≤ 2 ^ 32 * (x X + e)
  --> ⊢ … ≤ (tr r ^ (↑i % 2) * ↑p + …) / 2 ^ 32 ∧ (tr r ^ (↑i % 2) * ↑p + …) / 2 ^ 32 ≤ …
  generalize ∑ j ∈ range h, entry 1 _ _ * _ = q at *
  --> q : ℕ;  y1 : 2 ^ 32 * y X ≤ q;  y2 : q ≤ 2 ^ 32 * (y X + f)
  --> ⊢ … ≤ (tr r ^ (↑i % 2) * ↑p + tr r ^ (1 - ↑i % 2) * ↑q) / 2 ^ 32 ∧ (tr r ^ (↑i % 2) * ↑p + tr r ^ (1 - ↑i % 2) * ↑q) / 2 ^ 32 ≤ …
  have ⟨t0, t1⟩ := tt_lt hr
  --> t0 : 0 < tt r;  t1 : tt r < 2 ^ 32
  have := times_bounds (tt r) (x X)
  --> this : ↑(times (tt r) (x X)) ≤ ↑(tt r) * ↑(x X) / 2 ^ 32 ∧ ↑(tt r) * ↑(x X) / 2 ^ 32 < ↑(times (tt r) (x X)) + 1
  have := times_bounds (tt r) (y X)
  --> this : ↑(times (tt r) (y X)) ≤ ↑(tt r) * ↑(y X) / 2 ^ 32 ∧ ↑(tt r) * ↑(y X) / 2 ^ 32 < ↑(times (tt r) (y X)) + 1
  rify at x1 x2 y1 y2 t0 t1
  --> x1 : 2 ^ 32 * ↑(x X) ≤ ↑p;  x2 : ↑p ≤ 2 ^ 32 * (↑(x X) + ↑e);  y1 : 2 ^ 32 * ↑(y X) ≤ ↑q
  --> y2 : ↑q ≤ 2 ^ 32 * (↑(y X) + ↑f);  t0 : 0 < ↑(tt r);  t1 : ↑(tt r) < 2 ^ 32
  have m {a b} := mul_le_mul_of_nonneg_left (b := a) (c := b) (ha := t0.le)
  --> m : ∀ {a b : ℝ}, a ≤ b → ↑(tt r) * a ≤ ↑(tt r) * b
  have m' (e : ℕ) := mul_le_mul_of_nonneg_left t1.le e.cast_nonneg
  --> m' : ∀ (e : ℕ), ↑e * ↑(tt r) ≤ ↑e * 2 ^ 32
  rcases Nat.mod_two_eq_zero_or_one i with k | k <;> simp [k, tr] <;> constructor <;> linarith [m x1, m x2, m y1, m y2, m' e, m' f]

theorem move_rounds {r b : ℕ} (hr : r < 3) (hb : b < 2) (g a : ℕ) :
    Rounds g (mat r b *ᵥ lane pool a) fun i => move (tt r) a b g i := by
  have e (i) : move (tt r) a b g i = step (fun i => pool (a + i)) (tt r) (b * (4 * n)) g i := by kernel_rfl
  have := step_rounds hr hb four_pos g fun i => pool (a + i)
  --> this : Rounds g (mat r b *ᵥ lane (fun i => pool (a + i)) (0 * n)) fun i => ↑(step (fun i => pool (a + i)) (tt r) (b * (4 * n)) g (0 * n + ↑i))
  unfold lane at *
  --> this : Rounds g (mat r b *ᵥ fun i => ↑((fun i => pool (a + i)) (0 * n + ↑i))) …
  --> ⊢ Rounds g (mat r b *ᵥ fun i => ↑(pool (a + ↑i))) fun i => ↑(move (tt r) a b g ↑i)
  simpa only [e, zero_mul, zero_add] using this

theorem vecMul_col (x : ℕ → ℝ) (j : Fin n) : ((fun i : Fin n => x i) ᵥ* mat 0 0) j =
    tr 0 ^ (j.1 % 2) / 2 ^ 32 * ∑ q ∈ range (colat j / 2 ^ 32), (col j q / 2 ^ 16 : ℕ) * x (col j q % 2 ^ 16) := by
  have this (i : Fin n) : x i * mat 0 0 i j = tr 0 ^ (j.1 % 2) / 2 ^ 32 * (entry ((i + j) % 2) (i / 2) (j / 2) * x i) := by
    dsimp [mat]
    --> ⊢ x ↑i * (… / 2 ^ 32 * tr 0 ^ (↑j % 2)) = tr 0 ^ (↑j % 2) / 2 ^ 32 * (↑(entry ((↑i + ↑j) % 2) (↑i / 2) (↑j / 2)) * x ↑i)
    ring
  simp only [Matrix.vecMul, dotProduct, this, ← mul_sum, (fact% cols) _ (Fin.isLt _) j j.2, Nat.cast_sum, sum_mul]
  --> ⊢ tr 0 ^ (↑j % 2) / 2 ^ 32 * ∑ i, ∑ i_1 ∈ range (colat ↑j / 4294967296), ↑(if col (↑j) i_1 % 65536 = ↑i then col (↑j) i_1 / 65536 else 0) * x ↑i = …
  rw [sum_comm]
  --> ⊢ tr 0 ^ (↑j % 2) / 2 ^ 32 * ∑ y ∈ range (colat ↑j / 4294967296), ∑ x_1, ↑(if col (↑j) y % 65536 = ↑x_1 then col (↑j) y / 65536 else 0) * x ↑x_1 = …
  refine congr(_ * $(sum_congr rfl fun q hq => ?_))
  --> q : ℕ;  hq : q ∈ range (colat ↑j / 4294967296)
  --> ⊢ ∑ x_1, ↑(if col (↑j) q % 65536 = ↑x_1 then col (↑j) q / 65536 else 0) * x ↑x_1 = …
  rw [Fintype.sum_eq_single (⟨_, (fact% col) j j.2 q (mem_range.1 hq)⟩ : Fin n)] <;> simp +contextual [Fin.ext_iff, eq_comm]

end RD

end
end

section -- Up.Chain


/-! The vectors `R r k w` of the future, and how much they depend on `k`. -/
noncomputable section
namespace RD
open Finset Numerics
open scoped Matrix

/-- The first `k` sites have the weight of run 0, and the others that of run `r`. -/
def R (r : ℕ) : ℕ → W → Vec
  | _, [] => 1
  | k, b :: w => R r (k - 1) w ᵥ* mat (if k = 0 then r else 0) b.toNat

theorem R_zero (k : ℕ) (w : W) : R 0 k w = R 0 0 w := by
  induction w generalizing k with
  --> ⊢ R 0 k [] = R 0 0 []
  | nil => rfl
  --> b : Bool;  w : List Bool;  ih : ∀ (k : ℕ), R 0 k w = R 0 0 w  ⊢ R 0 k (b :: w) = R 0 0 (b :: w)
  | cons b w ih => simp [R, ih (k - 1)]

def Cone (x : Vec) : Prop := ∀ j : Fin n, shape j * x 0 < x j ∧ x j < 1.15 * shape j * x 0

theorem Cone.vecMul {x : Vec} {P : Matrix (Fin n) (Fin n) ℝ} (h0 : ∀ i, 0 ≤ x i) (h1 : x ≠ 0)
    (h : ∀ i, x i ≠ 0 → Cone (P i)) : Cone (x ᵥ* P) := by
  obtain ⟨i, hi⟩ := Function.ne_iff.1 h1
  --> i : Fin n;  hi : x i ≠ 0 i
  have this {a b : Vec} (h : ∀ i, x i ≠ 0 → a i < b i) : ∑ i, x i * a i < ∑ i, x i * b i :=
    have k (i) (hi : x i ≠ 0) := mul_lt_mul_of_pos_left (h i hi) ((h0 i).lt_of_ne' hi)
    sum_lt_sum (fun i _ => (eq_or_ne (x i) 0).elim (by simp [·]) fun hi => (k i hi).le) ⟨i, mem_univ _, k i hi⟩
  intro j
  --> j : Fin n  ⊢ shape ↑j * (x ᵥ* P) 0 < (x ᵥ* P) j ∧ (x ᵥ* P) j < 1.15 * shape ↑j * (x ᵥ* P) 0
  simp only [Matrix.vecMul, dotProduct, mul_sum, mul_left_comm _ (x _)]
  --> ⊢ ∑ x_1, x x_1 * (shape ↑j * P x_1 0) < ∑ x_1, x x_1 * P x_1 j ∧ ∑ x_1, x x_1 * P x_1 j < ∑ x_1, x x_1 * (1.15 * shape ↑j * P x_1 0)
  exact ⟨this fun i hi => (h i hi j).1, this fun i hi => (h i hi j).2⟩

theorem Cone.pos {x : Vec} (h : Cone x) : Pos x := fun j => by linarith [h j]

theorem Cone.cross {x y : Vec} (h : Cone x) (g : Cone y) (i j : Fin n) : y i * x j ≤ 1.3225 * (x i * y j) := by
  have a := mul_le_mul (g i).2.le (h j).2.le (h.pos j).le (by linarith [g i])
  --> a : y i * x j ≤ 1.15 * shape ↑i * y 0 * (1.15 * shape ↑j * x 0)
  have b := mul_le_mul (h i).1.le (g j).1.le (by linarith [g j]) (h.pos i).le
  --> b : shape ↑i * x 0 * (shape ↑j * y 0) ≤ x i * y j
  linarith

theorem Close.of_cross {x y : Vec} {κ : ℝ} (hx : Pos x) (hy : Pos y) (h : ∀ i j, y i * x j ≤ κ * (x i * y j)) : Close κ x y := by
  obtain ⟨j, hj⟩ := Finite.exists_max fun i => x i / y i
  --> j : Fin n;  hj : ∀ (x_1 : Fin n), x x_1 / y x_1 ≤ x j / y j
  refine ⟨hx, _, div_pos (hx j) (hy j), fun i => ⟨(div_le_iff₀ (hy i)).1 (hj i), ?_⟩⟩
  --> i : Fin n  ⊢ x j / y j * y i ≤ κ * x i
  have := hy j
  --> this : 0 < y j
  field_simp
  --> ⊢ x j * y i ≤ y j * κ * x i
  linarith [h i j]

theorem vecMul_le {x y : Vec} {P : Matrix (Fin n) (Fin n) ℝ} (hP : ∀ i j, 0 ≤ P i j) (h : ∀ i, x i ≤ y i) (j : Fin n) :
    (x ᵥ* P) j ≤ (y ᵥ* P) j := dotProduct_le_dotProduct_of_nonneg_right h (hP · j)

variable [Fact Facts] {r : ℕ} {x y : Vec} {κ z : ℝ}

theorem tr_pos (hr : r < 3) : 0 < tr r := by have := (tt_lt hr).1; unfold tr; /-> this : 0 < tt r  ⊢ 0 < ↑(tt r) / 2 ^ 32 -/ positivity

theorem tr_order : tr 2 < tr 0 ∧ tr 0 < tr 1 ∧ tr 1 ≤ theta * tr 0 ∧ tr 0 ≤ theta * tr 2 := by
  have ⟨_, a, b, _, _, _⟩ := fact% tt
  --> left✝² : 0 < tt 2;  a : tt 2 < t0;  b : t0 < tt 1;  left✝¹ : tt 1 < 4294967296
  --> left✝ : ↑(tt 1) ≤ theta * ↑t0;  right✝ : ↑t0 ≤ theta * ↑(tt 2) ∧ theta ≤ 1.000004 ∧ drift K ≤ 1e-3
  rify at a b
  --> a : ↑(tt 2) < ↑t0;  b : ↑t0 < ↑(tt 1)
  unfold tr t0 at *
  --> left✝ : ↑(tt 1) ≤ theta * ↑(tt 0)
  --> right✝ : ↑(tt 0) ≤ theta * ↑(tt 2) ∧ theta ≤ 1.000004 ∧ drift K ≤ 1e-3;  a : ↑(tt 2) < ↑(tt 0)
  --> b : ↑(tt 0) < ↑(tt 1)
  --> ⊢ ↑(tt 2) / 2 ^ 32 < ↑(tt 0) / 2 ^ 32 ∧ ↑(tt 0) / 2 ^ 32 < ↑(tt 1) / 2 ^ 32 ∧ ↑(tt 1) / 2 ^ 32 ≤ theta * (↑(tt 0) / 2 ^ 32) ∧ ↑(tt 0) / 2 ^ 32 ≤ theta * (↑(tt 2) / 2 ^ 32)
  and_intros <;> linarith

theorem theta_gt : 1 < theta := by nlinarith [tr_order, tr_pos three_pos]
theorem theta_le : theta ≤ 1.000004 := (fact% tt).2.2.2.2.2.2.1

theorem mixes_eq (i : Fin n) (k : ℕ) : (mat 0 0 ^ k) i = fun j : Fin n => mixes.Y i k j := by
  induction k with
  --> ⊢ (mat 0 0 ^ 0) i = fun j => mixes.Y (↑i) 0 ↑j
  | zero => ext j; rw [mixes.Y]; /-> j : Fin n  ⊢ (mat 0 0 ^ 0) i j = if 0 = 0 then ↑(if ↑j = ↑i then 1 else 0) else diagonal (↑j % 2) * ∑ q ∈ range (colat ↑j / 4294967296), ↑(col (↑j) q / 65536) * mixes.Y (↑i) (0 - 1) (col (↑j) q % 65536) -/ simp [Matrix.one_apply, Fin.ext_iff, eq_comm]
  | succ k ih =>
    --> ih : (mat 0 0 ^ k) i = fun j => mixes.Y (↑i) k ↑j
    --> ⊢ (mat 0 0 ^ (k + 1)) i = fun j => mixes.Y (↑i) (k + 1) ↑j
    ext j
    --> j : Fin n  ⊢ (mat 0 0 ^ (k + 1)) i j = mixes.Y (↑i) (k + 1) ↑j
    rw [pow_succ, Matrix.mul_apply_eq_vecMul, ih, vecMul_col, mixes.Y]
    --> ⊢ tr 0 ^ (↑j % 2) / 2 ^ 32 * ∑ q ∈ range (colat ↑j / 2 ^ 32), ↑(col (↑j) q / 2 ^ 16) * mixes.Y (↑i) k (col (↑j) q % 2 ^ 16) = if k + 1 = 0 then ↑(if ↑j = ↑i then 1 else 0) else diagonal (↑j % 2) * ∑ q ∈ range (colat ↑j / 4294967296), ↑(col (↑j) q / 65536) * mixes.Y (↑i) (k + 1 - 1) (col (↑j) q % 65536)
    norm_num [diagonal, tr, t0]

theorem cone_pow {k : ℕ} (hk : k ≤ J) (i : Fin n) (hi : when i ≤ k) : Cone ((mat 0 0 ^ k) i) := by
  induction k using Nat.strong_induction_on generalizing i with | _ k ih => ?_
  --> ih : ∀ m < k, m ≤ J → ∀ (i : Fin n), when ↑i ≤ m → Cone ((mat 0 0 ^ m) i)
  have f := ((fact% mixes) i i.2).2
  --> f : if direct ↑i = 1 then mixes ↑i = 1 else 0 < ∑ j ∈ range n, entry ((↑i + j) % 2) (↑i / 2) (j / 2) ∧ ∀ j < n, when j < when ↑i ∨ entry ((↑i + j) % 2) (↑i / 2) (j / 2) = 0
  split at f
  --> h✝ : direct ↑i = 1;  f : mixes ↑i = 1
  · rw [mixes_eq]
    --> ⊢ Cone fun j => mixes.Y (↑i) k ↑j
    exact fun j => (one_ne_zero.ite_eq_left_iff.1 f k (by omega)).resolve_left (by omega) j j.2
  --> h✝ : ¬direct ↑i = 1
  --> f : 0 < ∑ j ∈ range n, entry ((↑i + j) % 2) (↑i / 2) (j / 2) ∧ ∀ j < n, when j < when ↑i ∨ entry ((↑i + j) % 2) (↑i / 2) (j / 2) = 0
  have e (j) : mat 0 0 i j ≠ 0 ↔ entry ((i + j) % 2) (i / 2) (j / 2) ≠ 0 := by simp [mat, (tr_pos three_pos).ne']
  obtain ⟨j, hj, g⟩ := exists_ne_zero_of_sum_ne_zero f.1.ne'
  --> j : ℕ;  hj : j ∈ range n;  g : entry ((↑i + j) % 2) (↑i / 2) (j / 2) ≠ 0
  rw [mem_range] at hj
  --> hj : j < n
  obtain ⟨k, rfl⟩ : ∃ m, k = m + 1 := ⟨k - 1, by have := f.2 j hj; /-> this : when j < when ↑i ∨ entry ((↑i + j) % 2) (↑i / 2) (j / 2) = 0  ⊢ k = k - 1 + 1 -/ omega⟩
  --> ⊢ Cone ((mat 0 0 ^ (k + 1)) i)
  rw [pow_succ', Matrix.mul_apply_eq_vecMul]
  --> ⊢ Cone (mat 0 0 i ᵥ* mat 0 0 ^ k)
  refine .vecMul (mat_nonneg _ _ _) (Function.ne_iff.2 ⟨⟨j, hj⟩, (e _).2 g⟩) fun j hj => ?_
  --> hj✝ : j✝ < n;  g : entry ((↑i + j✝) % 2) (↑i / 2) (j✝ / 2) ≠ 0;  j : Fin n;  hj : mat 0 0 i j ≠ 0
  --> ⊢ Cone ((mat 0 0 ^ k) j)
  have := (f.2 j j.2).resolve_right ((e j).1 hj)
  --> this : when ↑j < when ↑i
  apply ih <;> omega

theorem cone_mix (h0 : ∀ i, 0 ≤ x i) (h1 : x ≠ 0) : Cone (x ᵥ* mat 0 0 ^ J) :=
  .vecMul h0 h1 fun i _ => cone_pow le_rfl i ((fact% mixes) i i.2).1

theorem Pos.mix (h : Pos x) : Cone (x ᵥ* mat 0 0 ^ J) := cone_mix (fun i => (h i).le) (Function.ne_iff.2 ⟨0, (h 0).ne'⟩)

theorem mat_support (i : Fin n) : (∃ j, mat 0 0 i j ≠ 0) ∧ ∃ j, mat 0 0 j i ≠ 0 := by
  have h (i j) := ((cone_pow le_rfl i ((fact% mixes) i i.2).1).pos j).ne'
  --> h : ∀ (i j : Fin n), (mat 0 0 ^ J) i j ≠ 0
  generalize J = k at h
  --> k : ℕ;  h : ∀ (i j : Fin n), (mat 0 0 ^ k) i j ≠ 0
  rcases k with _ | k
  --> h : ∀ (i j : Fin n), (mat 0 0 ^ 0) i j ≠ 0
  · have := Fin.nontrivial_iff_two_le.2 n_le.1
    --> this : Nontrivial (Fin n)
    obtain ⟨j, hj⟩ := exists_ne i
    --> j : Fin n;  hj : j ≠ i
    simpa [hj] using h j i
  --> h : ∀ (i j : Fin n), (mat 0 0 ^ (k + 1)) i j ≠ 0
  constructor <;> by_contra! e
  --> e : ∀ (j : Fin n), mat 0 0 i j = 0  ⊢ False
  · simpa [pow_succ', Matrix.mul_apply, e] using h i i
  --> e : ∀ (j : Fin n), mat 0 0 j i = 0  ⊢ False
  · simpa [pow_succ, Matrix.mul_apply, e] using h i i

theorem Pos.vecMul (h : Pos x) (b : ℕ) : Pos (x ᵥ* mat 0 b) := fun j =>
  have ⟨i, hi⟩ := (mat_support (swap b j)).2
  sum_pos' (fun i _ => mul_nonneg (h i).le (mat_nonneg 0 b i j))
    ⟨i, mem_univ _, mul_pos (h i) ((mat_nonneg ..).lt_of_ne' (by rwa [mat_swap]))⟩

theorem Pos.mulVec (h : Pos x) (hr : r < 3) (b : ℕ) : Pos (mat r b *ᵥ x) := fun i =>
  have ⟨j, hj⟩ := (mat_support i).1
  sum_pos' (fun j _ => mul_nonneg (mat_nonneg r b i j) (h j).le) ⟨swap b j, mem_univ _,
    mul_pos ((mat_nonneg ..).lt_of_ne' (by rw [mat_swap, swap_swap]; simp_all [mat, (tr_pos hr).ne'])) (h _)⟩

theorem Close.vecMul (b : ℕ) : Close κ x y → Close κ (x ᵥ* mat 0 b) (y ᵥ* mat 0 b)
  | ⟨p, s, hs, h⟩ => ⟨p.vecMul b, s, hs, fun j => by
    --> ⊢ (x ᵥ* mat 0 b) j ≤ s * (y ᵥ* mat 0 b) j ∧ s * (y ᵥ* mat 0 b) j ≤ κ * (x ᵥ* mat 0 b) j
    simpa [Matrix.smul_vecMul] using And.intro (vecMul_le (y := s • y) (mat_nonneg 0 b) (h · |>.1) j)
      (vecMul_le (x := s • y) (y := κ • x) (mat_nonneg 0 b) (h · |>.2) j)⟩

theorem Pos.close (h : Pos x) (hr : r < 3) (b : ℕ) : Close theta (x ᵥ* mat 0 b) (x ᵥ* mat r b) := by
  have g := theta_gt.le
  --> g : 1 ≤ theta
  have ⟨a, a', c, c'⟩ := tr_order
  --> a : tr 2 < tr 0;  a' : tr 0 < tr 1;  c : tr 1 ≤ theta * tr 0;  c' : tr 0 ≤ theta * tr 2
  have p := tr_pos three_pos
  --> p : 0 < tr 0
  obtain ⟨s, hs⟩ : ∃ s, ∀ e < 2, tr 0 ^ e ≤ s * tr r ^ e ∧ s * tr r ^ e ≤ theta * tr 0 ^ e :=
    ⟨if r = 2 then theta else 1, fun e he => by
      --> e : ℕ;  he : e < 2
      --> ⊢ tr 0 ^ e ≤ (if r = 2 then theta else 1) * tr r ^ e ∧ (if r = 2 then theta else 1) * tr r ^ e ≤ theta * tr 0 ^ e
      interval_cases r <;> interval_cases e <;> constructor <;> simp <;> nlinarith⟩
  refine ⟨h.vecMul b, s, by linarith [hs 0 two_pos], fun j => ?_⟩
  --> j : Fin n
  --> ⊢ (x ᵥ* mat 0 b) j ≤ s * (x ᵥ* mat r b) j ∧ s * (x ᵥ* mat r b) j ≤ theta * (x ᵥ* mat 0 b) j
  simp only [Matrix.vecMul, dotProduct, mul_sum, mat, Matrix.of_apply, mul_left_comm s, mul_left_comm theta]
  have ⟨_, _⟩ := hs _ (Nat.mod_lt (j + b) two_pos)
  --> left✝ : tr 0 ^ ((↑j + b) % 2) ≤ s * tr r ^ ((↑j + b) % 2)
  --> right✝ : s * tr r ^ ((↑j + b) % 2) ≤ theta * tr 0 ^ ((↑j + b) % 2)  ⊢ (long)
  constructor <;> gcongr ∑ i, _ * (_ * ?_) <;> exact (h _).le

theorem R_pos (hr : r < 3) (k : ℕ) (w : W) : Pos (R r k w) := by
  induction w generalizing k with
  --> ⊢ Pos (R r k [])
  | nil => exact fun _ => one_pos
  --> b : Bool;  w : List Bool;  ih : ∀ (k : ℕ), Pos (R r k w)  ⊢ Pos (R r k (b :: w))
  | cons b w ih => exact ((ih _).close (by split <;> omega) _).symm.1

theorem R_close (hr : r < 3) (k : ℕ) (b : Bool) (w : W) : Close theta (R r (k - 1) w ᵥ* mat 0 b.toNat) (R r k (b :: w)) :=
  (R_pos hr _ _).close (by split <;> omega) _

theorem R_drift (hr : r < 3) (k : ℕ) (w : W) : Close (theta ^ k) (R r k w) (R r 0 w) := by
  induction k generalizing w with
  --> ⊢ Close (theta ^ 0) (R r 0 w) (R r 0 w)
  | zero => exact .refl (R_pos hr _ _)
  | succ k ih =>
    --> ih : ∀ (w : W), Close (theta ^ k) (R r k w) (R r 0 w)
    --> ⊢ Close (theta ^ (k + 1)) (R r (k + 1) w) (R r 0 w)
    rcases w with _ | ⟨b, w⟩
    --> ⊢ Close (theta ^ (k + 1)) (R r (k + 1) []) (R r 0 [])
    · exact (Close.refl (R_pos hr 0 [])).mono (one_le_pow₀ theta_gt.le)
    --> b : Bool;  w : List Bool  ⊢ Close (theta ^ (k + 1)) (R r (k + 1) (b :: w)) (R r 0 (b :: w))
    · exact ((ih w).vecMul _).trans (R_close hr 0 b w)

theorem doeblin (hx : Pos x) (hy : Pos y) (h : 2 ≤ z ∨ Close (1 + z) x y) :
    Close (1 + 0.17 * z) (x ᵥ* mat 0 0 ^ J) (y ᵥ* mat 0 0 ^ J) := by
  rcases h with h | h
  --> h : 2 ≤ z
  · exact (Close.of_cross hx.mix.pos hy.mix.pos (hx.mix.cross hy.mix)).mono (by linarith)
  --> h : Close (1 + z) x y
  have z0 : 0 ≤ z := by linarith [h.one_le]
  obtain ⟨-, s, hs, h⟩ := h
  --> s : ℝ;  hs : s > 0;  h : ∀ (i : Fin n), x i ≤ s * y i ∧ s * y i ≤ (1 + z) * x i
  refine .of_cross hx.mix.pos hy.mix.pos fun i j => ?_
  --> i j : Fin n
  --> ⊢ (y ᵥ* mat 0 0 ^ J) i * (x ᵥ* mat 0 0 ^ J) j ≤ (1 + 0.17 * z) * ((x ᵥ* mat 0 0 ^ J) i * (y ᵥ* mat 0 0 ^ J) j)
  have cone {x : Vec} (h : ∀ i, 0 ≤ x i) : x ᵥ* mat 0 0 ^ J = 0 ∨ Cone (x ᵥ* mat 0 0 ^ J) :=
    (eq_or_ne x 0).imp (by simp [·]) (cone_mix h)
  have pos {x} (h : x = 0 ∨ Cone x) (i) : 0 ≤ x i := h.elim (by simp [·]) fun h => (h.pos i).le
  have cross {x y} (h : x = 0 ∨ Cone x) (g : y = 0 ∨ Cone y) : y i * x j ≤ 1.3225 * (x i * y j) :=
    h.elim (by simp [·]) fun h => g.elim (by simp [·]) (h.cross · i j)
  have a := cone (x := s • y - x) fun i => sub_nonneg.2 (h i).1
  --> a : (s • y - x) ᵥ* mat 0 0 ^ J = 0 ∨ Cone ((s • y - x) ᵥ* mat 0 0 ^ J)
  have b := cone (x := (1 + z) • x - s • y) fun i => sub_nonneg.2 (h i).2
  --> b : ((1 + z) • x - s • y) ᵥ* mat 0 0 ^ J = 0 ∨ Cone (((1 + z) • x - s • y) ᵥ* mat 0 0 ^ J)
  have p := hx.mix.pos
  --> p : Pos (x ᵥ* mat 0 0 ^ J)
  simp only [Matrix.sub_vecMul, Matrix.smul_vecMul] at a b
  --> a : s • y ᵥ* mat 0 0 ^ J - x ᵥ* mat 0 0 ^ J = 0 ∨ Cone (s • y ᵥ* mat 0 0 ^ J - x ᵥ* mat 0 0 ^ J)
  --> b : (1 + z) • x ᵥ* mat 0 0 ^ J - s • y ᵥ* mat 0 0 ^ J = 0 ∨ Cone ((1 + z) • x ᵥ* mat 0 0 ^ J - s • y ᵥ* mat 0 0 ^ J)
  generalize x ᵥ* mat 0 0 ^ J = X at *
  --> X : Fin n → ℝ;  p : Pos X;  a : s • y ᵥ* mat 0 0 ^ J - X = 0 ∨ Cone (s • y ᵥ* mat 0 0 ^ J - X)
  --> b : (1 + z) • X - s • y ᵥ* mat 0 0 ^ J = 0 ∨ Cone ((1 + z) • X - s • y ᵥ* mat 0 0 ^ J)
  --> ⊢ (y ᵥ* mat 0 0 ^ J) i * X j ≤ (1 + 0.17 * z) * (X i * (y ᵥ* mat 0 0 ^ J) j)
  generalize y ᵥ* mat 0 0 ^ J = Y at *
  --> Y : Fin n → ℝ;  a : s • Y - X = 0 ∨ Cone (s • Y - X)
  --> b : (1 + z) • X - s • Y = 0 ∨ Cone ((1 + z) • X - s • Y)  ⊢ Y i * X j ≤ (1 + 0.17 * z) * (X i * Y j)
  have c := cross b a
  --> c : (s • Y - X) i * ((1 + z) • X - s • Y) j ≤ 1.3225 * (((1 + z) • X - s • Y) i * (s • Y - X) j)
  replace a := pos a
  --> a : ∀ (i : Fin n), 0 ≤ (s • Y - X) i
  replace b := pos b
  --> b : ∀ (i : Fin n), 0 ≤ ((1 + z) • X - s • Y) i
  dsimp at a b c
  --> c : (s * Y i - X i) * ((1 + z) * X j - s * Y j) ≤ 1.3225 * (((1 + z) * X i - s * Y i) * (s * Y j - X j))
  --> a : ∀ (i : Fin n), 0 ≤ s * Y i - X i;  b : ∀ (i : Fin n), 0 ≤ (1 + z) * X i - s * Y i
  refine le_of_mul_le_mul_left ?_ hs
  --> ⊢ s * (Y i * X j) ≤ s * ((1 + 0.17 * z) * (X i * Y j))
  rcases z0.eq_or_lt with rfl | z0
  --> z0 : 0 ≤ 0;  h : ∀ (i : Fin n), x i ≤ s * y i ∧ s * y i ≤ (1 + 0) * x i
  --> c : (s * Y i - X i) * ((1 + 0) * X j - s * Y j) ≤ 1.3225 * (((1 + 0) * X i - s * Y i) * (s * Y j - X j))
  --> b : ∀ (i : Fin n), 0 ≤ (1 + 0) * X i - s * Y i
  --> ⊢ s * (Y i * X j) ≤ s * ((1 + 0.17 * 0) * (X i * Y j))
  · linarith [mul_nonneg (b i) (p j).le, mul_nonneg (a j) (p i).le]
  --> z0 : 0 < z
  refine le_of_mul_le_mul_left ?_ z0
  --> ⊢ z * (s * (Y i * X j)) ≤ z * (s * ((1 + 0.17 * z) * (X i * Y j)))
  linarith [mul_nonneg (a i) (a j), mul_nonneg (b i) (b j), mul_nonneg (b i) (a j),
    mul_nonneg (sq_nonneg z) (mul_nonneg (p i).le (a j))]

def Far (r : ℕ) (w : W) : Set ℝ := {z | 2 ≤ z ∨ ∀ k, Close (1 + z) (R 0 0 w) (R r k w)}
def zeta (r : ℕ) (w : W) : ℝ := sInf (Far r w)

theorem Far.nonneg {w : W} (z) (h : z ∈ Far r w) : 0 ≤ z := h.elim (by linarith [·]) fun h => by linarith [(h 0).one_le]
theorem zeta_le {w : W} (h : z ∈ Far r w) : zeta r w ≤ z := csInf_le ⟨0, Far.nonneg⟩ h

theorem le_zeta {w : W} (f : ℝ → ℝ) (h : ∀ z ∈ Far r w, κ ≤ f z) (hf : Continuous f := by fun_prop) : κ ≤ f (zeta r w) :=
  le_on_closure h continuousOn_const hf.continuousOn (csInf_mem_closure ⟨2, .inl le_rfl⟩ ⟨0, Far.nonneg⟩)

theorem zeta_nonneg (w : W) : 0 ≤ zeta r w := le_zeta id Far.nonneg

theorem zeta_cons (hr : r < 3) (b : Bool) (w : W) : zeta r (b :: w) ≤ (1 + zeta r w) * theta - 1 :=
  le_zeta (fun z => (1 + z) * theta - 1) fun z h => zeta_le <| h.imp (by nlinarith [theta_gt, ·]) fun h k =>
    (((h _).vecMul _).trans (R_close hr k b w)).mono (by linarith)

theorem R_zeros (hr : r < 3) (j k : ℕ) (w : W) : R 0 0 (.replicate j false ++ w) = R 0 0 w ᵥ* mat 0 0 ^ j ∧
    Close (theta ^ j) (R r (k - j) w ᵥ* mat 0 0 ^ j) (R r k (.replicate j false ++ w)) := by
  induction j generalizing k with
  --> ⊢ R 0 0 (List.replicate 0 false ++ w) = R 0 0 w ᵥ* mat 0 0 ^ 0 ∧ Close (theta ^ 0) (R r (k - 0) w ᵥ* mat 0 0 ^ 0) (R r k (List.replicate 0 false ++ w))
  | zero => simpa using Close.refl (R_pos hr k w)
  | succ j ih =>
    --> ih : ∀ (k : ℕ), R 0 0 (List.replicate j false ++ w) = R 0 0 w ᵥ* mat 0 0 ^ j ∧ Close (theta ^ j) (R r (k - j) w ᵥ* mat 0 0 ^ j) (R r k (List.replicate j false ++ w))
    --> ⊢ R 0 0 (List.replicate (j + 1) false ++ w) = R 0 0 w ᵥ* mat 0 0 ^ (j + 1) ∧ Close (theta ^ (j + 1)) (R r (k - (j + 1)) w ᵥ* mat 0 0 ^ (j + 1)) (R r k (List.replicate (j + 1) false ++ w))
    simp only [pow_succ, ← Matrix.vecMul_vecMul, ← (ih 0).1, show k - (j + 1) = k - 1 - j by omega]
    --> ⊢ … = R 0 0 (List.replicate j false ++ w) ᵥ* mat 0 0 ∧ Close (theta ^ j * theta) (R r (k - 1 - j) w ᵥ* mat 0 0 ^ j ᵥ* mat 0 0) …
    exact ⟨rfl, ((ih _).2.vecMul 0).trans (R_close hr k false _)⟩

theorem zeta_zeros (hr : r < 3) (w : W) : zeta r (.replicate J false ++ w) ≤ (1 + 0.17 * zeta r w) * theta ^ J - 1 :=
  le_zeta (fun z => (1 + 0.17 * z) * theta ^ J - 1) fun z h => zeta_le <| .inr fun k => by
    --> ⊢ Close (1 + ((1 + 0.17 * z) * theta ^ J - 1)) (R 0 0 (List.replicate J false ++ w)) (R r k (List.replicate J false ++ w))
    have ⟨e, c⟩ := R_zeros hr J k w
    --> e : R 0 0 (List.replicate J false ++ w) = R 0 0 w ᵥ* mat 0 0 ^ J
    --> c : Close (theta ^ J) (R r (k - J) w ᵥ* mat 0 0 ^ J) (R r k (List.replicate J false ++ w))
    rw [e, add_sub_cancel]
    --> ⊢ Close ((1 + 0.17 * z) * theta ^ J) (R 0 0 w ᵥ* mat 0 0 ^ J) (R r k (List.replicate J false ++ w))
    exact (doeblin (R_pos three_pos _ _) (R_pos hr _ _) (h.imp_right (· _))).trans c

theorem zeta_under (hr : r < 3) : Under (zeta r) (num 3) := by
  have b := Bdd.of_le (f := zeta r) zeta_nonneg fun _ => zeta_le (.inl le_rfl)
  --> b : Bdd (zeta r)
  have u := b.under
  --> u : Under (zeta r) (E (zeta r))
  set a := E (zeta r)
  have grow (j w) : zeta r (.replicate j false ++ true :: w) ≤ (1 + zeta r w) * theta ^ (j + 1) - 1 := by
    induction j with
    --> ⊢ zeta r (List.replicate 0 false ++ true :: w) ≤ (1 + zeta r w) * theta ^ (0 + 1) - 1
    | zero => simpa using zeta_cons hr true w
    | succ j ih => 
      --> ih : zeta r (List.replicate j false ++ true :: w) ≤ (1 + zeta r w) * theta ^ (j + 1) - 1
      --> ⊢ zeta r (List.replicate (j + 1) false ++ true :: w) ≤ (1 + zeta r w) * theta ^ (j + 1 + 1) - 1
      grw [List.replicate_succ, List.cons_append, zeta_cons hr, pow_succ]
      --> ⊢ (1 + zeta r (List.replicate j false ++ true :: w)) * theta - 1 ≤ (1 + zeta r w) * (theta ^ (j + 1) * theta) - 1
      nlinarith [theta_gt]
  have up (s j) (hs : 0 ≤ s) := (((Under.const 1).add (u.mul hs)).mul (pow_nonneg (one_pos.trans theta_gt).le j)).add (.const (-1))
  --> up : ∀ (s : ℝ) (j : ℕ), 0 ≤ s → Under (fun w => theta ^ j * (1 + s * zeta r w) + -1) (theta ^ j * (1 + s * a) + -1)
  have key (j c) (h : Under (fun w => zeta r (.replicate j false ++ w)) c) :
      Under (zeta r) ((∑ i ∈ range j, 0.04 * 0.96 ^ i * theta ^ (i + 1)) * (1 + a) + 0.96 ^ j * (1 + c) - 1) := by
    induction j generalizing c with
    --> h : Under (fun w => zeta r (List.replicate 0 false ++ w)) c
    --> ⊢ Under (zeta r) ((∑ i ∈ range 0, 4e-2 * 0.96 ^ i * theta ^ (i + 1)) * (1 + a) + 0.96 ^ 0 * (1 + c) - 1)
    | zero => simpa using h
    | succ j ih =>
      --> ih : ∀ (c : ℝ), Under (fun w => zeta r (List.replicate j false ++ w)) c → Under (zeta r) ((∑ i ∈ range j, 4e-2 * 0.96 ^ i * theta ^ (i + 1)) * (1 + a) + 0.96 ^ j * (1 + c) - 1)
      --> h : Under (fun w => zeta r (List.replicate (j + 1) false ++ w)) c
      --> ⊢ Under (zeta r) ((∑ i ∈ range (j + 1), 4e-2 * 0.96 ^ i * theta ^ (i + 1)) * (1 + a) + 0.96 ^ (j + 1) * (1 + c) - 1)
      refine (ih _ (.step (c := (bif · then theta ^ (j + 1) * (1 + 1 * a) + -1 else c)) (Bool.rec ?_ ?_))).mono
        (fun _ => le_rfl) (le_of_eq ?_)
      --> ⊢ (∑ i ∈ range j, 4e-2 * 0.96 ^ i * theta ^ (i + 1)) * (1 + a) + 0.96 ^ j * (1 + ∑ b, pb b * bif b then theta ^ (j + 1) * (1 + 1 * a) + -1 else c) - 1 = … - 1
      · simp [sum_range_succ]
        --> ⊢ … + 0.96 ^ j * (1 + (25⁻¹ * (theta ^ (j + 1) * (1 + a) + -1) + 24 / 25 * c)) = (∑ i ∈ range j, 4e-2 * 0.96 ^ i * theta ^ (i + 1) + 4e-2 * 0.96 ^ j * theta ^ (j + 1)) * (1 + a) + 0.96 ^ (j + 1) * (1 + c)
        ring
      --> ⊢ Under (fun w => zeta r (List.replicate j false ++ false :: w)) (bif false then theta ^ (j + 1) * (1 + 1 * a) + -1 else c)
      · simpa [List.replicate_succ'] using h
      --> ⊢ Under (fun w => zeta r (List.replicate j false ++ true :: w)) (bif true then theta ^ (j + 1) * (1 + 1 * a) + -1 else c)
      · exact (up 1 (j + 1) zero_le_one).mono (fun w => by linarith [grow j w]) le_rfl
  have e : a ≤ stay * _ + _ - 1 := (key J _ ((up 0.17 J (by norm_num)).mono (fun w => by linarith [zeta_zeros hr w]) le_rfl)).le b
  --> e : a ≤ stay * (1 + a) + 0.96 ^ J * (1 + (theta ^ J * (1 + 0.17 * a) + -1)) - 1
  have ⟨f, g, _⟩ := fact% renew
  --> f : stay + 0.17 * leave < 1;  g : stay * (1 + num 3) + leave * (1 + 0.17 * num 3) ≤ 1 + num 3
  --> right✝ : 0 < gain ∧ gain ≤ 100 ∧ 8 * gain * (num 3 + 1010 * (theta - 1)) ≤ 1
  rw [leave] at f g
  --> f : stay + 0.17 * (0.96 ^ J * theta ^ J) < 1
  --> g : stay * (1 + num 3) + 0.96 ^ J * theta ^ J * (1 + 0.17 * num 3) ≤ 1 + num 3
  exact u.mono (fun _ => le_rfl) (le_of_mul_le_mul_left (by linarith) (sub_pos.2 f))

end RD

end
end

section -- Up.Weights


/-! For each class `u` of the automaton, the mean of `R / (lv u ⬝ R)` is at most `wt u`. -/
noncomputable section
namespace RD
open Finset Numerics
open scoped Matrix

def lv (u : ℕ) : Vec := lane pool (lat u)
def wt (u : ℕ) : Vec := (ws u / 2 ^ 44) • lane wv (wat u)
def Rb (r k b : ℕ) (w : W) : Vec := R r k ((b == 1) :: w)

theorem toNat_beq {b : ℕ} (h : b < 2) : (b == 1).toNat = b := by interval_cases b <;> rfl
theorem Rb_toNat (r k : ℕ) (b : Bool) (w : W) : R r k (b :: w) = Rb r k b.toNat w := by cases b <;> rfl

theorem of_ite {p : Prop} [Decidable p] (h : (if p then 1 else 0) = 1) : p := one_ne_zero.ite_eq_left_iff.1 h

theorem le_ceiling (x : ℕ) {y : ℕ} (h : 0 < y := by positivity) : (x / y : ℝ) ≤ (x / y : ℕ) + 1 := (div_bounds x h).2.le

/-- A weight that grows slowly as a word grows to the left. -/
structure Slow (ω : W → ℝ) (C : ℝ) : Prop where
  nonneg w : 0 ≤ ω w
  grow b w : ω (b :: w) ≤ 1011 / 1010 * ω w
  under : Under ω C

theorem Slow.one : Slow (fun _ => 1) 1 := ⟨by simp, by norm_num, .const 1⟩

theorem Slow.mean_nonneg {ω : W → ℝ} {C : ℝ} (s : Slow ω C) : 0 ≤ C := by simpa using (s.3.mono s.1 le_rfl).le (.const 0)

theorem dot_vecMul (x y : Vec) (A : Matrix (Fin n) (Fin n) ℝ) : x ⬝ᵥ y ᵥ* A = A *ᵥ x ⬝ᵥ y := by
  rw [dotProduct_comm, ← Matrix.dotProduct_mulVec, dotProduct_comm]

variable [Fact Facts] {r u b : ℕ} {ω : W → ℝ} {C : ℝ}

theorem Slow.zeta (hr : r < 3) : Slow (fun w => zeta r w + 1010 * (theta - 1)) (num 3 + 1010 * (theta - 1)) :=
  ⟨fun w => by linarith [zeta_nonneg (r := r) w, theta_gt],
    fun b w => by nlinarith [zeta_cons hr b w, zeta_nonneg (r := r) w, theta_le], (zeta_under hr).add (.const _)⟩

theorem Rb_pos (hr : r < 3) (k b : ℕ) (w : W) : Pos (Rb r k b w) := R_pos hr _ _

theorem le_pull (a b x y : ℕ) (j : Fin n) : (((x : ℝ) • lane wv a + (y : ℝ) • lane wv b) ᵥ* mat 0 0) j / 2 ^ 16 ≤ pull a b x y j := by
  have this (s : ℕ) : tr 0 ^ (j.1 % 2) * s / 2 ^ 28 ≤ ((if j.1 % 2 = 0 then s else times t0 s) / 2 ^ 28 + 1 : ℕ) := by
    rcases Nat.mod_two_eq_zero_or_one j with e | e <;> simp [e, times_eq, Nat.div_div_eq_div_mul] <;>
      grw [← le_ceiling _] <;> push_cast [tr, t0] <;> linarith
  refine le_trans ?_ (this _)
  erw [vecMul_col fun i => x * wv (a + i) + y * wv (b + i)]
  have := tr_pos three_pos
  --> this : 0 < tr 0  ⊢ (long)
  push_cast [mul_sum, sum_div]
  gcongr 1
  --> i : ℕ;  a✝ : i ∈ range (colat ↑j / 4294967296)
  --> ⊢ tr 0 ^ (↑j % 2) / 2 ^ 32 * (↑(col (↑j) i / 65536) * (↑x * ↑(wv (a + col (↑j) i % 65536)) + ↑y * ↑(wv (b + col (↑j) i % 65536)))) / 2 ^ 16 ≤ tr 0 ^ (↑j % 2) * ((↑(colk (colat ↑j % 4294967296 + i) / 1048576) + 1) * (↑((x * wv (a + colk (colat ↑j % 4294967296 + i) % 65536) + y * wv (b + colk (colat ↑j % 4294967296 + i) % 65536)) / 65536) + 1)) / 2 ^ 28
  grw [← le_ceiling (_ + _), ← Nat.div_div_eq_div_mul _ 65536 16, ← le_ceiling _]
  --> ⊢ … ≤ tr 0 ^ (↑j % 2) * (↑(colk (colat ↑j % 4294967296 + i) / 65536) / ↑16 * (↑… / ↑65536)) / 2 ^ 28
  push_cast [col]
  --> ⊢ tr 0 ^ (↑j % 2) / 2 ^ 32 * (… * (↑x * ↑(wv …) + ↑y * ↑(wv …))) / 2 ^ 16 ≤ tr 0 ^ (↑j % 2) * (↑(colk (colat ↑j % 4294967296 + i) / 65536) / 16 * ((↑x * ↑(wv (a + colk (colat ↑j % 4294967296 + i) % 65536)) + ↑y * ↑(wv (b + colk (colat ↑j % 4294967296 + i) % 65536))) / 65536)) / 2 ^ 28
  linarith

section
variable (hu : u < U)
include hu

theorem ws_pos : 0 < ws u := ((fact% upper) u hu).2.2.2.1
theorem nx_lt (hb : b < 2) : nx u b < U := ((fact% lower) u hu b hb).1
theorem bit_nx (hb : b < 2) : bit (nx u b) = b := ((fact% lower) u hu b hb).2.1
theorem factor_pos (hb : b < 2) : 0 < factor u b := ((fact% lower) u hu b hb).2.2.1
theorem bit_lt : bit u < 2 := ((fact% upper) u hu).1

theorem wv_mem (i : Fin n) : 0 < wv (wat u + i) ∧ wv (wat u + i) < 2 ^ 32 ∧ 2 ^ 28 * err i / noise0 u < pool (lat u + i) :=
  have ⟨a, b, _, c⟩ := (of_ite ((fact% upper) u hu).2.2.2.2.2).2.2 i i.2
  ⟨a, b, c⟩

theorem wt_pos : Pos (wt u) := fun i => by have := ws_pos hu; have := (wv_mem hu i).1; dsimp [wt, lane]; /-> this✝ : 0 < ws u;  this : 0 < wv (wat u + ↑i)  ⊢ 0 < ws u / 2 ^ 44 * ↑(wv (wat u + ↑i)) -/ positivity
theorem lv_pos : Pos (lv u) := fun i => Nat.cast_pos.2 (Nat.zero_lt_of_lt (wv_mem hu i).2.2)

theorem errs_le (i : Fin n) : errs i ≤ noise0 u / 2 ^ 28 * lv u i := by
  have := (Nat.div_lt_iff_lt_mul ((fact% upper) u hu).2.2.2.2.1).1 (wv_mem hu i).2.2
  --> this : 2 ^ 28 * err ↑i < pool (lat u + ↑i) * noise0 u
  rify at this
  --> this : 2 ^ 28 * ↑(err ↑i) < ↑(pool (lat u + ↑i)) * ↑(noise0 u)
  unfold errs lv lane
  --> ⊢ ↑(err ↑i) ≤ ↑(noise0 u) / 2 ^ 28 * ↑(pool (lat u + ↑i))
  linarith

theorem lv_step (hb : b < 2) (i : Fin n) : factor u b / 2 ^ 28 * lv (nx u b) i ≤ (mat 0 (bit u) *ᵥ lv u) i := by
  have f : times _ _ < _ := of_ite ((fact% lower) u hu b hb).2.2.2 i i.2
  --> f : times (factor u b) (pool (lat (nx u b) + ↑i)) < move t0 (lat u) (bit u) 1 ↑i / 16
  rw [times_eq, t0] at f
  --> f : factor u b * pool (lat (nx u b) + ↑i) / 2 ^ 32 < move (tt 0) (lat u) (bit u) 1 ↑i / 16
  have g : factor u b * pool (lat (nx u b) + i) ≤ 2 ^ 28 * move (tt 0) (lat u) (bit u) 1 i := by omega
  have := (move_rounds three_pos (bit_lt hu) 1 (lat u) i).1
  --> this : (fun i => ↑(move (tt 0) (lat u) (bit u) 1 ↑i)) i ≤ ↑1 * (mat 0 (bit u) *ᵥ lane pool (lat u)) i
  rify at g this
  --> g : ↑(factor u b) * ↑(pool (lat (nx u b) + ↑i)) ≤ 2 ^ 28 * ↑(move (tt 0) (lat u) (bit u) 1 ↑i)
  --> this : ↑(move (tt 0) (lat u) (bit u) 1 ↑i) ≤ 1 * (mat 0 (bit u) *ᵥ lane pool (lat u)) i
  rw [lv, lv, lane]
  --> ⊢ ↑(factor u b) / 2 ^ 28 * ↑(pool (lat (nx u b) + ↑i)) ≤ (mat 0 (bit u) *ᵥ lane pool (lat u)) i
  linarith

theorem wt_step (i : Fin n) : 1 ≤ wt u i * lv u i ∨
    1.001 * ∑ b, pb b * (2 ^ 28 / factor u b.toNat * (wt (nx u b.toNat) ᵥ* mat 0 (bit u)) i) ≤ wt u i := by
  have ⟨f0, f1, f⟩ := of_ite ((fact% upper) u hu).2.2.2.2.2
  --> f0 : 1025.024 * load u 0 ≤ ↑(wlast (2 * u)) * ws u
  --> f1 : 1025.024 * load u 1 ≤ ↑(wlast (2 * u + 1)) * ws u
  --> f : ∀ i < n, 0 < wv (wat u + i) ∧ wv (wat u + i) < 4294967296 ∧ (pull (wat (nx u 0)) (wat (nx u 1)) (wlast (2 * u)) (wlast (2 * u + 1)) (i / 2 * 2 + (i + bit u) % 2) ≤ wv (wat u + i) ∨ 17592186044416 ≤ ws u * ↑(wv (wat u + i)) * ↑(pool (lat u + i))) ∧ 268435456 * err i / noise0 u < pool (lat u + i)
  refine (f i i.2).2.2.1.symm.imp (fun f => by dsimp [wt, lv, lane]; linarith) fun f => ?_
  --> f : pull (wat (nx u 0)) (wat (nx u 1)) (wlast (2 * u)) (wlast (2 * u + 1)) (↑i / 2 * 2 + (↑i + bit u) % 2) ≤ wv (wat u + ↑i)
  --> ⊢ 1.001 * ∑ b, pb b * (2 ^ 28 / ↑(factor u b.toNat) * (wt (nx u b.toNat) ᵥ* mat 0 (bit u)) i) ≤ wt u i
  have g := (le_pull _ _ _ _ (swap _ i)).trans (Nat.cast_le.2 f)
  --> g : ((↑(wlast (2 * u)) • lane wv (wat (nx u 0)) + ↑(wlast (2 * u + 1)) • lane wv (wat (nx u 1))) ᵥ* mat 0 0) (swap (bit u) i) / 2 ^ 16 ≤ ↑(wv (wat u + ↑i))
  have p (a) : 0 ≤ (lane wv a ᵥ* mat 0 (bit u)) i :=
    dotProduct_nonneg_of_nonneg (fun _ => Nat.cast_nonneg _) (mat_nonneg _ _ · i)
  rw [← vecMul_swap, ← lane] at g
  --> g : (… ᵥ* mat 0 (bit u)) i / 2 ^ 16 ≤ lane wv (wat u) i
  simp only [Matrix.add_vecMul, Matrix.smul_vecMul, wt, load, Fintype.sum_bool, if_true] at g f0 f1 ⊢
  --> f1 : 1025.024 * ((if 1 = 0 then 0.96 else 4e-2) * ws (nx u 1) * 17179869184 / ↑(factor u 1)) ≤ ↑(wlast (2 * u + 1)) * ws u
  --> g : (↑(wlast (2 * u)) • lane wv (wat (nx u 0)) ᵥ* mat 0 (bit u) + ↑(wlast (2 * u + 1)) • lane wv (wat (nx u 1)) ᵥ* mat 0 (bit u)) i / 2 ^ 16 ≤ lane wv (wat u) i
  --> f0 : 1025.024 * (0.96 * ws (nx u 0) * 17179869184 / ↑(factor u 0)) ≤ ↑(wlast (2 * u)) * ws u
  --> ⊢ 1.001 * (pb true * (2 ^ 28 / ↑(factor u true.toNat) * ((ws (nx u true.toNat) / 2 ^ 44) • lane wv (wat (nx u true.toNat)) ᵥ* mat 0 (bit u)) i) + pb false * (2 ^ 28 / ↑(factor u false.toNat) * ((ws (nx u false.toNat) / 2 ^ 44) • lane wv (wat (nx u false.toNat)) ᵥ* mat 0 (bit u)) i)) ≤ ((ws u / 2 ^ 44) • lane wv (wat u)) i
  dsimp at g f1 ⊢
  --> f1 : 1025.024 * (4e-2 * ws (nx u 1) * 17179869184 / ↑(factor u 1)) ≤ ↑(wlast (2 * u + 1)) * ws u
  --> g : (↑(wlast (2 * u)) * (lane wv (wat (nx u 0)) ᵥ* mat 0 (bit u)) i + ↑(wlast (2 * u + 1)) * (lane wv (wat (nx u 1)) ᵥ* mat 0 (bit u)) i) / 2 ^ 16 ≤ lane wv (wat u) i
  --> ⊢ 1.001 * (1 / 25 * (2 ^ 28 / ↑(factor u 1) * (ws (nx u 1) / 2 ^ 44 * (lane wv (wat (nx u 1)) ᵥ* mat 0 (bit u)) i)) + 24 / 25 * (2 ^ 28 / ↑(factor u 0) * (ws (nx u 0) / 2 ^ 44 * (lane wv (wat (nx u 0)) ᵥ* mat 0 (bit u)) i))) ≤ ws u / 2 ^ 44 * lane wv (wat u) i
  have a := mul_le_mul_of_nonneg_right f0 (p (wat (nx u 0)))
  --> a : 1025.024 * (0.96 * ws (nx u 0) * 17179869184 / ↑(factor u 0)) * (lane wv (wat (nx u 0)) ᵥ* mat 0 (bit u)) i ≤ ↑(wlast (2 * u)) * ws u * (lane wv (wat (nx u 0)) ᵥ* mat 0 (bit u)) i
  have b := mul_le_mul_of_nonneg_right f1 (p (wat (nx u 1)))
  --> b : 1025.024 * (4e-2 * ws (nx u 1) * 17179869184 / ↑(factor u 1)) * (lane wv (wat (nx u 1)) ᵥ* mat 0 (bit u)) i ≤ ↑(wlast (2 * u + 1)) * ws u * (lane wv (wat (nx u 1)) ᵥ* mat 0 (bit u)) i
  have c := mul_le_mul_of_nonneg_right g (ws_pos hu).le
  --> c : (↑(wlast (2 * u)) * (lane wv (wat (nx u 0)) ᵥ* mat 0 (bit u)) i + ↑(wlast (2 * u + 1)) * (lane wv (wat (nx u 1)) ᵥ* mat 0 (bit u)) i) / 2 ^ 16 * ws u ≤ lane wv (wat u) i * ws u
  simp only [div_eq_mul_inv _ (Nat.cast _)] at a b ⊢
  --> a : 1025.024 * (0.96 * ws (nx u 0) * 17179869184 * (↑(factor u 0))⁻¹) * … ≤ …
  --> b : 1025.024 * (4e-2 * ws (nx u 1) * 17179869184 * (↑(factor u 1))⁻¹) * … ≤ …
  --> ⊢ 1.001 * (1 / 25 * (2 ^ 28 * (↑(factor u 1))⁻¹ * …) + 24 / 25 * (2 ^ 28 * (↑(factor u 0))⁻¹ * …)) ≤ ws u / 2 ^ 44 * lane wv (wat u) i
  linarith only [a, b, c]

end

def Tame (r : ℕ) (ω : W → ℝ) (C : ℝ) : Prop := ∀ u < U, ∀ k, ∀ v : Vec, (∀ i, 0 ≤ v i) →
  Under (fun w => ω w * ratio (lv u) v (Rb r k (bit u) w)) (C * v ⬝ᵥ wt u)

theorem Tame.of_single
    (h : ∀ u < U, ∀ k i, Under (fun w => ω w * ratio (lv u) (Pi.single i 1) (Rb r k (bit u) w)) (C * wt u i)) : Tame r ω C := by
  refine fun u hu k v hv => (Under.sum (s := univ) fun i _ => (h u hu k i).mul (hv i)).mono (fun w => le_of_eq ?_) ?_
  --> u : ℕ;  hu : u < U;  k : ℕ;  v : Vec;  hv : ∀ (i : Fin n), 0 ≤ v i;  w : W
  --> ⊢ ω w * ratio (lv u) v (Rb r k (bit u) w) = ∑ i, v i * (ω w * ratio (lv u) (Pi.single i 1) (Rb r k (bit u) w))
  · simp [ratio, dotProduct.eq_1 v, sum_div, mul_sum, mul_div_assoc, mul_left_comm]
  --> u : ℕ;  hu : u < U;  k : ℕ;  v : Vec;  hv : ∀ (i : Fin n), 0 ≤ v i
  --> ⊢ ∑ i, v i * (C * wt u i) ≤ C * v ⬝ᵥ wt u
  · simp [dotProduct, mul_sum, mul_left_comm]

theorem Tame.le (h : Tame r ω C) (s : ∀ w, 0 ≤ ω w) (hr : r < 3) (hu : u < U) (k : ℕ) {m v : Vec} {c : ℝ} (hc : 0 < c)
    (hm : ∀ i, c * lv u i ≤ m i) (hv : ∀ i, 0 ≤ v i) : Under (fun w => ω w * ratio m v (Rb r k (bit u) w)) (C * (v ⬝ᵥ wt u / c)) := by
  refine ((h u hu k v hv).mul (inv_pos.2 hc).le).mono (fun w => ?_) (le_of_eq (by ring))
  --> w : W  ⊢ ω w * ratio m v (Rb r k (bit u) w) ≤ c⁻¹ * (ω w * ratio (lv u) v (Rb r k (bit u) w))
  have := s w
  --> this : 0 ≤ ω w
  grw [ratio_anti (m := c • lv u) (Rb_pos hr _ _ _) (fun i => mul_pos hc (lv_pos hu i)) hv hm, smul_ratio]
  --> ⊢ ω w * (ratio (lv u) v (Rb r k (bit u) w) / c) ≤ c⁻¹ * (ω w * ratio (lv u) v (Rb r k (bit u) w))
  exact le_of_eq (by ring)

theorem Slow.tame (s : Slow ω C) (hr : r < 3) : Tame r ω C := by
  have C0 := s.mean_nonneg
  --> C0 : 0 ≤ C
  have crude {u D} (hu : u < U) (k i) (h : C ≤ D * (wt u i * lv u i)) :
      Under (fun w => ω w * ratio (lv u) (Pi.single i 1) (Rb r k (bit u) w)) (D * wt u i) := by
    have l := lv_pos hu i
    --> l : 0 < lv u i
    refine (s.3.mul (inv_pos.2 l).le).mono (fun w => ?_) (by field_simp; /-> ⊢ C ≤ lv u i * D * wt u i -/ linarith)
    --> w : W  ⊢ ω w * ratio (lv u) (Pi.single i 1) (Rb r k (bit u) w) ≤ (lv u i)⁻¹ * ω w
    rw [mul_comm]
    --> ⊢ ratio (lv u) (Pi.single i 1) (Rb r k (bit u) w) * ω w ≤ (lv u i)⁻¹ * ω w
    refine mul_le_mul_of_nonneg_right (ratio_le (Rb_pos hr _ _ _) (lv_pos hu) fun j => ?_) (s.1 w)
    --> j : Fin n  ⊢ Pi.single i 1 j ≤ (lv u i)⁻¹ * lv u j
    by_cases e : j = i <;> simp [e, l, l.ne', (lv_pos hu j).le]
  obtain ⟨D, hD⟩ := Finite.exists_le fun x : Fin U × Fin n => C / (wt x.1 x.2 * lv x.1 x.2)
  --> D : ℝ;  hD : ∀ (i : Fin U × Fin n), C / (wt (↑i.1) i.2 * lv (↑i.1) i.2) ≤ D
  have key (m : ℕ) : Tame r ω (C + |D| * (999999 / 1000000) ^ m) := by
    induction m with refine .of_single fun u hu k i => ?_
    | zero =>
      --> u : ℕ;  hu : u < U;  k : ℕ;  i : Fin n
      --> ⊢ Under (fun w => ω w * ratio (lv u) (Pi.single i 1) (Rb r k (bit u) w)) ((C + |D| * (999999 / 1000000) ^ 0) * wt u i)
      refine crude hu k i ((div_le_iff₀ (mul_pos (wt_pos hu i) (lv_pos hu i))).1 ((hD (⟨u, hu⟩, i)).trans ?_))
      --> ⊢ D ≤ C + |D| * (999999 / 1000000) ^ 0
      linarith [le_abs_self D]
    | succ m ih =>
      --> ih : Tame r ω (C + |D| * (999999 / 1000000) ^ m);  u : ℕ;  hu : u < U;  k : ℕ;  i : Fin n
      --> ⊢ Under (fun w => ω w * ratio (lv u) (Pi.single i 1) (Rb r k (bit u) w)) ((C + |D| * (999999 / 1000000) ^ (m + 1)) * wt u i)
      have x0 : 0 ≤ |D| * (999999 / 1000000) ^ m := by positivity
      rw [pow_succ, ← mul_assoc]
      --> ⊢ Under … ((C + |D| * (999999 / 1000000) ^ m * (999999 / 1000000)) * wt u i)
      generalize |D| * _ = x at *
      --> x : ℝ;  ih : Tame r ω (C + x);  x0 : 0 ≤ x
      --> ⊢ Under (fun w => ω w * ratio (lv u) (Pi.single i 1) (Rb r k (bit u) w)) ((C + x * (999999 / 1000000)) * wt u i)
      rcases wt_step hu i with f | f
      --> f : 1 ≤ wt u i * lv u i
      · exact crude hu k i (by grw [← f]; /-> ⊢ C ≤ (C + x * (999999 / 1000000)) * 1 -/ linarith)
      --> f : 1.001 * ∑ b, pb b * (2 ^ 28 / ↑(factor u b.toNat) * (wt (nx u b.toNat) ᵥ* mat 0 (bit u)) i) ≤ wt u i
      refine (Under.step (c := fun b => 1.000995 * (C + x) *
        (2 ^ 28 / factor u b.toNat * (wt (nx u b.toNat) ᵥ* mat 0 (bit u)) i)) fun b => ?_).mono (fun _ => le_rfl) ?_
      --> b : Bool
      --> ⊢ Under (fun w => ω (b :: w) * ratio (lv u) (Pi.single i 1) (Rb r k (bit u) (b :: w))) (1.000995 * (C + x) * (2 ^ 28 / ↑(factor u b.toNat) * (wt (nx u b.toNat) ᵥ* mat 0 (bit u)) i))
      · have hb := b.toNat_lt
        --> hb : b.toNat < 2
        have := factor_pos hu hb
        --> this : 0 < factor u b.toNat
        refine ((ih.le s.1 hr (nx_lt hu hb) (k - 1) (by positivity) (lv_step hu hb) (mat_nonneg 0 (bit u) · i)).mul
          (c := 1.000995) (by norm_num)).mono (fun w => ?_) (le_of_eq (by rw [dotProduct_comm, Matrix.vecMul]; /-> ⊢ 1.000995 * ((C + x) * ((wt (nx u b.toNat) ⬝ᵥ fun x => mat 0 (bit u) x i) / (↑(factor u b.toNat) / 2 ^ 28))) = 1.000995 * (C + x) * (2 ^ 28 / ↑(factor u b.toNat) * wt (nx u b.toNat) ⬝ᵥ fun i_1 => mat 0 (bit u) i_1 i) -/ field))
        --> w : W
        --> ⊢ … ≤ 1.000995 * (ω w * ratio (mat 0 (bit u) *ᵥ lv u) (fun x => mat 0 (bit u) x i) (Rb r (k - 1) (bit (nx u b.toNat)) w))
        have v0 (j) : 0 ≤ (Pi.single i 1 : Vec) j := by rw [Pi.single_apply]; /-> ⊢ 0 ≤ if j = i then 1 else 0 -/ positivity
        have c := R_close hr k (bit u == 1) (b :: w)
        --> c : Close theta (R r (k - 1) (b :: w) ᵥ* mat 0 (bit u == 1).toNat) (R r k ((bit u == 1) :: b :: w))
        have := ratio_nonneg c.1 (lv_pos hu) v0
        --> this : 0 ≤ ratio (lv u) (Pi.single i 1) (R r (k - 1) (b :: w) ᵥ* mat 0 (bit u == 1).toNat)
        have := s.1 w
        --> this : 0 ≤ ω w
        have := s.1 (b :: w)
        --> this : 0 ≤ ω (b :: w)
        grw [Rb, c.ratio_le (lv_pos hu) v0, theta_le, s.2, mul_mul_mul_comm]
        --> ⊢ 1011 / 1010 * 1.000004 * (ω w * ratio (lv u) (Pi.single i 1) (R r (k - 1) (b :: w) ᵥ* mat 0 (bit u == 1).toNat)) ≤ …
        refine mul_le_mul (by norm_num) (le_of_eq ?_) (by positivity) (by norm_num)
        --> ⊢ ω w * … = ω w * …
        simp only [ratio, dot_vecMul, toNat_beq (bit_lt hu), bit_nx hu hb, Rb_toNat, Matrix.mulVec_single_one]
        --> ⊢ ω w * ((mat 0 (bit u)).col i ⬝ᵥ Rb r (k - 1) b.toNat w / mat 0 (bit u) *ᵥ lv u ⬝ᵥ Rb r (k - 1) b.toNat w) = ω w * ((fun x => mat 0 (bit u) x i) ⬝ᵥ Rb r (k - 1) b.toNat w / mat 0 (bit u) *ᵥ lv u ⬝ᵥ Rb r (k - 1) b.toNat w)
        rfl
      --> ⊢ ∑ b, pb b * (1.000995 * (C + x) * (2 ^ 28 / ↑(factor u b.toNat) * (wt (nx u b.toNat) ᵥ* mat 0 (bit u)) i)) ≤ (C + x * (999999 / 1000000)) * wt u i
      · simp only [mul_left_comm _ (1.000995 * (C + x)), ← mul_sum]
        --> ⊢ 1.000995 * (C + x) * ∑ i_1, pb i_1 * (2 ^ 28 / ↑(factor u i_1.toNat) * (wt (nx u i_1.toNat) ᵥ* mat 0 (bit u)) i) ≤ …
        have w := (wt_pos hu i).le
        --> w : 0 ≤ wt u i
        linarith [mul_le_mul_of_nonneg_left f (add_nonneg C0 x0), mul_nonneg C0 w, mul_nonneg x0 w]
  refine fun u hu k v hv => .limit (fun w => mul_nonneg (s.1 w) (ratio_nonneg (Rb_pos hr _ _ _) (lv_pos hu) hv))
    (key · u hu k v hv) (.mul_const _ ?_)
  --> u : ℕ;  hu : u < U;  k : ℕ;  v : Vec;  hv : ∀ (i : Fin n), 0 ≤ v i
  --> ⊢ Filter.Tendsto (fun x => C + |D| * (999999 / 1000000) ^ x) Filter.atTop (nhds C)
  simpa using ((tendsto_pow_atTop_nhds_zero_of_lt_one (r := 999999 / 1000000) (by norm_num) (by norm_num)).const_mul |D|).const_add C

theorem under_ratio (hr : r < 3) (hu : u < U) (k : ℕ) {m v : Vec} {c : ℝ} (hc : 0 < c)
    (hm : ∀ i, c * lv u i ≤ m i) (hv : ∀ i, 0 ≤ v i) : Under (fun w => ratio m v (Rb r k (bit u) w)) (v ⬝ᵥ wt u / c) := by
  simpa using (Slow.one.tame hr).le Slow.one.1 hr hu k hc hm hv

end RD

end
end

section -- Up.Sums


/-! What the sums over a node's vectors show. -/
noncomputable section
namespace RD
open Finset Numerics
open scoped Matrix

def scaled (lam : ℕ) (x : Vec) : Vec := (lam / 2 ^ 62 : ℝ) • x
def kappa (kap : ℕ) : ℝ := (kap % 2 ^ 32 + 1 : ℕ) / 2 ^ 20

theorem kappa_pos (kap : ℕ) : 0 < kappa kap := by unfold kappa; /-> ⊢ 0 < ↑(kap % 2 ^ 32 + 1) / 2 ^ 20 -/ positivity

theorem mul_bounds (c x : ℕ) : mul c x ≤ (c / 2 ^ 62 * x : ℝ) ∧ (c / 2 ^ 62 * x : ℝ) ≤ mul c x + 5 := by
  have : 2 ^ 62 * mul c x ≤ c * x ∧ c * x ≤ 2 ^ 62 * (mul c x + 5) := by
    have : c * x = 2 ^ 62 * (c / 2 ^ 32 * (x / 2 ^ 30)) + 2 ^ 32 * (c / 2 ^ 32 * (x % 2 ^ 30) + c % 2 ^ 32 * (x / 2 ^ 32)) +
        c % 2 ^ 32 * (x % 2 ^ 32) := by
      symm
      --> ⊢ 2 ^ 62 * (c / 2 ^ 32 * (x / 2 ^ 30)) + 2 ^ 32 * (c / 2 ^ 32 * (x % 2 ^ 30) + c % 2 ^ 32 * (x / 2 ^ 32)) + c % 2 ^ 32 * (x % 2 ^ 32) = c * x
      linear_combination x * c.div_add_mod (2 ^ 32) + 2 ^ 32 * (c / 2 ^ 32) * x.div_add_mod (2 ^ 30) +
        (c % 2 ^ 32) * x.div_add_mod (2 ^ 32)
    have : c % 2 ^ 32 * (x % 2 ^ 32) ≤ 2 ^ 32 * 2 ^ 32 := by gcongr ?_ * ?_ <;> omega
    simp only [mul, Nat.reducePow] at *
    --> this✝ : c * x = 4611686018427387904 * (c / 4294967296 * (x / 1073741824)) + 4294967296 * (c / 4294967296 * (x % 1073741824) + c % 4294967296 * (x / 4294967296)) + c % 4294967296 * (x % 4294967296)
    --> this : c % 4294967296 * (x % 4294967296) ≤ 4294967296 * 4294967296
    --> ⊢ 4611686018427387904 * (c / 4294967296 * (x / 1073741824) + (c / 4294967296 * (x % 1073741824) + c % 4294967296 * (x / 4294967296)) / 1073741824) ≤ c * x ∧ c * x ≤ 4611686018427387904 * (c / 4294967296 * (x / 1073741824) + (c / 4294967296 * (x % 1073741824) + c % 4294967296 * (x / 4294967296)) / 1073741824 + 5)
    omega
  rify at this
  --> this : 2 ^ 62 * ↑(mul c x) ≤ ↑c * ↑x ∧ ↑c * ↑x ≤ 2 ^ 62 * (↑(mul c x) + 5)
  constructor <;> linarith

theorem cast_dist (x y : ℕ) : (Numerics.dist x y : ℝ) = |(x : ℝ) - y| := by
  simp [Numerics.dist, max_sub_min_eq_abs']

/-- `T` holds bounds on `v` and `w`. -/
def Packed (T : ℕ) (v w : ℝ) : Prop := ∃ s e : ℕ, T = s + (s + e) * 2 ^ 32 ∧ s < 2 ^ 21 ∧ v ≤ s + 1 ∧ w ≤ 2 ^ 16 * e + 66560

theorem term_spec {a a' ρ sig kap i d lo : ℕ} (h : term a a' ρ sig kap i d lo < 2 ^ 53) : 0 < lo ∧
    ∀ z ≤ (d ^ 2 / lo + kappa kap * d) / (sig % 2 ^ 63 + 1 : ℕ) / 2 ^ 22, Packed (term a a' ρ sig kap i d lo)
      ((wv (a % 2 ^ 32 + i % 2 ^ 32) % 2 ^ 32 : ℕ) * z) ((wv (a' % 2 ^ 32 + i % 2 ^ 32) % 2 ^ 32 : ℕ) * z * (ρ % 2 ^ 16 : ℕ)) := by
  revert h
  --> ⊢ term a a' ρ sig kap i d lo < 2 ^ 53 → …
  unfold term
  extract_lets -merge f q _ _ v _ _ w both
  --> f q : ℕ;  f197_✝ : ℕ → ℕ → ℕ;  f198_✝ : ℕ → ℕ;  v : ℕ;  f199_✝ : ℕ → ℕ → ℕ;  f200_✝ : ℕ → ℕ;  w : ℕ
  --> both : ℕ → ℕ  ⊢ (long)
  split_ifs with c
  swap
  --> c : ¬(d < 9223372036854775808 ∧ (f + q < 4294967296 ∨ q < 9223372036854775808 / f) ∧ (f * q < 140737488355328 ∨ f * q / 65536 < 9223372036854775808 / (v + w)))
  --> ⊢ 9007199254740992 < 2 ^ 53 → 0 < lo ∧ ∀ z ≤ …, Packed 9007199254740992 … …
  · simp
  --> c : d < 9223372036854775808 ∧ (f + q < 4294967296 ∨ q < 9223372036854775808 / f) ∧ (f * q < 140737488355328 ∨ f * q / 65536 < 9223372036854775808 / (v + w))
  --> ⊢ both (f * q / 65536 + 1) < 2 ^ 53 → 0 < lo ∧ ∀ z ≤ …, Packed (both (f * q / 65536 + 1)) … …
  have hq : d / (sig % 2 ^ 63 + 1 : ℕ) ≤ (q : ℝ) := by
    grw [le_ceiling d]
    --> ⊢ ↑(d / (sig % 2 ^ 63 + 1)) + 1 ≤ ↑q
    simp [q, Nat.mod_eq_of_lt c.1]
  have f0 : f ≤ 9223372036854775808 := not_lt.1 fun h => by rw [Nat.div_eq_of_lt h] at c; clear_value f q; /-> c : d < 9223372036854775808 ∧ (f + q < 4294967296 ∨ q < 0) ∧ …;  h : 9223372036854775808 < f  ⊢ False -/ omega
  obtain ⟨l0, hf⟩ : 0 < lo ∧ 2 ^ 20 * (d / lo + kappa kap) ≤ f := by
    simp only [f, kappa] at f0 ⊢
    --> f0 : (if 16777216 ≤ lo then d / (lo / 1048576) else if 0 < lo ∧ d / lo < 1099511627776 then (d / lo + 1) * 1048576 else 9223372036854775808) + kap % 4294967296 + 2 ≤ 9223372036854775808
    --> ⊢ 0 < lo ∧ 2 ^ 20 * (↑d / ↑lo + ↑(kap % 2 ^ 32 + 1) / 2 ^ 20) ≤ ↑((if 16777216 ≤ lo then d / (lo / 1048576) else if 0 < lo ∧ d / lo < 1099511627776 then (d / lo + 1) * 1048576 else 9223372036854775808) + kap % 4294967296 + 2)
    clear * - f0
    split_ifs at f0 ⊢ with c1 c2
    --> c1 : 16777216 ≤ lo;  f0 : d / (lo / 1048576) + kap % 4294967296 + 2 ≤ 9223372036854775808
    --> ⊢ 0 < lo ∧ 2 ^ 20 * (↑d / ↑lo + ↑(kap % 2 ^ 32 + 1) / 2 ^ 20) ≤ ↑(d / (lo / 1048576) + kap % 4294967296 + 2)
    · have : 0 < lo / 1048576 := by omega
      refine ⟨by omega, ?_⟩
      --> ⊢ 2 ^ 20 * (↑d / ↑lo + ↑(kap % 2 ^ 32 + 1) / 2 ^ 20) ≤ ↑(d / (lo / 1048576) + kap % 4294967296 + 2)
      have e := le_ceiling d this
      --> e : ↑d / ↑(lo / 1048576) ≤ ↑(d / (lo / 1048576)) + 1
      grw [Nat.cast_div_le (m := lo), div_div_eq_mul_div, mul_div_right_comm] at e
      --> e : ↑d / ↑lo * ↑1048576 ≤ ↑(d / (lo / 1048576)) + 1
      push_cast at e ⊢
      --> e : ↑d / ↑lo * 1048576 ≤ ↑(d / (lo / 1048576)) + 1
      --> ⊢ 2 ^ 20 * (↑d / ↑lo + (↑(kap % 4294967296) + 1) / 2 ^ 20) ≤ ↑(d / (lo / 1048576)) + ↑(kap % 4294967296) + 2
      linarith
    --> c1 : ¬16777216 ≤ lo;  c2 : 0 < lo ∧ d / lo < 1099511627776
    --> f0 : (d / lo + 1) * 1048576 + kap % 4294967296 + 2 ≤ 9223372036854775808
    --> ⊢ 0 < lo ∧ 2 ^ 20 * (↑d / ↑lo + ↑(kap % 2 ^ 32 + 1) / 2 ^ 20) ≤ ↑((d / lo + 1) * 1048576 + kap % 4294967296 + 2)
    · exact ⟨c2.1, by push_cast; /-> ⊢ 2 ^ 20 * (↑d / ↑lo + (↑(kap % 4294967296) + 1) / 2 ^ 20) ≤ (↑(d / lo) + 1) * 1048576 + ↑(kap % 4294967296) + 2 -/ linarith [le_ceiling d c2.1]⟩
    --> c1 : ¬16777216 ≤ lo;  c2 : ¬(0 < lo ∧ d / lo < 1099511627776)
    --> f0 : 9223372036854775808 + kap % 4294967296 + 2 ≤ 9223372036854775808
    --> ⊢ 0 < lo ∧ 2 ^ 20 * (↑d / ↑lo + ↑(kap % 2 ^ 32 + 1) / 2 ^ 20) ≤ ↑(9223372036854775808 + kap % 4294967296 + 2)
    · omega
  refine fun h => ⟨l0, fun z hz => ?_⟩
  --> h : both (f * q / 65536 + 1) < 2 ^ 53;  z : ℝ
  --> hz : z ≤ (↑d ^ 2 / ↑lo + kappa kap * ↑d) / ↑(sig % 2 ^ 63 + 1) / 2 ^ 22
  change Packed _ (v * z) (w * z * _)
  --> ⊢ Packed (both (f * q / 65536 + 1)) (↑v * z) (↑w * z * ↑(ρ % 2 ^ 16))
  have hx : z ≤ (f * q / 65536 + 1 : ℕ) / 2 ^ 26 := by
    grw [hz, Nat.cast_succ (f * q / _), ← le_ceiling _, Nat.cast_mul, ← hq, ← hf]
    --> ⊢ (↑d ^ 2 / ↑lo + kappa kap * ↑d) / ↑(sig % 2 ^ 63 + 1) / 2 ^ 22 ≤ 2 ^ 20 * (↑d / ↑lo + kappa kap) * (↑d / ↑(sig % 2 ^ 63 + 1)) / ↑65536 / 2 ^ 26
    exact le_of_eq (by push_cast; /-> ⊢ (↑d ^ 2 / ↑lo + kappa kap * ↑d) / (↑(sig % 9223372036854775808) + 1) / 2 ^ 22 = 2 ^ 20 * (↑d / ↑lo + kappa kap) * (↑d / (↑(sig % 9223372036854775808) + 1)) / 65536 / 2 ^ 26 -/ ring)
  generalize f * q / 65536 + 1 = x at *
  --> x : ℕ;  h : both x < 2 ^ 53;  hx : z ≤ ↑x / 2 ^ 26
  --> ⊢ Packed (both x) (↑v * z) (↑w * z * ↑(ρ % 2 ^ 16))
  simp only [both] at h ⊢
  --> h : (if v * x / 67108864 + w * x / 1048576 * (ρ % 65536) / 4194304 < 2097152 then v * x / 67108864 + (v * x / 67108864 + w * x / 1048576 * (ρ % 65536) / 4194304) * 4294967296 else 9007199254740992) < 2 ^ 53
  --> ⊢ Packed (if v * x / 67108864 + w * x / 1048576 * (ρ % 65536) / 4194304 < 2097152 then v * x / 67108864 + (v * x / 67108864 + w * x / 1048576 * (ρ % 65536) / 4194304) * 4294967296 else 9007199254740992) (↑v * z) (↑w * z * ↑(ρ % 2 ^ 16))
  clear_value v w
  clear * - h hx
  split_ifs at h ⊢ with c
  swap
  --> c : ¬v * x / 67108864 + w * x / 1048576 * (ρ % 65536) / 4194304 < 2097152
  --> h : 9007199254740992 < 2 ^ 53  ⊢ Packed 9007199254740992 (↑v * z) (↑w * z * ↑(ρ % 2 ^ 16))
  · omega
  --> c : v * x / 67108864 + w * x / 1048576 * (ρ % 65536) / 4194304 < 2097152
  --> h : v * x / 67108864 + (v * x / 67108864 + w * x / 1048576 * (ρ % 65536) / 4194304) * 4294967296 < 2 ^ 53
  --> ⊢ Packed (v * x / 67108864 + …) (↑v * z) (↑w * z * ↑(ρ % 2 ^ 16))
  refine ⟨_, _, rfl, by omega, ?_, ?_⟩
  --> ⊢ ↑v * z ≤ ↑(v * x / 67108864) + 1
  · grw [hx, ← le_ceiling _]
    --> ⊢ ↑v * (↑x / 2 ^ 26) ≤ ↑(v * x) / ↑67108864
    push_cast
    --> ⊢ ↑v * (↑x / 2 ^ 26) ≤ ↑v * ↑x / 67108864
    linarith
  --> ⊢ ↑w * z * ↑(ρ % 2 ^ 16) ≤ 2 ^ 16 * ↑(w * x / 1048576 * (ρ % 65536) / 4194304) + 66560
  have h1 := le_ceiling (w * x / 1048576 * (ρ % 65536)) (y := 4194304)
  --> h1 : ↑(w * x / 1048576 * (ρ % 65536)) / ↑4194304 ≤ ↑(w * x / 1048576 * (ρ % 65536) / 4194304) + 1
  have h2 := mul_le_mul_of_nonneg_right (le_ceiling (w * x) (y := 1048576)) (ρ % 65536).cast_nonneg
  --> h2 : ↑(w * x) / ↑1048576 * ↑(ρ % 65536) ≤ (↑(w * x / 1048576) + 1) * ↑(ρ % 65536)
  have h3 : ((ρ % 65536 : ℕ) : ℝ) ≤ (65536 : ℕ) := Nat.cast_le.2 (by omega)
  grw [hx]
  --> ⊢ ↑w * (↑x / 2 ^ 26) * ↑(ρ % 2 ^ 16) ≤ 2 ^ 16 * ↑(w * x / 1048576 * (ρ % 65536) / 4194304) + 66560
  push_cast at h1 h2 h3 ⊢
  --> h3 : ↑(ρ % 65536) ≤ 65536
  --> h1 : ↑(w * x / 1048576) * ↑(ρ % 65536) / 4194304 ≤ ↑(w * x / 1048576 * (ρ % 65536) / 4194304) + 1
  --> h2 : ↑w * ↑x / 1048576 * ↑(ρ % 65536) ≤ (↑(w * x / 1048576) + 1) * ↑(ρ % 65536)
  --> ⊢ ↑w * (↑x / 2 ^ 26) * ↑(ρ % 65536) ≤ 2 ^ 16 * ↑(w * x / 1048576 * (ρ % 65536) / 4194304) + 66560
  linarith

theorem unpack_spec {T : Fin n → ℕ} {v : ℕ → Vec} {ρ b : ℕ} (hb : b < 2) (h : unpack b ρ (∑ i, T i) ≠ 0) :
    (∀ i, T i < 2 ^ 53) ∧ ((∀ i, Packed (T i) (v 0 i) (v 1 i * (ρ % 2 ^ 16 : ℕ))) → ∑ i, v b i ≤ unpack b ρ (∑ i, T i)) := by
  have c := (ite_ne_left_iff.1 h).1
  --> c : ¬(9007199254740992 ≤ ∑ i, T i ∨ ρ % 65536 = 0)
  clear h
  refine ⟨fun i => (single_le_sum (by simp) (mem_univ i)).trans_lt (by omega), fun p => ?_⟩
  --> p : ∀ (i : Fin n), Packed (T i) (v 0 i) (v 1 i * ↑(ρ % 2 ^ 16))
  --> ⊢ ∑ i, v b i ≤ ↑(unpack b ρ (∑ i, T i))
  choose s e h1 h2 h3 h4 using p
  --> s e : Fin n → ℕ;  h1 : ∀ (i : Fin n), T i = s i + (s i + e i) * 2 ^ 32
  --> h2 : ∀ (i : Fin n), s i < 2 ^ 21;  h3 : ∀ (i : Fin n), v 0 i ≤ ↑(s i) + 1
  --> h4 : ∀ (i : Fin n), v 1 i * ↑(ρ % 2 ^ 16) ≤ 2 ^ 16 * ↑(e i) + 66560
  have hs := sum_le_sum (s := univ) fun i _ => Nat.le_sub_one_of_lt (h2 i)
  --> hs : ∑ i, s i ≤ ∑ i, (2 ^ 21 - 1)
  have hv := sum_le_sum (s := univ) fun i _ => h3 i
  --> hv : ∑ i, v 0 i ≤ ∑ i, (↑(s i) + 1)
  have hw := sum_le_sum (s := univ) fun i _ => h4 i
  --> hw : ∑ i, v 1 i * ↑(ρ % 2 ^ 16) ≤ ∑ i, (2 ^ 16 * ↑(e i) + 66560)
  rw [unpack, if_neg c]
  --> ⊢ ∑ i, v b i ≤ ↑(if b = 0 then (∑ i, T i) % 4294967296 + n else ((∑ i, T i) / 4294967296 - (∑ i, T i) % 4294967296 + n + 32) * 65536 / (ρ % 65536) + 1)
  simp only [h1, sum_add_distrib, ← sum_mul, ← mul_sum, sum_const, card_univ, Fintype.card_fin, nsmul_eq_mul, Nat.cast_id] at hs hv hw ⊢
  --> hs : ∑ i, s i ≤ n * (2 ^ 21 - 1);  hv : ∑ i, v 0 i ≤ ∑ x, ↑(s x) + ↑n * 1
  --> hw : (∑ i, v 1 i) * ↑(ρ % 2 ^ 16) ≤ 2 ^ 16 * ∑ i, ↑(e i) + ↑n * 66560
  --> ⊢ ∑ i, v b i ≤ ↑(if b = 0 then (∑ x, s x + (∑ x, s x + ∑ x, e x) * 2 ^ 32) % 4294967296 + n else ((∑ x, s x + (∑ x, s x + ∑ x, e x) * 2 ^ 32) / 4294967296 - (∑ x, s x + (∑ x, s x + ∑ x, e x) * 2 ^ 32) % 4294967296 + n + 32) * 65536 / (ρ % 65536) + 1)
  have hn := n_le.2
  --> hn : n ≤ 2048
  rw [← Nat.cast_sum] at hv hw
  --> hv : ∑ i, v 0 i ≤ ↑(∑ x, s x) + ↑n * 1
  --> hw : (∑ i, v 1 i) * ↑(ρ % 2 ^ 16) ≤ 2 ^ 16 * ↑(∑ x, e x) + ↑n * 66560
  generalize ∑ i, s i = S at *
  --> S : ℕ;  hs : S ≤ n * (2 ^ 21 - 1);  hv : ∑ i, v 0 i ≤ ↑S + ↑n * 1
  --> ⊢ ∑ i, v b i ≤ ↑(if b = 0 then (S + (S + ∑ x, e x) * 2 ^ 32) % 4294967296 + n else ((S + (S + ∑ x, e x) * 2 ^ 32) / 4294967296 - (S + (S + ∑ x, e x) * 2 ^ 32) % 4294967296 + n + 32) * 65536 / (ρ % 65536) + 1)
  generalize ∑ i, e i = D at *
  --> D : ℕ;  hw : (∑ i, v 1 i) * ↑(ρ % 2 ^ 16) ≤ 2 ^ 16 * ↑D + ↑n * 66560
  --> ⊢ ∑ i, v b i ≤ ↑(if b = 0 then (S + (S + D) * 2 ^ 32) % 4294967296 + n else ((S + (S + D) * 2 ^ 32) / 4294967296 - (S + (S + D) * 2 ^ 32) % 4294967296 + n + 32) * 65536 / (ρ % 65536) + 1)
  interval_cases b
  --> hb : 0 < 2  ⊢ ∑ i, v 0 i ≤ ↑(if 0 = 0 then … else …)
  · simpa [@Nat.mod_eq_of_lt S 4294967296 (by omega)] using hv
  --> hb : 1 < 2  ⊢ ∑ i, v 1 i ≤ ↑(if 1 = 0 then … else …)
  have : 0 < ρ % 65536 := by omega
  grw [if_neg one_ne_zero, Nat.cast_succ, ← le_ceiling _, le_div_iff₀ (by positivity),
    show (S + (S + D) * 2 ^ 32) / 4294967296 = S + D by omega, show (S + (S + D) * 2 ^ 32) % 4294967296 = S by omega,
    Nat.add_sub_cancel_left]
  --> ⊢ (∑ i, v 1 i) * ↑(ρ % 65536) ≤ ↑((D + n + 32) * 65536)
  rify at hn
  --> hn : ↑n ≤ 2048
  push_cast at hw ⊢
  --> hw : (∑ i, v 1 i) * ↑(ρ % 65536) ≤ 2 ^ 16 * ↑D + ↑n * 66560
  --> ⊢ (∑ i, v 1 i) * ↑(ρ % 65536) ≤ (↑D + ↑n + 32) * 65536
  linarith

theorem box_of {A y d : ℕ} {a : ℝ} (h : A ≤ a ∧ a ≤ A + 5) (h0 : 0 < min A y) (hd : Numerics.dist A y + 5 ≤ d) :
    Box (min a y) d a y := by
  rw [← Nat.cast_le (α := ℝ), Nat.cast_add, cast_dist, ← le_sub_iff_add_le, abs_le] at hd
  --> hd : -(↑d - ↑5) ≤ ↑A - ↑y ∧ ↑A - ↑y ≤ ↑d - ↑5
  push_cast at hd
  --> hd : -(↑d - 5) ≤ ↑A - ↑y ∧ ↑A - ↑y ≤ ↑d - 5
  exact ⟨by grw [← h.1]; exact_mod_cast h0, min_le_left _ _, min_le_right _ _, abs_le.2 ⟨by linarith, by linarith⟩⟩

theorem cast_sub_ge (a b : ℕ) : (a : ℝ) - b ≤ (a - b : ℕ) := sub_le_iff_le_add.2 (mod_cast le_tsub_add)

theorem twin_of {A A' y y' M : ℕ} {a a' : ℝ} (h : A ≤ a ∧ a ≤ A + 5) (h' : A' ≤ a' ∧ a' ≤ A' + 5) (h0 : 0 < min A y)
    (c : (A - A' + 5) * 200 ≤ A ∧ (y - y') * 200 ≤ y) : Twin M (min a y) (Numerics.dist A y + 5 +
      (Numerics.dist (y' + A) (y + A') + 5) * M + ((Numerics.dist A' A + 5) * M - A) : ℕ) a y a' y' := by
  have e : 199 * A + 1000 ≤ 200 * A' ∧ 199 * y ≤ 200 * y' := by omega
  rify at e
  --> e : 199 * ↑A + 1000 ≤ 200 * ↑A' ∧ 199 * ↑y ≤ 200 * ↑y'
  refine ⟨box_of h h0 (by omega), by linarith, by linarith, ?_⟩
  --> ⊢ |↑y - a| + ↑M * |↑y' - a' - (↑y - a)| + max (↑M * |a' - a| - a) 0 ≤ ↑…
  have this {x : ℝ} (y : ℝ) (h1 : x ≤ y + 5) (h2 : y ≤ x + 5) : |x| ≤ |y| + 5 :=
    abs_le.2 ⟨by linarith [neg_abs_le y], by linarith [le_abs_self y]⟩
  rw [Nat.cast_add, Nat.cast_add]
  --> ⊢ … ≤ ↑(Numerics.dist A y + 5) + ↑(… * M) + ↑((Numerics.dist A' A + 5) * M - A)
  refine add_le_add (add_le_add (box_of h h0 le_rfl).4 ?_) (max_le ?_ (Nat.cast_nonneg _))
  --> ⊢ ↑M * |↑y' - a' - (↑y - a)| ≤ ↑((Numerics.dist (y' + A) (y + A') + 5) * M)
  · grw [this (y' + A - (y + A')) (by linarith) (by linarith)]
    --> ⊢ ↑M * (|↑y' + ↑A - (↑y + ↑A')| + 5) ≤ ↑((Numerics.dist (y' + A) (y + A') + 5) * M)
    simp [cast_dist, mul_comm]
  --> ⊢ ↑M * |a' - a| - a ≤ ↑((Numerics.dist A' A + 5) * M - A)
  · grw [this (A' - A) (by linarith) (by linarith), ← cast_sub_ge, ← h.1]
    --> ⊢ ↑M * (|↑A' - ↑A| + 5) - ↑A ≤ ↑((Numerics.dist A' A + 5) * M) - ↑A
    simp [cast_dist, mul_comm]

def total (X : ℕ → ℕ) (r M a a' ρ sig kap lam lam' : ℕ) : ℕ :=
  if r = 0 then ∑ j ∈ range n, term a a' ρ sig kap j
    (Numerics.dist (mul lam (X j)) (X (j % 2 ^ 32 + n)) + 5) (min (mul lam (X j)) (X (j % 2 ^ 32 + n)))
  else ∑ j ∈ range n, Numerics.change a a' ρ sig kap lam lam' M j (X j) (X (j + n)) (X (j + 2 * n)) (X (j + 3 * n))

def low (X : ℕ → ℕ) (a lam r f : ℕ) : ℕ := ∑ j ∈ range n, halves (min (min (times (lam / 2 ^ 32) (X (j % 2 ^ 32)))
  (X (j % 2 ^ 32 + n) / 4) / (times (r % 2 ^ 32) (pool (a % 2 ^ 40 + j % 2 ^ 32)) + 1) - f) 52)

theorem fin_mod (i : Fin n) : i.1 % 2 ^ 32 = i := by have := n_le; /-> this : 2 ≤ n ∧ n ≤ 2048 -/ omega

def Above (c u lam : ℕ) (X : ℕ → ℕ) : Prop := ∀ i, c / 2 ^ 28 * lv u i ≤ min (scaled lam (lane X 0) i) (lane X n i)

structure Fits (r M kap c u lam lam' : ℕ) (X : ℕ → ℕ) (Z : ℝ) (m d : Vec) : Prop where
  lt : u < U
  pos : 0 < c
  above i : c / 2 ^ 28 * lv u i ≤ m i
  boxes : Boxes m d (scaled lam (lane X 0)) (lane X n)
  twins : r ≠ 0 → Twins M m d (scaled lam (lane X 0)) (lane X n) (scaled lam' (lane X (2 * n))) (lane X (3 * n))
  size : (chi m d + kappa kap • d) ⬝ᵥ wt u / (c / 2 ^ 28) ≤ Z

variable {u b c c' lam : ℕ} {X Y : ℕ → ℕ}

theorem Above.zero : Above 0 u lam X := fun i => by simp [scaled, lane]; /-> ⊢ 0 ≤ ↑lam / 2 ^ 62 * ↑(X ↑i) -/ positivity

protected theorem Above.max (h : Above c u lam X) (g : Above c' u lam X) : Above (max c c') u lam X :=
  max_rec' (Above · u lam X) h g

protected theorem Above.ite {p : Prop} [Decidable p] (h : ¬p → Above c u lam X) : Above (if p then 0 else c) u lam X := by
  split
  --> h✝ : p  ⊢ Above 0 u lam X
  exacts [.zero, h ‹_›]

theorem rank_spec {S j k : ℕ} (h : halves k ≤ S) : rank S j ≤ k := by
  fun_induction rank
  --> ⊢ 0 ≤ k
  · simp
  --> h✝¹ : ¬x✝ = 0;  h✝ : S < halves (x✝ - 1)  ⊢ x✝ ≤ k
  · rename_i j _ g
    --> h✝ : ¬j = 0;  g : S < halves (j - 1)  ⊢ j ≤ k
    have := (Nat.pow_lt_pow_iff_right one_lt_two).1 (h.trans_lt g)
    --> this : 52 - k < 52 - (j - 1)
    omega
  --> h✝¹ : ¬x✝ = 0;  h✝ : ¬S < halves (x✝ - 1);  ih1✝ : rank S (x✝ - 1) ≤ k  ⊢ rank S (x✝ - 1) ≤ k
  · assumption

variable [Fact Facts]

theorem total_fits {r M ρ sig kap lam' : ℕ} {Z : ℝ} (hu : u < U) (hb : b < 2) (hc : Above c (nx u b) lam X) (h : Z ≠ 0)
    (e : Z = size (nx u b) sig (unpack b ρ (total X r M (wat (nx u 0)) (wat (nx u 1)) ρ sig kap lam lam')) c) :
    ∃ m d, Fits r M kap c (nx u b) lam lam' X Z m d := by
  let m := scaled lam (lane X 0) ⊓ lane X n
  let P (i : Fin n) (T : ℕ) (d : ℝ) := Box (m i) d (scaled lam (lane X 0) i) (lane X n i) ∧
    let v (b) := wv (wat (nx u b) + i) * ((d ^ 2 / m i + kappa kap * d) / (sig % 2 ^ 63 + 1 : ℕ) / 2 ^ 22)
    Packed T (v 0) (v 1 * (ρ % 2 ^ 16 : ℕ))
  have one {i : Fin n} {d T} (e : T = term (wat (nx u 0)) (wat (nx u 1)) ρ sig kap i d (min (mul lam (X (0 + i))) (X (n + i))))
      (h : T < 2 ^ 53) (hd : Numerics.dist (mul lam (X (0 + i))) (X (n + i)) + 5 ≤ d) : P i T d := by
    subst e
    --> e : Z = size (nx u b) sig (unpack b ρ (total X r M (wat (nx u 0)) (wat (nx u 1)) ρ sig kap lam lam')) c
    --> h : term (wat (nx u 0)) (wat (nx u 1)) ρ sig kap (↑i) d (min (mul lam (X (0 + ↑i))) (X (n + ↑i))) < 2 ^ 53
    --> ⊢ P i (term (wat (nx u 0)) (wat (nx u 1)) ρ sig kap (↑i) d (min (mul lam (X (0 + ↑i))) (X (n + ↑i)))) ↑d
    have ⟨l, p⟩ := term_spec h
    --> l : 0 < min (mul lam (X (0 + ↑i))) (X (n + ↑i))
    --> p : ∀ z ≤ (↑d ^ 2 / ↑(min (mul lam (X (0 + ↑i))) (X (n + ↑i))) + kappa kap * ↑d) / ↑(sig % 2 ^ 63 + 1) / 2 ^ 22, Packed (term (wat (nx u 0)) (wat (nx u 1)) ρ sig kap (↑i) d (min (mul lam (X (0 + ↑i))) (X (n + ↑i)))) (↑(wv (wat (nx u 0) % 2 ^ 32 + ↑i % 2 ^ 32) % 2 ^ 32) * z) (↑(wv (wat (nx u 1) % 2 ^ 32 + ↑i % 2 ^ 32) % 2 ^ 32) * z * ↑(ρ % 2 ^ 16))
    have w (b) (hb : b < 2) : wv (wat (nx u b) % 2 ^ 32 + i % 2 ^ 32) % 2 ^ 32 = wv (wat (nx u b) + i) := by
      rw [fin_mod, @Nat.mod_eq_of_lt (wat _) (2 ^ 32) ((fact% upper) _ (nx_lt hu hb)).2.1, Nat.mod_eq_of_lt (wv_mem (nx_lt hu hb) i).2.1]
    rw [w 0 two_pos, w 1 one_lt_two] at p
    --> p : ∀ z ≤ …, Packed … (↑(wv (wat (nx u 0) + ↑i)) * z) (↑(wv (wat (nx u 1) + ↑i)) * z * ↑(ρ % 2 ^ 16))
    refine ⟨box_of (mul_bounds _ _) l hd, p _ ?_⟩
    --> ⊢ (↑d ^ 2 / m i + kappa kap * ↑d) / ↑(sig % 2 ^ 63 + 1) / 2 ^ 22 ≤ (↑d ^ 2 / ↑… + kappa kap * ↑d) / ↑(sig % 2 ^ 63 + 1) / 2 ^ 22
    gcongr
    --> ⊢ ↑(min (mul lam (X (0 + ↑i))) (X (n + ↑i))) ≤ m i
    grw [Nat.cast_min, (mul_bounds _ _).1]
    --> ⊢ min (↑lam / 2 ^ 62 * ↑(X (0 + ↑i))) ↑(X (n + ↑i)) ≤ m i
    rfl
  obtain ⟨T, hT, p⟩ : ∃ T : Fin n → ℕ, total X r M (wat (nx u 0)) (wat (nx u 1)) ρ sig kap lam lam' = ∑ i, T i ∧
      ∀ i, T i < 2 ^ 53 → ∃ d, P i (T i) d ∧ (r ≠ 0 →
        Twin M (m i) d (scaled lam (lane X 0) i) (lane X n i) (scaled lam' (lane X (2 * n)) i) (lane X (3 * n) i)) := by
    have z (i : Fin n) : X i = X (0 + i) := by simp
    have z' (i : Fin n) (a) : X (i + a) = X (a + i) := by rw [add_comm]
    simp only [total, sum_range, fin_mod, z, z']
    --> ⊢ ∃ T, (if r = 0 then ∑ x, term (wat (nx u 0)) (wat (nx u 1)) ρ sig kap (↑x) (Numerics.dist (mul lam (X (0 + ↑x))) (X (n + ↑x)) + 5) (min (mul lam (X (0 + ↑x))) (X (n + ↑x))) else ∑ x, change (wat (nx u 0)) (wat (nx u 1)) ρ sig kap lam lam' M (↑x) (X (0 + ↑x)) (X (n + ↑x)) (X (2 * n + ↑x)) (X (3 * n + ↑x))) = ∑ i, T i ∧ …
    split
    --> h✝ : r = 0  ⊢ ∃ T, … = ∑ i, T i ∧ …
    · exact ⟨_, rfl, fun i h => ⟨_, one rfl h le_rfl, by tauto⟩⟩
    --> h✝ : ¬r = 0  ⊢ ∃ T, … = ∑ i, T i ∧ …
    refine ⟨_, rfl, fun i h => ?_⟩
    --> i : Fin n
    --> h : change (wat (nx u 0)) (wat (nx u 1)) ρ sig kap lam lam' M (↑i) (X (0 + ↑i)) (X (n + ↑i)) (X (2 * n + ↑i)) (X (3 * n + ↑i)) < 2 ^ 53
    --> ⊢ ∃ d, P i (change (wat (nx u 0)) (wat (nx u 1)) ρ sig kap lam lam' M (↑i) (X (0 + ↑i)) (X (n + ↑i)) (X (2 * n + ↑i)) (X (3 * n + ↑i))) d ∧ …
    have c := (ite_ne_right_iff.1 h.ne).1
    --> hc : Above c✝ (nx u b) lam X
    --> e : Z = size (nx u b) sig (unpack b ρ (total X r M (wat (nx u 0)) (wat (nx u 1)) ρ sig kap lam lam')) c✝
    have e : Numerics.change (wat (nx u 0)) (wat (nx u 1)) ρ sig kap lam lam' M i _ _ _ _ = _ := if_pos c
    exact ⟨_, one e h (Nat.le_add_right_of_le (Nat.le_add_right _ _)),
      fun _ => twin_of (mul_bounds _ _) (mul_bounds _ _) (term_spec (e.ge.trans_lt h)).1 c⟩
  rw [hT, size] at e
  --> e : Z = if c = 0 then 0 else ws (nx u b) * ↑(64 * unpack b ρ (∑ i, T i)) * ↑(sig % 9223372036854775808 + 1) / ↑c
  have c0 : c ≠ 0 := fun c => h (by simp [e, c])
  have s : unpack b ρ (∑ i, T i) ≠ 0 := fun c => h (by simp [e, c])
  obtain ⟨lt, le⟩ := unpack_spec (v := 0) hb s
  --> lt : ∀ (i : Fin n), T i < 2 ^ 53
  --> le : (∀ (i : Fin n), Packed (T i) (0 0 i) (0 1 i * ↑(ρ % 2 ^ 16))) → ∑ i, 0 b i ≤ ↑(unpack b ρ (∑ i, T i))
  choose d p t using fun i => p i (lt i)
  --> d : Fin n → ℝ;  p : ∀ (i : Fin n), P i (T i) (d i)
  --> t : ∀ (i : Fin n), r ≠ 0 → Twin (↑M) (m i) (d i) (scaled lam (lane X 0) i) (lane X n i) (scaled lam' (lane X (2 * n)) i) (lane X (3 * n) i)
  refine ⟨m, d, nx_lt hu hb, by omega, hc, fun i => (p i).1, fun r i => t i r, ?_⟩
  --> ⊢ (chi m d + kappa kap • d) ⬝ᵥ wt (nx u b) / (↑c / 2 ^ 28) ≤ Z
  have := ws_pos (nx_lt hu hb)
  --> this : 0 < ws (nx u b)
  grw [e, if_neg c0, Nat.cast_mul, ← (unpack_spec (v := fun b i => wv (wat (nx u b) + i) *
    ((d i ^ 2 / m i + kappa kap * d i) / (sig % 2 ^ 63 + 1 : ℕ) / 2 ^ 22)) hb s).2 fun i => (p i).2]
  --> ⊢ … ≤ ws (nx u b) * (↑64 * ∑ i, ↑(wv (wat (nx u b) + ↑i)) * ((d i ^ 2 / m i + kappa kap * d i) / ↑(sig % 2 ^ 63 + 1) / 2 ^ 22)) * ↑(sig % 9223372036854775808 + 1) / ↑c
  simp only [dotProduct, sum_div, mul_sum, sum_mul]
  --> ⊢ ∑ i, (chi m d + kappa kap • d) i * wt (nx u b) i / (↑c / 2 ^ 28) ≤ ∑ i, ws (nx u b) * (↑64 * (↑(wv (wat (nx u b) + ↑i)) * …)) * ↑(sig % 9223372036854775808 + 1) / ↑c
  exact sum_le_sum fun i _ => le_of_eq (by dsimp [chi, wt, lane]; /-> i : Fin n;  x✝ : i ∈ univ  ⊢ (d i ^ 2 / m i + kappa kap * d i) * (ws (nx u b) / 2 ^ 44 * ↑(wv (wat (nx u b) + ↑i))) / (↑c / 2 ^ 28) = ws (nx u b) * (64 * (↑(wv (wat (nx u b) + ↑i)) * ((d i ^ 2 / m i + kappa kap * d i) / ↑(sig % 9223372036854775808 + 1) / 2 ^ 22))) * ↑(sig % 9223372036854775808 + 1) / ↑c -/ field)

theorem seen_above (hu : u < U) (r f : ℕ) : Above (seen r f (low X (lat u) lam r f)) u lam X := by
  refine .ite fun h i => ?_
  --> h : ¬rank (low X (lat u) lam r f) 52 = 0;  i : Fin n
  --> ⊢ ↑((rank (low X (lat u) lam r f) 52 + f) * (r % 4294967296) / 4) / 2 ^ 28 * lv u i ≤ min (scaled lam (lane X 0) i) (lane X n i)
  have g : rank (low X (lat u) lam r f) 52 ≤ _ := rank_spec (single_le_sum (f := fun j => halves _) (by simp) (mem_range.2 i.2))
  --> g : rank (low X (lat u) lam r f) 52 ≤ min (min (times (lam / 2 ^ 32) (X (↑i % 2 ^ 32))) (X (↑i % 2 ^ 32 + n) / 4) / (times (r % 2 ^ 32) (pool (lat u % 2 ^ 40 + ↑i % 2 ^ 32)) + 1) - f) 52
  generalize rank _ _ = j at *
  --> j : ℕ;  h : ¬j = 0
  --> g : j ≤ min (min (times (lam / 2 ^ 32) (X (↑i % 2 ^ 32))) (X (↑i % 2 ^ 32 + n) / 4) / (times (r % 2 ^ 32) (pool (lat u % 2 ^ 40 + ↑i % 2 ^ 32)) + 1) - f) 52
  --> ⊢ ↑((j + f) * (r % 4294967296) / 4) / 2 ^ 28 * lv u i ≤ min (scaled lam (lane X 0) i) (lane X n i)
  rw [fin_mod, @Nat.mod_eq_of_lt (lat _) (2 ^ 40) ((fact% upper) u hu).2.2.1, add_comm i.1] at g
  --> g : j ≤ min (min (times (lam / 2 ^ 32) (X ↑i)) (X (n + ↑i) / 4) / (times (r % 2 ^ 32) (pool (lat u + ↑i)) + 1) - f) 52
  have this {x} (g : j ≤ min (x - f) 52) : j + f ≤ x := by omega
  have e := (Nat.cast_le (α := ℝ)).2 (Nat.mul_le_of_le_div _ _ _ (this g))
  --> e : ↑((j + f) * (times (r % 2 ^ 32) (pool (lat u + ↑i)) + 1)) ≤ ↑(min (times (lam / 2 ^ 32) (X ↑i)) (X (n + ↑i) / 4))
  push_cast at e
  --> e : (↑j + ↑f) * (↑(times (r % 4294967296) (pool (lat u + ↑i))) + 1) ≤ min ↑(times (lam / 4294967296) (X ↑i)) ↑(X (n + ↑i) / 4)
  grw [← (times_bounds _ _).2, (times_bounds _ _).1, Nat.cast_div_le, Nat.cast_div_le, lt_min_iff] at e
  --> e : (↑j + ↑f) * (↑(r % 4294967296) * ↑(pool (lat u + ↑i)) / 2 ^ 32) < ↑lam / ↑4294967296 * ↑(X ↑i) / 2 ^ 32 ∧ (↑j + ↑f) * (↑(r % 4294967296) * ↑(pool (lat u + ↑i)) / 2 ^ 32) < ↑(X (n + ↑i)) / ↑4
  have := lv_pos hu i
  --> this : 0 < lv u i
  grw [Nat.cast_div_le]
  --> ⊢ ↑((j + f) * (r % 4294967296)) / ↑4 / 2 ^ 28 * lv u i ≤ min (scaled lam (lane X 0) i) (lane X n i)
  simp [scaled, lane, lv] at e ⊢
  --> e : … < ↑lam / 4294967296 * ↑(X ↑i) / 2 ^ 32 ∧ … < ↑(X (n + ↑i)) / 4
  --> ⊢ (↑j + ↑f) * ↑(r % 4294967296) / 4 / 2 ^ 28 * ↑(pool (lat u + ↑i)) ≤ ↑lam / 2 ^ 62 * ↑(X ↑i) ∧ (↑j + ↑f) * ↑(r % 4294967296) / 4 / 2 ^ 28 * ↑(pool (lat u + ↑i)) ≤ ↑(X (n + ↑i))
  constructor <;> linarith

theorem track_above {g : ℕ} (hu : u < U) (hb : b < 2) (h : Above c u lam X) (A : ℕ)
    (hx : Rounds g (mat 0 (bit u) *ᵥ lane X 0) (lane Y 0)) (hy : Rounds g (mat 0 (bit u) *ᵥ lane X n) (lane Y n)) :
    Above (track u b g c lam A) (nx u b) A Y := by
  obtain ⟨s, s0, s1, s2, hs⟩ : ∃ s : ℝ, 0 ≤ s ∧ s ≤ 1 ∧ s * lam ≤ A ∧
      (c * factor u b / 268435456 * (min A lam / 1099511627776) / (lam / 1099511627776 + 1) : ℕ) ≤ s * c * factor u b / 2 ^ 28 := by
    refine ⟨(min A lam / 2 ^ 40 : ℕ) / (lam / 2 ^ 40 + 1 : ℕ), by positivity,
      div_le_one_of_le₀ (Nat.cast_le.2 (by omega)) (by positivity), ?_, ?_⟩
    --> ⊢ ↑(min A lam / 2 ^ 40) / ↑(lam / 2 ^ 40 + 1) * ↑lam ≤ ↑A
    · rw [div_mul_eq_mul_div, div_le_iff₀ (by positivity), ← Nat.cast_mul, ← Nat.cast_mul, Nat.cast_le]
      --> ⊢ min A lam / 2 ^ 40 * lam ≤ A * (lam / 2 ^ 40 + 1)
      calc _ ≤ min A lam / 2 ^ 40 * (2 ^ 40 * (lam / 2 ^ 40 + 1)) := by gcongr _ * ?_; /-> ⊢ lam ≤ 2 ^ 40 * (lam / 2 ^ 40 + 1) -/ omega
        _ ≤ _ := by rw [← mul_assoc]; gcongr ?_ * _; /-> ⊢ min A lam / 2 ^ 40 * 2 ^ 40 ≤ A -/ omega
    --> ⊢ … ≤ ↑(min A lam / 2 ^ 40) / ↑(lam / 2 ^ 40 + 1) * ↑c * ↑(factor u b) / 2 ^ 28
    · grw [Nat.cast_div_le, Nat.cast_mul, Nat.cast_div_le (m := _ * _)]
      --> ⊢ ↑(c * factor u b) / ↑268435456 * ↑(min A lam / 1099511627776) / ↑(lam / 1099511627776 + 1) ≤ …
      exact le_of_eq (by push_cast; /-> ⊢ ↑c * ↑(factor u b) / 268435456 * ↑(min A lam / 1099511627776) / (↑(lam / 1099511627776) + 1) = ↑(min A lam / 1099511627776) / (↑(lam / 1099511627776) + 1) * ↑c * ↑(factor u b) / 2 ^ 28 -/ ring)
  unfold track
  --> ⊢ Above (g * (c * factor u b / 268435456 * (min A lam / 1099511627776) / (lam / 1099511627776 + 1) - (A / 4611686018427387904 + 1) * noise0 (nx u b))) (nx u b) A Y
  generalize _ / (lam / 1099511627776 + 1) = e at *
  --> e : ℕ;  hs : ↑e ≤ s * ↑c * ↑(factor u b) / 2 ^ 28
  --> ⊢ Above (g * (e - (A / 4611686018427387904 + 1) * noise0 (nx u b))) (nx u b) A Y
  have l := le_ceiling A (y := 4611686018427387904)
  --> l : ↑A / ↑4611686018427387904 ≤ ↑(A / 4611686018427387904) + 1
  generalize A / 4611686018427387904 = L at *
  --> L : ℕ;  l : ↑A / ↑4611686018427387904 ≤ ↑L + 1
  --> ⊢ Above (g * (e - (L + 1) * noise0 (nx u b))) (nx u b) A Y
  rcases le_total e ((L + 1) * noise0 (nx u b)) with k | k
  --> k : e ≤ (L + 1) * noise0 (nx u b)
  · simpa [k] using Above.zero
  --> k : (L + 1) * noise0 (nx u b) ≤ e
  intro i
  --> i : Fin n
  --> ⊢ ↑(g * (e - (L + 1) * noise0 (nx u b))) / 2 ^ 28 * lv (nx u b) i ≤ min (scaled A (lane Y 0) i) (lane Y n i)
  have l0 := lv_pos (nx_lt hu hb) i
  --> l0 : 0 < lv (nx u b) i
  have key {x y : Vec} {a : ℝ} (a0 : 0 ≤ a) (a1 : a ≤ L + 1) (h : ∀ j, s * (c / 2 ^ 28 * lv u j) ≤ a * x j)
      (r : Rounds g (mat 0 (bit u) *ᵥ x) y) : (g * (e - (L + 1) * noise0 (nx u b)) : ℕ) / 2 ^ 28 * lv (nx u b) i ≤ a * y i := by
    have m : (mat 0 (bit u) *ᵥ s • (c / 2 ^ 28 : ℝ) • lv u) i ≤ (mat 0 (bit u) *ᵥ a • x) i :=
      dotProduct_le_dotProduct_of_nonneg_left h (mat_nonneg _ _ i)
    simp only [Matrix.mulVec_smul, Pi.smul_apply, smul_eq_mul] at m
    --> m : s * (↑c / 2 ^ 28 * (mat 0 (bit u) *ᵥ lv u) i) ≤ a * (mat 0 (bit u) *ᵥ x) i
    push_cast [k]
    --> ⊢ ↑g * (↑e - (↑L + 1) * ↑(noise0 (nx u b))) / 2 ^ 28 * lv (nx u b) i ≤ a * y i
    have r := (r i).2
    --> r : ↑g * (mat 0 (bit u) *ᵥ x) i ≤ y i + ↑g * errs i
    have := g.cast_nonneg (α := ℝ)
    --> this : 0 ≤ ↑g
    generalize (g : ℝ) = g at *
    --> hx : Rounds g✝ (mat 0 (bit u) *ᵥ lane X 0) (lane Y 0)
    --> hy : Rounds g✝ (mat 0 (bit u) *ᵥ lane X n) (lane Y n);  r✝ : Rounds g✝ (mat 0 (bit u) *ᵥ x) y;  g : ℝ
    --> r : g * (mat 0 (bit u) *ᵥ x) i ≤ y i + g * errs i;  this : 0 ≤ g
    --> ⊢ g * (↑e - (↑L + 1) * ↑(noise0 (nx u b))) / 2 ^ 28 * lv (nx u b) i ≤ a * y i
    linear_combination g * m + a * r + g * s * c / 2 ^ 28 * lv_step hu hb i + a * g * errs_le (nx_lt hu hb) i +
      g * lv (nx u b) i / 2 ^ 28 * hs + g * lv (nx u b) i / 2 ^ 28 * noise0 (nx u b) * a1
  have p (a j) : 0 ≤ lane X a j := Nat.cast_nonneg _
  refine le_min (key (by positivity) (by push_cast at l; linarith) (fun j => ?_) hx)
    ((key zero_le_one (by simp) (fun j => ?_) hy).trans_eq (one_mul _))
  --> j : Fin n  ⊢ s * (↑c / 2 ^ 28 * lv u j) ≤ ↑A / 2 ^ 62 * lane X 0 j
  · have := p 0 j
    --> this : 0 ≤ lane X 0 j
    grw [h j, min_le_left, ← s2]
    --> ⊢ s * scaled lam (lane X 0) j ≤ s * ↑lam / 2 ^ 62 * lane X 0 j
    exact le_of_eq (by dsimp [scaled]; /-> ⊢ s * (↑lam / 2 ^ 62 * lane X 0 j) = s * ↑lam / 2 ^ 62 * lane X 0 j -/ ring)
  --> j : Fin n  ⊢ s * (↑c / 2 ^ 28 * lv u j) ≤ 1 * lane X n j
  · have := p n j
    --> this : 0 ≤ lane X n j
    grw [h j, min_le_right, s1]

-- Left out here: 11 repetitive declarations (Mean, const, mono, …, chernoff).
end RD
namespace RD
open Finset Real Numerics Chance

def Enc (r : ℕ) (W : ℝ) (T : Bool → ℝ) : Prop := ∃ N : ℝ, W = T false + 2 ^ 63 * N ∧ (2 ^ 60 ≤ N ∨ ∃ k : ℕ, N = k) ∧
  |T false| ≤ 10 ^ 6 * N ∧ 2 ^ 27 * (T true + if r = 0 then 0 else T false) ≤ N

variable {r lin : ℕ} {x y a b : ℝ} {S T β β' : Bool → ℝ} {W W' : Draw → ℝ}

theorem Enc.zero : Enc r 0 0 := ⟨0, by simp, .inr ⟨0, by simp⟩, by simp⟩

theorem Enc.add : Enc r x S → Enc r y T → Enc r (x + y) (S + T)
  | ⟨M, a1, a2, a3, a4⟩, ⟨N, b1, b2, b3, b4⟩ => by
    --> ⊢ Enc r (x + y) (S + T)
    refine ⟨M + N, by dsimp; linarith, ?_, (abs_add_le _ _).trans (by linarith), by dsimp; /-> ⊢ 2 ^ 27 * (S true + T true + if r = 0 then 0 else S false + T false) ≤ M + N -/ split_ifs at * <;> linarith⟩
    --> ⊢ 2 ^ 60 ≤ M + N ∨ ∃ k, M + N = ↑k
    obtain a | ⟨m, rfl⟩ := a2
    --> a : 2 ^ 60 ≤ M
    · exact .inl (by linarith [abs_nonneg (T false)])
    --> m : ℕ;  a1 : x = S false + 2 ^ 63 * ↑m;  a3 : |S false| ≤ 10 ^ 6 * ↑m
    --> a4 : 2 ^ 27 * (S true + if r = 0 then 0 else S false) ≤ ↑m  ⊢ 2 ^ 60 ≤ ↑m + N ∨ ∃ k, ↑m + N = ↑k
    obtain b | ⟨k, rfl⟩ := b2
    --> b : 2 ^ 60 ≤ N
    · exact .inl (by linarith [abs_nonneg (S false)])
    --> k : ℕ;  b1 : y = T false + 2 ^ 63 * ↑k;  b3 : |T false| ≤ 10 ^ 6 * ↑k
    --> b4 : 2 ^ 27 * (T true + if r = 0 then 0 else T false) ≤ ↑k
    --> ⊢ 2 ^ 60 ≤ ↑m + ↑k ∨ ∃ k_1, ↑m + ↑k = ↑k_1
    · exact .inr ⟨m + k, by simp⟩

theorem Enc.pack (r : ℕ) (x y : ℝ) : Enc r (pack r x y) (cond · y x) := by
  have this (x k y) : x ≤ above x k y ∧ (2 ^ 60 ≤ above x k y ∨ ∃ m : ℕ, above x k y = m) := by
    fun_induction above
    --> y : ℝ
    --> ⊢ x ≤ max x 1152921504606846976 ∧ (2 ^ 60 ≤ max x 1152921504606846976 ∨ ∃ m, max x 1152921504606846976 = ↑m)
    · norm_num
    --> y : ℝ;  h✝¹ : ¬k✝ = 0;  h✝ : x < ↑y✝  ⊢ x ≤ ↑y✝ ∧ (2 ^ 60 ≤ ↑y✝ ∨ ∃ m, ↑y✝ = ↑m)
    · exact ⟨le_of_lt ‹_›, by simp⟩
    --> y : ℝ;  h✝¹ : ¬k✝ = 0;  h✝ : ¬x < ↑y✝
    --> ih1✝ : x ≤ above x (k✝ - 1) (y✝ + y✝ / 2 + 1) ∧ (2 ^ 60 ≤ above x (k✝ - 1) (y✝ + y✝ / 2 + 1) ∨ ∃ m, above x (k✝ - 1) (y✝ + y✝ / 2 + 1) = ↑m)
    --> ⊢ x ≤ above x (k✝ - 1) (y✝ + y✝ / 2 + 1) ∧ (2 ^ 60 ≤ above x (k✝ - 1) (y✝ + y✝ / 2 + 1) ∨ ∃ m, above x (k✝ - 1) (y✝ + y✝ / 2 + 1) = ↑m)
    · assumption
  have ⟨h, g⟩ := this (max (|x| * 0.000001) (134217728 * if r = 0 then y else y + x)) 100 1
  --> h : max (|x| * 1e-6) (134217728 * if r = 0 then y else y + x) ≤ above (max (|x| * 1e-6) (134217728 * if r = 0 then y else y + x)) 100 1
  --> g : 2 ^ 60 ≤ above (max (|x| * 1e-6) (134217728 * if r = 0 then y else y + x)) 100 1 ∨ ∃ m, above (max (|x| * 1e-6) (134217728 * if r = 0 then y else y + x)) 100 1 = ↑m
  rw [max_le_iff] at h
  --> h : |x| * 1e-6 ≤ … ∧ (134217728 * if r = 0 then y else y + x) ≤ above (max (|x| * 1e-6) (134217728 * if r = 0 then y else y + x)) 100 1
  refine ⟨_, by norm_num [Numerics.pack], g, by dsimp; linarith, le_trans ?_ h.2⟩
  --> ⊢ 2 ^ 27 * ((fun x_1 => bif x_1 then y else x) true + if r = 0 then 0 else (fun x_1 => bif x_1 then y else x) false) ≤ 134217728 * if r = 0 then y else y + x
  split <;> norm_num

theorem Enc.accept (h : accept r x = 1) (hB : 0 < budget r) (j : Bool) :
    Enc r x T → T j + 20.73 ≤ cond j (most2 r) (most1 r) / budget r
  | ⟨N, e, a2, a3, a4⟩ => by
    --> ⊢ T j + 20.73 ≤ (bif j then most2 r else most1 r) / budget r
    have ⟨h1, h2, h3, h4⟩ := one_ne_zero.ite_eq_left_iff.1 h
    --> h1 : decode (x / 9223372036854775808 + 0.5) 40 0 ≤ 1099511627776
    --> h2 : |x - 9223372036854775808 * ↑(decode (x / 9223372036854775808 + 0.5) 40 0)| ≤ 1152921504606846976
    --> h3 : (x - 9223372036854775808 * ↑(decode (x / 9223372036854775808 + 0.5) 40 0)) * budget r + 20.73 * budget r ≤ most1 r
    --> h4 : (↑(decode (x / 9223372036854775808 + 0.5) 40 0) / 134217728 - if r = 0 then 0 else x - 9223372036854775808 * ↑(decode (x / 9223372036854775808 + 0.5) 40 0)) * budget r + 20.73 * budget r ≤ most2 r
    generalize decode _ _ _ = M at *
    --> M : ℕ;  h1 : M ≤ 1099511627776;  h2 : |x - 9223372036854775808 * ↑M| ≤ 1152921504606846976
    --> h3 : (x - 9223372036854775808 * ↑M) * budget r + 20.73 * budget r ≤ most1 r
    --> h4 : (↑M / 134217728 - if r = 0 then 0 else x - 9223372036854775808 * ↑M) * budget r + 20.73 * budget r ≤ most2 r
    rw [abs_le] at a3 h2
    --> a3 : -(10 ^ 6 * N) ≤ T false ∧ T false ≤ 10 ^ 6 * N
    --> h2 : -1152921504606846976 ≤ x - 9223372036854775808 * ↑M ∧ x - 9223372036854775808 * ↑M ≤ 1152921504606846976
    rify at h1
    --> h1 : ↑M ≤ 1099511627776
    obtain ⟨k, rfl⟩ := a2.resolve_left (by linarith)
    --> k : ℕ;  e : x = T false + 2 ^ 63 * ↑k;  a2 : 2 ^ 60 ≤ ↑k ∨ ∃ k_1, ↑k = ↑k_1
    --> a3 : -(10 ^ 6 * ↑k) ≤ T false ∧ T false ≤ 10 ^ 6 * ↑k
    --> a4 : 2 ^ 27 * (T true + if r = 0 then 0 else T false) ≤ ↑k
    obtain rfl : k = M := by apply le_antisymm <;> rw [← Nat.lt_add_one_iff] <;> rify <;> linarith
    rw [le_div_iff₀ hB]
    --> ⊢ (T j + 20.73) * budget r ≤ bif j then most2 r else most1 r
    subst e
    --> h : Numerics.accept r (T false + 2 ^ 63 * ↑k) = 1
    --> h2 : -1152921504606846976 ≤ T false + 2 ^ 63 * ↑k - 9223372036854775808 * ↑k ∧ T false + 2 ^ 63 * ↑k - 9223372036854775808 * ↑k ≤ 1152921504606846976
    --> h3 : (T false + 2 ^ 63 * ↑k - 9223372036854775808 * ↑k) * budget r + 20.73 * budget r ≤ most1 r
    --> h4 : (↑k / 134217728 - if r = 0 then 0 else T false + 2 ^ 63 * ↑k - 9223372036854775808 * ↑k) * budget r + 20.73 * budget r ≤ most2 r
    cases j <;> dsimp
    --> ⊢ (T false + 20.73) * budget r ≤ most1 r
    · linarith
    --> ⊢ (T true + 20.73) * budget r ≤ most2 r
    · have := mul_le_mul_of_nonneg_left a4 hB.le
      --> this : budget r * (2 ^ 27 * (T true + if r = 0 then 0 else T false)) ≤ budget r * ↑k
      split_ifs at this h4 <;> linarith

def Out (r : ℕ) (W : Draw → ℝ) (β : Bool → ℝ) : Prop :=
  ∃ T : Draw → Bool → ℝ, (∀ d, Enc r (W d) (T d)) ∧ ∀ j, Mean (fun d => exp (-T d j)) (β j)

theorem Out.mono (h : Out r W β) (g : ∀ j, β j ≤ β' j) : Out r W β' :=
  h.imp fun _ h => ⟨h.1, fun j => (h.2 j).mono (fun _ => le_rfl) (g j)⟩

theorem Out.nonneg (h : Out r W β) (j : Bool) : 0 ≤ β j := (h.choose_spec.2 j).1

theorem Out.sum {s : Finset ℕ} {W : ℕ → Draw → ℝ} {y : ℕ → Bool → ℝ} (h : ∀ i ∈ s, Out r (W i) fun j => exp (-y i j)) :
    Out r (fun d => ∑ i ∈ s, W i (part d i)) fun j => exp (-∑ i ∈ s, y i j) := by
  choose! T e m using h
  --> T : ℕ → Draw → Bool → ℝ;  e : ∀ i ∈ s, ∀ (d : Draw), Enc r (W i d) (T i d)
  --> m : ∀ i ∈ s, ∀ (j : Bool), Mean (fun d => rexp (-T i d j)) ((fun j => rexp (-y i j)) j)
  refine ⟨fun d => ∑ i ∈ s, T i (part d i), fun d => ?_, fun j => ?_⟩
  --> d : Draw  ⊢ Enc r ((fun d => ∑ i ∈ s, W i (part d i)) d) ((fun d => ∑ i ∈ s, T i (part d i)) d)
  · clear m
    induction s using Finset.cons_induction with
    --> e : ∀ i ∈ ∅, ∀ (d : Draw), Enc r (W i d) (T i d)
    --> ⊢ Enc r ((fun d => ∑ i ∈ ∅, W i (part d i)) d) ((fun d => ∑ i ∈ ∅, T i (part d i)) d)
    | empty => exact .zero
    --> i : ℕ;  hi : i ∉ s
    --> ih : (∀ i ∈ s, ∀ (d : Draw), Enc r (W i d) (T i d)) → Enc r ((fun d => ∑ i ∈ s, W i (part d i)) d) ((fun d => ∑ i ∈ s, T i (part d i)) d)
    --> e : ∀ i_1 ∈ cons i s hi, ∀ (d : Draw), Enc r (W i_1 d) (T i_1 d)
    --> ⊢ Enc r ((fun d => ∑ i ∈ cons i s hi, W i (part d i)) d) ((fun d => ∑ i ∈ cons i s hi, T i (part d i)) d)
    | cons i s hi ih => simpa [hi] using (e i (by simp) _).add (ih fun j hj => e j (by simp [hj]))
  --> j : Bool
  --> ⊢ Mean (fun d => rexp (-(fun d => ∑ i ∈ s, T i (part d i)) d j)) ((fun j => rexp (-∑ i ∈ s, y i j)) j)
  · simp only [Finset.sum_apply, ← sum_neg_distrib, exp_sum]
    --> ⊢ Mean (fun d => ∏ x ∈ s, rexp (-T x (part d x) j)) (∏ x ∈ s, rexp (-y x j))
    exact .prod (f := fun i d => exp (-T i d j)) (fun _ _ _ => (exp_pos _).le) (m · · j)

theorem mean_pick {g : ℕ → ℝ} (hg : ∀ s, 0 ≤ g s) {c : ℝ} (hc : (if lin = 0 then a * b else 0) = c)
    (c0 : 0 ≤ c) (ca : c ≤ a) (cb : c ≤ b) (c1 : a + b - c ≤ 1) :
    Mean (fun d => g (pick (uniform d 0) lin a b)) ((1 - a - b + c) * g 0 + (a - c) * g 1 + (b - c) * g 2 + c * g 3) := by
  have m (s x y) (h : x ≤ y) := (Mean.between 0 h).mul (hg s)
  --> m : ∀ (s : ℕ) (x y : ℝ), x ≤ y → Mean (fun d => g s * if x ≤ uniform d 0 ∧ uniform d 0 ≤ y then 1 else 0) (g s * (y - x))
  refine ((((m 1 0 (a - c) (by linarith)).add (m 3 (a - c) a (by linarith))).add (m 2 a (a + b - c) (by linarith))).add
    (m 0 _ _ c1)).mono (fun d => ?_) (by linarith)
  --> d : Draw
  --> ⊢ g (pick (uniform d 0) lin a b) ≤ (((g 1 * if 0 ≤ uniform d 0 ∧ uniform d 0 ≤ a - c then 1 else 0) + g 3 * if a - c ≤ uniform d 0 ∧ uniform d 0 ≤ a then 1 else 0) + g 2 * if a ≤ uniform d 0 ∧ uniform d 0 ≤ a + b - c then 1 else 0) + g 0 * if a + b - c ≤ uniform d 0 ∧ uniform d 0 ≤ 1 then 1 else 0
  have ⟨_, _⟩ := uniform_mem d 0
  --> left✝ : 0 ≤ uniform d 0;  right✝ : uniform d 0 ≤ 1
  have p (s) (p : Prop) [Decidable p] : 0 ≤ g s * if p then 1 else 0 := mul_nonneg (hg s) (by positivity)
  simp only [pick, hc, apply_ite g]
  --> ⊢ (if uniform d 0 < a - c then g 1 else if uniform d 0 < a then g 3 else if uniform d 0 < a + b - c then g 2 else g 0) ≤ …
  generalize uniform d 0 = x at *
  --> x : ℝ;  left✝ : 0 ≤ x;  right✝ : x ≤ 1
  --> ⊢ (if x < a - c then g 1 else if x < a then g 3 else if x < a + b - c then g 2 else g 0) ≤ (((g 1 * if 0 ≤ x ∧ x ≤ a - c then 1 else 0) + g 3 * if a - c ≤ x ∧ x ≤ a then 1 else 0) + g 2 * if a ≤ x ∧ x ≤ a + b - c then 1 else 0) + g 0 * if a + b - c ≤ x ∧ x ≤ 1 then 1 else 0
  have := p 1 (0 ≤ x ∧ x ≤ a - c)
  --> this : 0 ≤ g 1 * if 0 ≤ x ∧ x ≤ a - c then 1 else 0
  have := p 3 (a - c ≤ x ∧ x ≤ a)
  --> this : 0 ≤ g 3 * if a - c ≤ x ∧ x ≤ a then 1 else 0
  have := p 2 (a ≤ x ∧ x ≤ a + b - c)
  --> this : 0 ≤ g 2 * if a ≤ x ∧ x ≤ a + b - c then 1 else 0
  have := p 0 (a + b - c ≤ x ∧ x ≤ 1)
  --> this : 0 ≤ g 0 * if a + b - c ≤ x ∧ x ≤ 1 then 1 else 0
  clear m hg hc p
  simp only [mul_ite, mul_one, mul_zero] at *
  --> this✝² : 0 ≤ if 0 ≤ x ∧ x ≤ a - c then g 1 else 0;  this✝¹ : 0 ≤ if a - c ≤ x ∧ x ≤ a then g 3 else 0
  --> this✝ : 0 ≤ if a ≤ x ∧ x ≤ a + b - c then g 2 else 0
  --> this : 0 ≤ if a + b - c ≤ x ∧ x ≤ 1 then g 0 else 0
  --> ⊢ … ≤ (((if 0 ≤ x ∧ x ≤ a - c then g 1 else 0) + if a - c ≤ x ∧ x ≤ a then g 3 else 0) + if a ≤ x ∧ x ≤ a + b - c then g 2 else 0) + if a + b - c ≤ x ∧ x ≤ 1 then g 0 else 0
  grind

theorem Out.pick {L : ℕ → ℝ} {T : ℕ → Bool → ℝ} (hL : ∀ s ≠ 4, Enc r (L s) (T s)) (h : Out r W β) (h' : Out r W' β')
    {c : ℝ} (hc : (if lin = 0 then a * b else 0) = c) (c0 : 0 ≤ c) (ca : c ≤ a) (cb : c ≤ b) (c1 : a + b - c ≤ 1) :
    Out r (fun d => let s := pick (uniform (part d 2) 0) lin a b
      L s + (if s % 2 = 1 then W (part d 0) else 0) + if s / 2 = 1 then W' (part d 1) else 0) fun j =>
      (1 - a - b + c) * exp (-T 0 j) + (a - c) * exp (-T 1 j) * β j + (b - c) * exp (-T 2 j) * β' j + c * exp (-T 3 j) * β j * β' j := by
  obtain ⟨S, e, m⟩ := h
  --> S : Draw → Bool → ℝ;  e : ∀ (d : Draw), Enc r (W d) (S d)
  --> m : ∀ (j : Bool), Mean (fun d => rexp (-S d j)) (β j)
  obtain ⟨S', e', m'⟩ := h'
  --> S' : Draw → Bool → ℝ;  e' : ∀ (d : Draw), Enc r (W' d) (S' d)
  --> m' : ∀ (j : Bool), Mean (fun d => rexp (-S' d j)) (β' j)
  let way (d) := Numerics.pick (uniform d 0) lin a b
  have lt (d) : way d < 4 := by simp only [way, Numerics.pick, hc]; /-> ⊢ (if uniform d 0 < a - c then 1 else if uniform d 0 < a then 3 else if uniform d 0 < a + b - c then 2 else 0) < 4 -/ split_ifs <;> simp
  have opt (p : Prop) [Decidable p] {x S} (h : Enc r x S) : Enc r (if p then x else 0) (if p then S else 0) := by
    split
    --> h✝ : p  ⊢ Enc r x S
    exacts [h, .zero]
  refine ⟨_, fun d => ((hL _ (lt _).ne).add (opt _ (e _))).add (opt _ (e' _)), fun j => ?_⟩
  --> j : Bool
  --> ⊢ Mean (fun d => rexp (-((T (way (part d 2)) + if … % 2 = 1 then S (part d 0) else 0) + if Numerics.pick (uniform (part d 2) 0) lin a b / 2 = 1 then S' (part d 1) else 0) j)) ((fun j => …) j)
  let g (s t) := if t = s then exp (-T s j) else 0
  let f (s i d) := if i = 2 then g s (way d) else if s / (i + 1) % 2 = 1 then exp (-(if i = 0 then S else S') d j) else 1
  refine (Mean.sum (s := range 4) fun s _ => Mean.prod (s := range 3) (f := f s) (c := fun i =>
    if i = 2 then (1 - a - b + c) * g s 0 + (a - c) * g s 1 + (b - c) * g s 2 + c * g s 3 else
      if s / (i + 1) % 2 = 1 then (if i = 0 then β else β') j else 1) (fun _ _ _ => by positivity) fun i _ => ?m).mono (fun d => ?d) ?b
  --> s : ℕ;  x✝¹ : s ∈ range 4;  i : ℕ;  x✝ : i ∈ range 3
  --> ⊢ Mean (f s i) (if i = 2 then (1 - a - b + c) * g s 0 + (a - c) * g s 1 + (b - c) * g s 2 + c * g s 3 else if s / (i + 1) % 2 = 1 then (if i = 0 then β else β') j else 1)
  case m =>
    unfold f
    --> ⊢ Mean (fun d => if i = 2 then g s (way d) else if s / (i + 1) % 2 = 1 then rexp (-(if i = 0 then S else S') d j) else 1) …
    split_ifs
    --> h✝ : i = 2
    --> ⊢ Mean (fun d => g s (way d)) ((1 - a - b + c) * g s 0 + (a - c) * g s 1 + (b - c) * g s 2 + c * g s 3)
    exacts [mean_pick (fun _ => by positivity) hc c0 ca cb c1, m j, m' j, .const zero_le_one]
  --> d : Draw  ⊢ … ≤ ∑ i ∈ range 4, ∏ i_1 ∈ range 3, f i i_1 (part d i_1)
  case d =>
    have := lt (part d 2)
    --> this : way (part d 2) < 4
    simp [sum_range_succ, prod_range_succ, f, way] at this ⊢
    --> this : Numerics.pick (uniform (part d 2) 0) lin a b < 4  ⊢ (long)
    generalize Numerics.pick _ _ _ _ = s at *
    --> s : ℕ;  this : s < 4
    --> ⊢ rexp (-(if s / 2 = 1 then S' (part d 1) else 0) j + (-(if s % 2 = 1 then S (part d 0) else 0) j + -T s j)) ≤ g 0 s + rexp (-S (part d 0) j) * g 1 s + rexp (-S' (part d 1) j) * g 2 s + rexp (-S (part d 0) j) * rexp (-S' (part d 1) j) * g 3 s
    interval_cases s <;> simp [g, exp_add]
    --> this : 3 < 4
    --> ⊢ rexp (-S' (part d 1) j) * (rexp (-S (part d 0) j) * rexp (-T 3 j)) ≤ … * rexp (-T 3 j)
    linarith
  --> ⊢ (∑ i ∈ range 4, ∏ i_1 ∈ range 3, if i_1 = 2 then (1 - a - b + c) * g i 0 + (a - c) * g i 1 + (b - c) * g i 2 + c * g i 3 else if i / (i_1 + 1) % 2 = 1 then (if i_1 = 0 then β else β') j else 1) ≤ … j
  simp [sum_range_succ, prod_range_succ, g]
  --> ⊢ (1 - a - b + c) * rexp (-T 0 j) + β j * ((a - c) * rexp (-T 1 j)) + β' j * ((b - c) * rexp (-T 2 j)) + β j * β' j * (c * rexp (-T 3 j)) ≤ …
  linarith

abbrev Game := ℝ → ℕ → ℝ → ℝ → Draw → ℝ

def limit (r : ℕ) (V : ℝ) (j : Bool) : ℝ := cond j (V / wide r) V
def fair (lin : ℕ) (z y : ℝ) : ℝ := if lin = 0 then exp (-y) else z - y

/-- `go om lin z z'` estimates `om * y`, where `y ≤ limit r V`. -/
def Plays (r : ℕ) (go : Game) (y : Bool → ℝ) (V : ℝ) : Prop := ∀ om lin z z', 0 < om →
  (lin ≠ 0 → ∀ j, limit r (om * V) j < cond j z' z) → Out r (go om lin z z') fun j => fair lin (cond j z' z) (om * y j)

def down (go : Game) (lin : ℕ) (zz z z' V om : ℝ) : Draw → ℝ := go (max om (zz / V)) (if lin = 0 ∧ zz < om * V then 0 else 1) z z'

theorem Plays.down {go : Game} {y : Bool → ℝ} {zz z z' V om : ℝ} (h : Plays r go y V) (V0 : 0 < V) (o0 : 0 < om) (z0 : 0 < zz)
    (hz : ∀ j, limit r zz j < cond j z' z) (h0 : lin = 0 → z = 1 ∧ z' = 1) (h1 : lin ≠ 0 → om * V ≤ zz) :
    ∃ β, Out r (down go lin zz z z' V om) β ∧ ∀ j,
      (1 - min (om * V / zz) 1) * cond j z' z + min (om * V / zz) 1 * β j ≤ fair lin (cond j z' z) (om * y j) := by
  unfold RD.down
  --> ⊢ ∃ β, Out r (go (max om (zz / V)) (if lin = 0 ∧ zz < om * V then 0 else 1) z z') β ∧ …
  split_ifs with c
  --> c : lin = 0 ∧ zz < om * V  ⊢ ∃ β, Out r (go (max om (zz / V)) 0 z z') β ∧ …
  · rw [max_eq_left ((div_le_iff₀ V0).2 c.2.le), min_eq_right ((one_le_div z0).2 c.2.le)]
    --> ⊢ ∃ β, Out r (go om 0 z z') β ∧ ∀ (j : Bool), ((1 - 1) * bif j then z' else z) + 1 * β j ≤ …
    exact ⟨_, h _ _ _ _ o0 (by simp), by simp [c.1]⟩
  --> c : ¬(lin = 0 ∧ zz < om * V)  ⊢ ∃ β, Out r (go (max om (zz / V)) 1 z z') β ∧ …
  have : om * V ≤ zz := by grind
  rw [max_eq_right ((le_div_iff₀ V0).2 this), min_eq_left ((div_le_one z0).2 this)]
  --> ⊢ ∃ β, Out r (go (zz / V) 1 z z') β ∧ ∀ (j : Bool), ((1 - om * V / zz) * bif j then z' else z) + om * V / zz * β j ≤ …
  refine ⟨_, h _ _ _ _ (by positivity) fun _ => by rwa [div_mul_cancel₀ _ V0.ne'], fun j => ?_⟩
  --> j : Bool  ⊢ … + om * V / zz * fair 1 (bif j then z' else z) (zz / V * y j) ≤ …
  refine le_of_eq_of_le (b := cond j z' z - om * y j) (by rw [fair, if_neg one_ne_zero]; field) ?_
  --> ⊢ (bif j then z' else z) - om * y j ≤ fair lin (bif j then z' else z) (om * y j)
  by_cases e : lin = 0
  --> e : lin = 0
  · simpa [fair, h0 e, e] using one_sub_le_exp_neg (om * y j)
  --> e : ¬lin = 0
  · simp [fair, e]

def play (r k : ℕ) (W0 W1 V0 V1 V x x' : ℝ) (go0 go1 : Game) : Game := fun om lin z z' =>
  let y1 := if lin = 0 then 1 else z - x
  let y2 := if lin = 0 then 1 else z' - x'
  let y := min y1 (wide r * y2)
  let zz := max (room r * y) (if lin = 0 then 0 else om * 0.96 * V0 + om * 0.04 * V1)
  fun d => let way := if k = 0 ∨ W0 ≤ 0 ∨ W1 ≤ 0 ∨ zz ≤ 0 ∨ y ≤ zz then 4 else
             pick (uniform (part d 2) 0) lin (min (om * 0.96 * V0 / zz) 1) (min (om * 0.04 * V1 / zz) 1)
    «local» r way lin om V z z' x x' + (if way % 2 = 1 then down go0 lin zz y1 y2 V0 (om * 0.96) (part d 0) else 0) +
      if way / 2 = 1 then down go1 lin zz y1 y2 V1 (om * 0.04) (part d 1) else 0

theorem out_play {k : ℕ} {W0 W1 V0 V1 V x' om z z' : ℝ} {go0 go1 : Game} {t t0 t1 : Bool → ℝ} (o0 : 0 < om)
    (hz : lin ≠ 0 → ∀ j, limit r (om * V) j < cond j z' z) (ht : ∀ j, t j ≤ limit r V j)
    (h : k ≠ 0 → 0 < W0 → 0 < W1 → (0 < V0 ∧ Plays r go0 t0 V0) ∧ (0 < V1 ∧ Plays r go1 t1 V1) ∧
      ∀ j, om * t j ≤ cond j x' x + om * 0.96 * t0 j + om * 0.04 * t1 j) :
    Out r (play r k W0 W1 V0 V1 V x x' go0 go1 om lin z z') fun j => fair lin (cond j z' z) (om * t j) := by
  unfold play
  extract_lets y1 y2 y zz
  --> y1 y2 y zz : ℝ
  --> ⊢ Out r (fun d => have way := if k = 0 ∨ W0 ≤ 0 ∨ W1 ≤ 0 ∨ zz ≤ 0 ∨ y ≤ zz then 4 else pick (uniform (part d 2) 0) lin (min (om * 0.96 * V0 / zz) 1) (min (om * 4e-2 * V1 / zz) 1); («local» r way lin om V z z' x x' + if way % 2 = 1 then down go0 lin zz y1 y2 V0 (om * 0.96) (part d 0) else 0) + if way / 2 = 1 then down go1 lin zz y1 y2 V1 (om * 4e-2) (part d 1) else 0) …
  split_ifs with c
  --> c : k = 0 ∨ W0 ≤ 0 ∨ W1 ≤ 0 ∨ zz ≤ 0 ∨ y ≤ zz  ⊢ Out r (fun d => have way := 4; …) …
  · have le (j) : om * t j ≤ limit r (om * V) j := by grw [ht j]; /-> ⊢ om * limit r V j ≤ limit r (om * V) j -/ cases j <;> simp [limit, mul_div_assoc]
    have const (x y) : Out r (fun _ => pack r x y) _ := ⟨_, fun _ => .pack .., fun j => .const (exp_pos _).le⟩
    --> const : ∀ (x y : ℝ), Out r (fun x_1 => pack r x y) fun j => rexp (-bif j then y else x)
    by_cases e : lin = 0 <;> simp [«local», fair, e] <;> refine (const _ _).mono fun j => ?_ <;> grw [le j]
    --> e : lin = 0;  j : Bool  ⊢ rexp (-bif j then om * V / wide r else om * V) ≤ rexp (-limit r (om * V) j)
    · rfl
    --> e : ¬lin = 0;  j : Bool
    --> ⊢ rexp (-bif j then -log (z' - om * V / wide r) else -log (z - om * V)) ≤ (bif j then z' else z) - limit r (om * V) j
    · rw [← exp_log (sub_pos.2 (hz e j))]
      --> ⊢ … ≤ rexp (log ((bif j then z' else z) - limit r (om * V) j))
      cases j <;> simp [limit]
  --> c : ¬(k = 0 ∨ W0 ≤ 0 ∨ W1 ≤ 0 ∨ zz ≤ 0 ∨ y ≤ zz)  ⊢ Out r (fun d => have way := …; …) …
  push Not at c
  --> c : k ≠ 0 ∧ 0 < W0 ∧ 0 < W1 ∧ 0 < zz ∧ zz < y
  obtain ⟨⟨v0, p0⟩, ⟨v1, p1⟩, le⟩ := h c.1 c.2.1 c.2.2.1
  --> v0 : 0 < V0;  p0 : Plays r go0 t0 V0
  --> le : ∀ (j : Bool), om * t j ≤ (bif j then x' else x) + om * 0.96 * t0 j + om * 4e-2 * t1 j
  --> v1 : 0 < V1;  p1 : Plays r go1 t1 V1
  obtain ⟨-, -, -, z0, zy⟩ := c
  --> z0 : 0 < zz;  zy : zz < y
  have lt (j) : limit r zz j < cond j y2 y1 := by
    cases j
    --> ⊢ limit r zz false < bif false then y2 else y1
    exacts [(lt_min_iff.1 zy).1, (div_lt_iff₀' (by unfold wide; positivity)).2 (lt_min_iff.1 zy).2]
  have h0 (e : lin = 0) : y1 = 1 ∧ y2 = 1 := ⟨if_pos e, if_pos e⟩
  have h1 (e : lin ≠ 0) : y1 = z - x ∧ y2 = z' - x' ∧ _ ≤ zz := ⟨if_neg e, if_neg e, le_max_of_le_right (if_neg e).ge⟩
  --> h1 : lin ≠ 0 → y1 = z - x ∧ y2 = z' - x' ∧ om * 0.96 * V0 + om * 4e-2 * V1 ≤ zz
  clear_value zz y y1 y2
  have q0 : 0 < om * 0.96 * V0 := by positivity
  have q1 : 0 < om * 0.04 * V1 := by positivity
  obtain ⟨β, m0, l0⟩ := p0.down (om := om * 0.96) v0 (by positivity) z0 lt h0 fun e => by linarith [h1 e]
  --> β : Bool → ℝ;  m0 : Out r (down go0 lin zz y1 y2 V0 (om * 0.96)) β
  --> l0 : ∀ (j : Bool), ((1 - min (om * 0.96 * V0 / zz) 1) * bif j then y2 else y1) + min (om * 0.96 * V0 / zz) 1 * β j ≤ fair lin (bif j then y2 else y1) (om * 0.96 * t0 j)
  obtain ⟨β', m1, l1⟩ := p1.down (om := om * 0.04) v1 (by positivity) z0 lt h0 fun e => by linarith [h1 e]
  --> β' : Bool → ℝ;  m1 : Out r (down go1 lin zz y1 y2 V1 (om * 4e-2)) β'
  --> l1 : ∀ (j : Bool), ((1 - min (om * 4e-2 * V1 / zz) 1) * bif j then y2 else y1) + min (om * 4e-2 * V1 / zz) 1 * β' j ≤ fair lin (bif j then y2 else y1) (om * 4e-2 * t1 j)
  set a := min (om * 0.96 * V0 / zz) 1 with ha
  --> ⊢ Out r (fun d => have way := pick (uniform (part d 2) 0) lin a (min (om * 4e-2 * V1 / zz) 1); …) …
  set b := min (om * 0.04 * V1 / zz) 1 with hb
  --> ⊢ Out r (fun d => have way := pick (uniform (part d 2) 0) lin a b; …) …
  have a0 : 0 ≤ a := by positivity
  have b0 : 0 ≤ b := by positivity
  have a1 : 0 ≤ 1 - a := sub_nonneg.2 (min_le_right _ _)
  have b1 : 0 ≤ 1 - b := sub_nonneg.2 (min_le_right _ _)
  by_cases e : lin = 0
  --> e : lin = 0
  · refine (Out.pick (L := («local» r · lin om V z z' x x')) (fun s hs => by simpa [«local», hs, e] using Enc.pack r x x') m0 m1
      (T := fun _ => (cond · x' x)) (if_pos e) (mul_nonneg a0 b0) (by linarith [mul_nonneg a0 b1])
      (by linarith [mul_nonneg a1 b0]) (by linarith [mul_nonneg a1 b1])).mono fun j => ?_
    --> j : Bool
    --> ⊢ (1 - a - b + a * b) * rexp (-bif j then x' else x) + (a - a * b) * rexp (-bif j then x' else x) * β j + (b - a * b) * rexp (-bif j then x' else x) * β' j + a * b * rexp (-bif j then x' else x) * β j * β' j ≤ …
    simp only [fair, if_pos e, h0 e, Bool.cond_self] at l0 l1 ⊢
    --> l0 : ∀ (j : Bool), (1 - a) * 1 + a * β j ≤ rexp (-(om * 0.96 * t0 j))
    --> l1 : ∀ (j : Bool), (1 - b) * 1 + b * β' j ≤ rexp (-(om * 4e-2 * t1 j))  ⊢ … ≤ rexp (-(om * t j))
    have := m1.nonneg j
    --> this : 0 ≤ β' j
    grw [le j, neg_add, neg_add, exp_add, exp_add, ← l1 j, ← l0 j]
    --> ⊢ … ≤ rexp (-bif j then x' else x) * ((1 - a) * 1 + a * β j) * ((1 - b) * 1 + b * β' j)
    exact le_of_eq (by ring)
  --> e : ¬lin = 0
  obtain ⟨e1, e2, h1⟩ := h1 e
  --> e1 : y1 = z - x;  e2 : y2 = z' - x';  h1 : om * 0.96 * V0 + om * 4e-2 * V1 ≤ zz
  refine (Out.pick (L := («local» r · lin om V z z' x x')) (fun s hs => ?L) m0 m1
    (T := fun s => if s = 0 then (cond · (-log y2) (-log y1)) else 0) (if_neg e) le_rfl a0 b0 ?sum).mono fun j => ?_
  --> s : ℕ;  hs : s ≠ 4
  --> ⊢ Enc r («local» r s lin om V z z' x x') (if s = 0 then fun x => bif x then -log y2 else -log y1 else 0)
  case L => by_cases c : s = 0 <;> simp [«local», hs, e, c, e1, e2, Enc.pack, Enc.zero]
  --> ⊢ a + b - 0 ≤ 1
  case sum => grw [ha, hb, min_le_left, min_le_left, ← add_div, h1, sub_zero, div_self_le_one]
  --> j : Bool
  --> ⊢ (1 - a - b + 0) * rexp (-(if 0 = 0 then fun x => bif x then -log y2 else -log y1 else 0) j) + (a - 0) * rexp (-(if 1 = 0 then fun x => bif x then -log y2 else -log y1 else 0) j) * β j + (b - 0) * rexp (-(if 2 = 0 then fun x => bif x then -log y2 else -log y1 else 0) j) * β' j + 0 * rexp (-(if 3 = 0 then fun x => bif x then -log y2 else -log y1 else 0) j) * β j * β' j ≤ …
  have : exp (-cond j (-log y2) (-log y1)) = cond j y2 y1 := by
    rw [← exp_log ((lt j).trans' (by cases j <;> dsimp [limit, wide] <;> positivity))]
    --> ⊢ rexp (-bif j then -log y2 else -log y1) = rexp (log (bif j then y2 else y1))
    cases j <;> simp
  have e' : cond j y2 y1 = cond j z' z - cond j x' x := by cases j <;> assumption
  simp only [fair, if_neg e] at l0 l1 ⊢
  --> l0 : ∀ (j : Bool), ((1 - a) * bif j then y2 else y1) + a * β j ≤ (bif j then y2 else y1) - om * 0.96 * t0 j
  --> l1 : ∀ (j : Bool), ((1 - b) * bif j then y2 else y1) + b * β' j ≤ (bif j then y2 else y1) - om * 4e-2 * t1 j
  --> ⊢ (1 - a - b + 0) * rexp (-(if True then … else 0) j) + … + … + … ≤ (bif j then z' else z) - om * t j
  simp [this]
  --> ⊢ ((1 - a - b) * bif j then y2 else y1) + a * β j + b * β' j ≤ (bif j then z' else z) - om * t j
  linarith only [l0 j, l1 j, le j, e']

end RD

end
end

section -- Up.Values



/-! The true values of a node, their bounds, and how they depend on those of its children. -/
noncomputable section
namespace RD
open Finset Numerics
open scoped Matrix

def worth (p ρ : ℝ) (x y R : Vec) : ℝ := val p (ρ * 2 ^ 62 * ratio x y R)
def mean (p ρ : ℝ) (x y : Vec) (r k b : ℕ) : ℝ := E fun w => worth p ρ x y (Rb r k b w)

def truth (r root k b : ℕ) (X : ℕ → ℕ) (est : ℝ) (j : Bool) : ℝ :=
  let f r k := mean (share root) (scale 0 root) (lane X 0) (lane X n) r k b
  let y := mean (share root) (scale r root) (lane X (2 * n)) (lane X (3 * n)) r 0 b - f r k - est
  if r = 0 then cond j (gain * (|f 1 k - f 0 0| + |f 2 k - f 0 0|)) (f 0 0 - est) else cond j (-y) y

def Steps (r b g : ℕ) (X Y : ℕ → ℕ) : Prop :=
  let P r a := Rounds g (mat r b *ᵥ lane X a) (lane Y a)
  P 0 0 ∧ P 0 n ∧ (r ≠ 0 → P r (2 * n) ∧ P r (3 * n))

def costs (r root g v A B c : ℕ) (a Z : ℝ) : ℝ :=
  cost (share root) a g v A c Z + if r = 0 then 0 else cost (share root) (alpha (scale r root) B) g v B c Z

def Loose (c u lam : ℕ) (x y : Vec) (Z : ℝ) : Prop := u < U ∧ 0 < c ∧ ∃ m d, Boxes m d (scaled lam x) y ∧
  (∀ i, 199 / 200 * (c / 2 ^ 28) * lv u i ≤ m i) ∧ chi m d ⬝ᵥ wt u / (199 / 200 * (c / 2 ^ 28)) ≤ 1.2 * Z

variable {r root k b g c u M kap lam lam' c0 c1 u0 u1 : ℕ} {p ρ Z Z0 Z1 : ℝ} {x y x' y' m d : Vec} {X Y : ℕ → ℕ}

theorem Boxes.lam_pos (h : Boxes m d (scaled lam x) y) : 0 < lam :=
  Nat.pos_of_ne_zero fun e => by simpa [scaled, e] using (h 0).near.1

theorem worth_eq (h : 0 < lam) (p ρ : ℝ) (x y R : Vec) : worth p ρ x y R = val p (ρ * lam * ratio (scaled lam x) y R) := by
  rw [scaled, smul_ratio, worth]
  --> ⊢ val p (ρ * 2 ^ 62 * ratio x y R) = val p (ρ * ↑lam * (ratio x y R / (↑lam / 2 ^ 62)))
  field_simp

theorem bdd_val {R : W → Vec} (hR : ∀ w, Pos (R w)) (hx : Pos x) (hy : Pos y) (h : 0 < ρ) :
    Bdd fun w => val p (ρ * ratio x y (R w)) :=
  bdd_comp_ratio hR hx hy (fun x => val p (ρ * x)) fun x hx => by unfold val; /-> ⊢ ContinuousAt (fun x => Real.log (1 + ρ * x) - p * Real.log (ρ * x)) x -/ fun_prop (disch := positivity)

variable [Fact Facts]

theorem noise1_eq : noise1 u = 2 ^ 28 * errs ⬝ᵥ wt u := by
  simp only [noise1, dotProduct, sum_range, Nat.cast_sum, mul_sum, sum_div]
  --> ⊢ ∑ i, ws u * ↑(err ↑i * wv (wat u + ↑i)) / 65536 = ∑ i, 2 ^ 28 * (errs i * wt u i)
  exact sum_congr rfl fun i _ => by dsimp [wt, lane, errs]; push_cast; /-> i : Fin n;  x✝ : i ∈ univ  ⊢ ws u * (↑(err ↑i) * ↑(wv (wat u + ↑i))) / 65536 = 2 ^ 28 * (↑(err ↑i) * (ws u / 2 ^ 44 * ↑(wv (wat u + ↑i)))) -/ ring

theorem noise2_spec (hu : u < U) : 0 < noise2 u ∧ chi (lv u) errs ⬝ᵥ wt u ≤ (199 / 200 / 2 ^ 28 * noise2 u) ^ 2 := by
  have := ws_pos hu
  --> this : 0 < ws u
  have h0 : 0 < chi (lv u) errs ⬝ᵥ wt u := (wt_pos hu).dot fun i => div_pos (by unfold errs err; positivity) (lv_pos hu i)
  obtain ⟨s, e, h⟩ : ∃ s, noise2 u = 1.02 * √s ∧ 2 ^ 56 * chi (lv u) errs ⬝ᵥ wt u ≤ s := by
    refine ⟨_, rfl, ?_⟩
    --> ⊢ 2 ^ 56 * chi (lv u) errs ⬝ᵥ wt u ≤ ws u * ↑(∑ i ∈ range n, (err i * err i * 281474976710656 / pool (lat u + i) + 1) * wv (wat u + i)) / 68719476736
    push_cast [sum_range, dotProduct, mul_sum, sum_div]
    --> ⊢ ∑ i, 2 ^ 56 * (chi (lv u) errs i * wt u i) ≤ ∑ i, ws u * ((↑(err ↑i * err ↑i * 281474976710656 / pool (lat u + ↑i)) + 1) * ↑(wv (wat u + ↑i))) / 68719476736
    gcongr 1
    --> i : Fin n;  a✝ : i ∈ univ
    --> ⊢ 2 ^ 56 * (chi (lv u) errs i * wt u i) ≤ ws u * ((↑(err ↑i * err ↑i * 281474976710656 / pool (lat u + ↑i)) + 1) * ↑(wv (wat u + ↑i))) / 68719476736
    grw [← le_ceiling _ (Nat.cast_pos.1 (lv_pos hu _))]
    --> ⊢ … ≤ ws u * (↑(err ↑i * err ↑i * 281474976710656) / ↑(pool (lat u + ↑i)) * ↑(wv (wat u + ↑i))) / 68719476736
    exact le_of_eq (by simp [chi, errs, lv, wt, lane]; /-> ⊢ 2 ^ 56 * (↑(err ↑i) ^ 2 / ↑(pool (lat u + ↑i)) * (ws u / 2 ^ 44 * ↑(wv (wat u + ↑i)))) = ws u * (↑(err ↑i) * ↑(err ↑i) * 281474976710656 / ↑(pool (lat u + ↑i)) * ↑(wv (wat u + ↑i))) / 68719476736 -/ ring)
  have : 0 < s := by linarith
  rw [e]
  --> ⊢ 0 < 1.02 * √s ∧ chi (lv u) errs ⬝ᵥ wt u ≤ (199 / 200 / 2 ^ 28 * (1.02 * √s)) ^ 2
  exact ⟨by positivity, by linarith [Real.sq_sqrt this.le]⟩

theorem Loose.round (h : Loose c u lam x' y' Z) (hr : r < 3) (k : ℕ) (p : ℝ) (hρ : 0 < ρ) (hg : 0 < g)
    (hx : Rounds g x x') (hy : Rounds g y y') : (Bdd fun w => worth p ρ x y (Rb r k (bit u) w)) ∧
    |mean p ρ x y r k (bit u) - mean p ρ x' y' r k (bit u)| ≤ cost p (alpha ρ lam) g u lam c Z := by
  obtain ⟨hu, hc, m, d, h, hm, hZ⟩ := h
  --> hu : u < U;  hc : 0 < c;  m d : Fin n → ℝ;  h : Boxes m d (scaled lam x') y'
  --> hm : ∀ (i : Fin n), 199 / 200 * (↑c / 2 ^ 28) * lv u i ≤ m i
  --> hZ : chi m d ⬝ᵥ wt u / (199 / 200 * (↑c / 2 ^ 28)) ≤ 1.2 * Z
  have l0 := h.lam_pos
  --> l0 : 0 < lam
  have ⟨n0, hn⟩ := noise2_spec hu
  --> n0 : 0 < noise2 u;  hn : chi (lv u) errs ⬝ᵥ wt u ≤ (199 / 200 / 2 ^ 28 * noise2 u) ^ 2
  have r0 : 0 < ρ * lam := by positivity
  have := mu_pos r0
  --> this : 0 < mu (ρ * ↑lam)
  have l := le_ceiling lam (y := 4611686018427387904)
  --> l : ↑lam / ↑4611686018427387904 ≤ ↑(lam / 4611686018427387904) + 1
  rw [cost, max_eq_left hc, show alpha ρ lam = al (ρ * lam) from rfl]
  --> ⊢ … ∧ … ≤ |al (ρ * ↑lam) - p| * (1.01 * (↑(g * (lam / 4611686018427387904 + 1)) / ↑c) * noise1 u) + ↑(g * (lam / 4611686018427387904 + 1)) / ↑c * noise2 u * (↑(g * (lam / 4611686018427387904 + 1)) / ↑c * noise2 u + 1.1 * al (ρ * ↑lam) * (1 - al (ρ * ↑lam)) * (√Z + 1e-9))
  generalize lam / 4611686018427387904 = L at *
  --> L : ℕ;  l : ↑lam / ↑4611686018427387904 ≤ ↑L + 1
  --> ⊢ … ∧ … ≤ |al (ρ * ↑lam) - p| * (1.01 * (↑(g * (L + 1)) / ↑c) * noise1 u) + ↑(g * (L + 1)) / ↑c * noise2 u * (↑(g * (L + 1)) / ↑c * noise2 u + …)
  set s := (g * (L + 1) : ℕ) / c * noise2 u
  --> ⊢ … ∧ … ≤ … + s * (s + …)
  set q := √Z + 0.000000001
  --> ⊢ … ∧ … ≤ … + s * (s + … * q)
  have q0 : 0 < q := by positivity
  have s0 : 0 < s := by positivity
  set t : ℝ := 199 / 200 * (c / 2 ^ 28)
  have t0 : 0 < t := by positivity
  let e := (g * (L + 1) : ℝ) • errs
  have lp : Pos (t • lv u) := fun i => mul_pos t0 (lv_pos hu i)
  have u1 := (under_ratio hr hu k (m := t • lv u) (v := chi (t • lv u) e) t0 (fun _ => le_rfl)
    fun i => div_nonneg (sq_nonneg _) (lp i).le).mono (fun _ => le_rfl) (b := s ^ 2) <| by
      --> ⊢ chi (t • lv u) e ⬝ᵥ wt u / t ≤ s ^ 2
      grw [show chi (t • lv u) e = ((g * (L + 1)) ^ 2 / t) • chi (lv u) errs by ext; dsimp [chi, e]; /-> x✝ : Fin n  ⊢ (↑g * (↑L + 1) * errs x✝) ^ 2 / (t * lv u x✝) = (↑g * (↑L + 1)) ^ 2 / t * (errs x✝ ^ 2 / lv u x✝) -/ ring,
        smul_dotProduct, smul_eq_mul, hn]
      --> ⊢ (↑g * (↑L + 1)) ^ 2 / t * (199 / 200 / 2 ^ 28 * noise2 u) ^ 2 / t ≤ s ^ 2
      exact le_of_eq (by push_cast [s, t]; /-> ⊢ (↑g * (↑L + 1)) ^ 2 / (199 / 200 * (↑c / 2 ^ 28)) * (199 / 200 / 2 ^ 28 * noise2 u) ^ 2 / (199 / 200 * (↑c / 2 ^ 28)) = (↑g * (↑L + 1) / ↑c * noise2 u) ^ 2 -/ field)
  --> u1 : Under (fun x => ratio (t • lv u) (chi (t • lv u) e) (Rb r k (bit u) x)) (s ^ 2)
  have u2 := (under_ratio hr hu k t0 hm h.chi_nonneg).mono (fun _ => le_rfl) (b := 1.2 * q ^ 2) <| by
    --> ⊢ chi m d ⬝ᵥ wt u / t ≤ 1.2 * q ^ 2
    grw [hZ, ← (Real.sqrt_le_left q0.le).1 (le_add_of_nonneg_right (by norm_num))]
  --> u2 : Under (fun x => ratio m (chi m d) (Rb r k (bit u) x)) (1.2 * q ^ 2)
  have u0 := (under_ratio hr hu k (m := t • lv u) (v := e) t0 (fun _ => le_rfl) fun i => by dsimp [e, errs]; positivity).mono
    (fun _ => le_rfl) (b := 1.01 * ((g * (L + 1) : ℕ) / c) * noise1 u) <| by
      --> ⊢ e ⬝ᵥ wt u / t ≤ 1.01 * (↑(g * (L + 1)) / ↑c) * noise1 u
      have := (wt_pos hu).nonneg (a := errs) fun _ => Nat.cast_nonneg _
      --> this : 0 ≤ errs ⬝ᵥ wt u
      push_cast [noise1_eq, e, t, smul_dotProduct, smul_eq_mul]
      --> ⊢ ↑g * (↑L + 1) * errs ⬝ᵥ wt u / (199 / 200 * (↑c / 2 ^ 28)) ≤ 1.01 * (↑g * (↑L + 1) / ↑c) * (2 ^ 28 * errs ⬝ᵥ wt u)
      field_simp
      --> ⊢ errs ⬝ᵥ wt u * 200 ≤ errs ⬝ᵥ wt u * 199 * 1.01
      linarith
  --> u0 : Under (fun x => ratio (t • lv u) e (Rb r k (bit u) x)) (1.01 * (↑(g * (L + 1)) / ↑c) * noise1 u)
  have key {x y} (h : Rounds g x y) {a : ℝ} (a0 : 0 ≤ a) (a1 : a ≤ L + 1) (i) :
      a * y i ≤ a * (g * x i) ∧ a * (g * x i) ≤ a * y i + e i := by
    have : 0 ≤ errs i := Nat.cast_nonneg _
    exact ⟨by grw [(h i).1], by dsimp [e]; /-> ⊢ a * (↑g * x i) ≤ a * y i + ↑g * (↑L + 1) * errs i -/ linear_combination a * (h i).2 + g * errs i * a1⟩
  suffices u : Under (fun w => |worth p ρ x y (Rb r k (bit u) w) - worth p ρ x' y' (Rb r k (bit u) w)|) _ by
    --> hu : u✝ < U;  n0 : 0 < noise2 u✝
    --> hn : chi (lv u✝) errs ⬝ᵥ wt u✝ ≤ (199 / 200 / 2 ^ 28 * noise2 u✝) ^ 2
    --> hm : ∀ (i : Fin n), t * lv u✝ i ≤ m i;  hZ : chi m d ⬝ᵥ wt u✝ / t ≤ 1.2 * Z;  lp : Pos (t • lv u✝)
    --> u1 : Under (fun x => ratio (t • lv u✝) (chi (t • lv u✝) e) (Rb r k (bit u✝) x)) (s ^ 2)
    --> u2 : Under (fun x => ratio m (chi m d) (Rb r k (bit u✝) x)) (1.2 * q ^ 2)
    --> u0 : Under (fun x => ratio (t • lv u✝) e (Rb r k (bit u✝) x)) (1.01 * (↑(g * (L + 1)) / ↑c) * noise1 u✝)
    --> u : Under (fun w => |worth p ρ x y (Rb r k (bit u✝) w) - worth p ρ x' y' (Rb r k (bit u✝) w)|) ?m.844
    --> ⊢ (Bdd fun w => worth p ρ x y (Rb r k (bit u✝) w)) ∧ |mean p ρ x y r k (bit u✝) - mean p ρ x' y' r k (bit u✝)| ≤ |al (ρ * ↑lam) - p| * (1.01 * (↑(g * (L + 1)) / ↑c) * noise1 u✝) + …
    rw [mean, mean, ← E_sub]
    --> ⊢ … ∧ |E fun w => worth p ρ x y (Rb r k (bit u✝) w) - worth p ρ x' y' (Rb r k (bit u✝) w)| ≤ …
    exact ⟨(u.bdd.add (bdd_val (p := p) (Rb_pos hr k _) (h · |>.near.1) (h · |>.near.2) r0)).congr
      fun w => by rw [← worth_eq l0, sub_add_cancel], u.abs⟩
  --> ⊢ Under (fun w => |worth p ρ x y (Rb r k (bit u) w) - worth p ρ x' y' (Rb r k (bit u) w)|) (… + …)
  refine (((u0.mul (abs_nonneg _)).add (u1.mul ?_)).add (u2.mul ?_)).mono (fun w => le_trans (le_of_eq ?e)
    (h.round (a' := scaled lam ((g : ℝ) • x)) (y' := (g : ℝ) • y) (p := p) (Rb_pos hr k _ w) r0 (div_pos s0 q0) lp
      (fun i => ⟨(hm i).trans (h i).2, key hx (by positivity) (by push_cast at l; linarith) i⟩)
      fun i => ⟨(hm i).trans (h i).3, by simpa using key hy zero_le_one (by simp) i⟩)) (le_of_eq (by unfold mu; /-> ⊢ … + (1 + al (ρ * ↑lam) * (1 - al (ρ * ↑lam)) / 2 / (s / q)) * s ^ 2 + al (ρ * ↑lam) * (1 - al (ρ * ↑lam)) / 2 * (s / q) * (1.2 * q ^ 2) = |al (ρ * ↑lam) - p| * (1.01 * (↑(g * (L + 1)) / ↑c) * noise1 u) + … -/ field))
  case e =>
    --> w : W
    --> ⊢ … = |val p (ρ * ↑lam * ratio (scaled lam (↑g • x)) (↑g • y) (Rb r k (bit u) w)) - val p (ρ * ↑lam * ratio (scaled lam x') y' (Rb r k (bit u) w))|
    have : ratio ((g : ℝ) • x) ((g : ℝ) • y) = ratio x y := by ext; /-> ⊢ ratio (↑g • x) (↑g • y) x✝ = ratio x y x✝ -/ simp [ratio, field]
    simp only [← worth_eq l0, worth, this]
  --> ⊢ 0 ≤ 1 + mu (ρ * ↑lam) / 2 / (s / q)
  all_goals positivity

theorem mean_step (hr : r < 3) (hb : b < 2) (k : ℕ) (p : ℝ) (hρ : 0 < ρ) (hg : 0 < g)
    (hx : Rounds g (mat (if k = 0 then r else 0) b *ᵥ x) x') (hy : Rounds g (mat (if k = 0 then r else 0) b *ᵥ y) y')
    (h0 : Loose c0 u0 lam x' y' Z0) (h1 : Loose c1 u1 lam x' y' Z1) (b0 : bit u0 = 0) (b1 : bit u1 = 1) :
    |mean p ρ x y r k b - (0.96 * mean p ρ x' y' r (k - 1) 0 + 0.04 * mean p ρ x' y' r (k - 1) 1)| ≤
      0.96 * cost p (alpha ρ lam) g u0 lam c0 Z0 + 0.04 * cost p (alpha ρ lam) g u1 lam c1 Z1 := by
  have a := h0.round hr (k - 1) p hρ hg hx hy
  --> a : (Bdd fun w => worth p ρ (mat (if k = 0 then r else 0) b *ᵥ x) (mat (if k = 0 then r else 0) b *ᵥ y) (Rb r (k - 1) (bit u0) w)) ∧ |mean p ρ (mat (if k = 0 then r else 0) b *ᵥ x) (mat (if k = 0 then r else 0) b *ᵥ y) r (k - 1) (bit u0) - mean p ρ x' y' r (k - 1) (bit u0)| ≤ cost p (alpha ρ lam) g u0 lam c0 Z0
  have c := h1.round hr (k - 1) p hρ hg hx hy
  --> c : (Bdd fun w => worth p ρ (mat (if k = 0 then r else 0) b *ᵥ x) (mat (if k = 0 then r else 0) b *ᵥ y) (Rb r (k - 1) (bit u1) w)) ∧ |mean p ρ (mat (if k = 0 then r else 0) b *ᵥ x) (mat (if k = 0 then r else 0) b *ᵥ y) r (k - 1) (bit u1) - mean p ρ x' y' r (k - 1) (bit u1)| ≤ cost p (alpha ρ lam) g u1 lam c1 Z1
  simp only [b0, b1, abs_le] at a c ⊢
  --> a : (Bdd fun w => worth p ρ … … (Rb r (k - 1) 0 w)) ∧ -cost p (alpha ρ lam) g u0 lam c0 Z0 ≤ mean p ρ … … r (k - 1) 0 - mean p ρ x' y' r (k - 1) 0 ∧ mean p ρ (mat (if k = 0 then r else 0) b *ᵥ x) (mat (if k = 0 then r else 0) b *ᵥ y) r (k - 1) 0 - mean p ρ x' y' r (k - 1) 0 ≤ cost p (alpha ρ lam) g u0 lam c0 Z0
  --> c : (Bdd fun w => worth p ρ … … (Rb r (k - 1) 1 w)) ∧ -cost p (alpha ρ lam) g u1 lam c1 Z1 ≤ mean p ρ … … r (k - 1) 1 - mean p ρ x' y' r (k - 1) 1 ∧ mean p ρ (mat (if k = 0 then r else 0) b *ᵥ x) (mat (if k = 0 then r else 0) b *ᵥ y) r (k - 1) 1 - mean p ρ x' y' r (k - 1) 1 ≤ cost p (alpha ρ lam) g u1 lam c1 Z1
  --> ⊢ -(… + …) ≤ mean p ρ x y r k b - (0.96 * mean p ρ x' y' r (k - 1) 0 + 4e-2 * mean p ρ x' y' r (k - 1) 1) ∧ mean p ρ x y r k b - (0.96 * mean p ρ x' y' r (k - 1) 0 + 4e-2 * mean p ρ x' y' r (k - 1) 1) ≤ 0.96 * cost p (alpha ρ lam) g u0 lam c0 Z0 + 4e-2 * cost p (alpha ρ lam) g u1 lam c1 Z1
  have e (c w) : worth p ρ x y (Rb r k b (c :: w)) =
      worth p ρ (mat (if k = 0 then r else 0) b *ᵥ x) (mat (if k = 0 then r else 0) b *ᵥ y) (Rb r (k - 1) c.toNat w) := by
    rw [Rb, R, toNat_beq hb, Rb_toNat]
    --> ⊢ worth p ρ x y (Rb r (k - 1) c.toNat w ᵥ* mat (if k = 0 then r else 0) b) = …
    simp only [worth, ratio, dot_vecMul]
  have := E_step (f := fun w => worth p ρ x y (Rb r k b w)) (.of_cons <| by simpa [e] using And.intro a.1 c.1)
  --> this : (E fun w => worth p ρ x y (Rb r k b w)) = ∑ b_1, pb b_1 * E fun w => worth p ρ x y (Rb r k b (b_1 :: w))
  simp [e] at this
  --> this : … = (25⁻¹ * E fun w => worth p ρ (mat (if k = 0 then r else 0) b *ᵥ x) (mat (if k = 0 then r else 0) b *ᵥ y) (Rb r (k - 1) 1 w)) + 24 / 25 * E fun w => worth p ρ (mat (if k = 0 then r else 0) b *ᵥ x) (mat (if k = 0 then r else 0) b *ᵥ y) (Rb r (k - 1) 0 w)
  unfold mean at *
  --> a : … ∧ (… ≤ (E fun w => worth p ρ … … (Rb r (k - 1) 0 w)) - E fun w => worth p ρ x' y' (Rb r (k - 1) 0 w)) ∧ ((E fun w => worth p ρ … … (Rb r (k - 1) 0 w)) - E fun w => worth p ρ x' y' (Rb r (k - 1) 0 w)) ≤ cost p (alpha ρ lam) g u0 lam c0 Z0
  --> c : … ∧ (… ≤ (E fun w => worth p ρ … … (Rb r (k - 1) 1 w)) - E fun w => worth p ρ x' y' (Rb r (k - 1) 1 w)) ∧ ((E fun w => worth p ρ … … (Rb r (k - 1) 1 w)) - E fun w => worth p ρ x' y' (Rb r (k - 1) 1 w)) ≤ cost p (alpha ρ lam) g u1 lam c1 Z1
  --> ⊢ … ≤ (E fun w => worth p ρ x y (Rb r k b w)) - ((0.96 * E fun w => worth p ρ x' y' (Rb r (k - 1) 0 w)) + 4e-2 * E fun w => worth p ρ x' y' (Rb r (k - 1) 1 w)) ∧ (E fun w => worth p ρ x y (Rb r k b w)) - ((0.96 * E fun w => worth p ρ x' y' (Rb r (k - 1) 0 w)) + 4e-2 * E fun w => worth p ρ x' y' (Rb r (k - 1) 1 w)) ≤ …
  constructor <;> linarith only [this, a.2, c.2]

namespace Fits
variable (h : Fits r M kap c u lam lam' X Z m d)
include h

theorem nonneg (i : Fin n) : 0 ≤ (chi m d + kappa kap • d) i :=
  add_nonneg (h.boxes.chi_nonneg i) (mul_nonneg (kappa_pos _).le (h.boxes i).nonneg)

theorem loose {A : ℕ} (g : Boxes ((199 / 200 : ℝ) • m) d (scaled A x) y) : Loose c u A x y Z := by
  refine ⟨h.lt, h.pos, _, _, g, fun i => by dsimp; linarith [h.above i], ?_⟩
  --> ⊢ chi ((199 / 200) • m) d ⬝ᵥ wt u / (199 / 200 * (↑c / 2 ^ 28)) ≤ 1.2 * Z
  have := (wt_pos h.lt).nonneg h.boxes.chi_nonneg
  --> this : 0 ≤ chi m d ⬝ᵥ wt u
  have := kappa_pos kap
  --> this : 0 < kappa kap
  have := h.pos
  --> this : 0 < c
  grw [← h.size, show chi ((199 / 200 : ℝ) • m) d = (200 / 199 : ℝ) • chi m d by ext; dsimp [chi]; /-> x✝ : Fin n  ⊢ d x✝ ^ 2 / (199 / 200 * m x✝) = 200 / 199 * (d x✝ ^ 2 / m x✝) -/ ring]
  --> ⊢ (200 / 199) • chi m d ⬝ᵥ wt u / (199 / 200 * (↑c / 2 ^ 28)) ≤ 1.2 * ((chi m d + kappa kap • d) ⬝ᵥ wt u / (↑c / 2 ^ 28))
  simp only [add_dotProduct, smul_dotProduct, smul_eq_mul]
  --> ⊢ 200 / 199 * chi m d ⬝ᵥ wt u / (199 / 200 * (↑c / 2 ^ 28)) ≤ 1.2 * ((chi m d ⬝ᵥ wt u + kappa kap * d ⬝ᵥ wt u) / (↑c / 2 ^ 28))
  grw [← (wt_pos h.lt).nonneg (h.boxes · |>.nonneg)]
  --> ⊢ … ≤ 1.2 * ((chi m d ⬝ᵥ wt u + kappa kap * 0) / (↑c / 2 ^ 28))
  field_simp
  --> ⊢ 200 ^ 2 * chi m d ⬝ᵥ wt u ≤ 199 ^ 2 * 1.2 * (chi m d ⬝ᵥ wt u + kappa kap * 0)
  linarith

theorem first : Loose c u lam (lane X 0) (lane X n) Z := h.loose fun i => by
  --> ⊢ Box (((199 / 200) • m) i) (d i) (scaled lam (lane X 0) i) (lane X n i)
  have ⟨_, _, _, _⟩ := h.boxes i
  --> pos✝ : 0 < m i;  left✝ : m i ≤ scaled lam (lane X 0) i;  right✝ : m i ≤ lane X n i
  --> dist✝ : |lane X n i - scaled lam (lane X 0) i| ≤ d i
  constructor <;> (try dsimp) <;> linarith

theorem under {ω : W → ℝ} {C : ℝ} (s : Slow ω C) {r : ℕ} (hr : r < 3) (k : ℕ) :
    Under (fun w => ω w * wid (kappa kap) m d (Rb r k (bit u) w)) (C * Z) :=
  ((s.tame hr).le s.1 hr h.lt k (by have := h.pos; positivity) h.above h.nonneg).mono (fun _ => le_rfl)
    (mul_le_mul_of_nonneg_left h.size s.mean_nonneg)

theorem truth_le {F L G : ℝ} (hr : r < 3) (k0 : k ≠ 0) (hk : k ≤ K) (hM : 200 ≤ M) (s0 : 0 < scale 0 root) (s1 : 0 < scale r root)
    (hF : F = estimate r (share root) (scale 0 root) (scale r root) lam lam')
    (hL : L = Numerics.slope r M k (share root) (scale 0 root) (scale r root) (alpha (scale 0 root) lam) lam lam' kap)
    (hG : G ≤ L * Z * 0.5) (G0 : r ≠ 0 → G = 0) (j : Bool) : truth r root k (bit u) X (F + G) j ≤ limit r (L * Z - G) j := by
  have l0 := h.boxes.lam_pos
  --> l0 : 0 < lam
  have r0 : 0 < scale 0 root * lam := by positivity
  have both {x y : ℝ} (e : L = max (x * 1048576 / (kap % 4294967296 + 1 : ℕ)) y) : x ≤ L * kappa kap ∧ y ≤ L := by
    refine ⟨?_, e ▸ le_max_right _ _⟩
    --> ⊢ x ≤ L * kappa kap
    grw [e, kappa, ← le_max_left]
    --> ⊢ x ≤ x * 1048576 / ↑(kap % 4294967296 + 1) * (↑(kap % 2 ^ 32 + 1) / 2 ^ 20)
    exact le_of_eq (by push_cast; /-> ⊢ x = x * 1048576 / (↑(kap % 4294967296) + 1) * ((↑(kap % 4294967296) + 1) / 2 ^ 20) -/ field)
  unfold truth
  --> ⊢ (have f := fun r k => mean (share root) (scale 0 root) (lane X 0) (lane X n) r k (bit u); have y := mean (share root) (scale r root) (lane X (2 * n)) (lane X (3 * n)) r 0 (bit u) - f r k - (F + G); if r = 0 then bif j then gain * (|f 1 k - f 0 0| + |f 2 k - f 0 0|) else f 0 0 - (F + G) else bif j then -y else y) ≤ limit r (L * Z - G) j
  by_cases e : r = 0
  --> e : r = 0
  · have ⟨h1, h2⟩ : |al _ - _| ≤ _ ∧ mu _ * _ ≤ L := both (hL.trans (if_pos e))
    --> h1 : |al (scale 0 root * ↑lam) - share root| ≤ L * kappa kap;  h2 : mu (scale 0 root * ↑lam) * 0.5 ≤ L
    replace h2 : mu (scale 0 root * lam) / 2 ≤ L := by linarith
    replace hF : F = val _ _ := hF.trans (if_pos e)
    --> hF : F = val (share root) (scale 0 root * ↑lam)
    have L0 : 0 ≤ L := by linarith [mu_pos r0]
    have a := (((h.under .one three_pos 0).mul L0).mono
      (fun w => (h.boxes.move (Rb_pos three_pos 0 (bit u) w) r0 h1 h2).trans (by simp)) le_rfl).abs
    --> a : |E fun w => val (share root) (scale 0 root * ↑lam * ratio (scaled lam (lane X 0)) (lane X n) (Rb 0 0 (bit u) w)) - val (share root) (scale 0 root * ↑lam)| ≤ L * (1 * Z)
    have Z0 := (abs_nonneg _).trans a
    --> Z0 : 0 ≤ L * (1 * Z)
    let f (r k w) := val (share root) (scale 0 root * lam * ratio (scaled lam (lane X 0)) (lane X n) (Rb r k (bit u) w))
    have b (r) (hr : r < 3) : |E (f r k) - E (f 0 0)| ≤ (num 3 + 1010 * (theta - 1)) * (L * Z) := by
      rw [← E_sub]
      --> ⊢ |E fun w => f r k w - f 0 0 w| ≤ (num 3 + 1010 * (theta - 1)) * (L * Z)
      refine Under.abs ((((h.under (.zeta hr) three_pos 0).add (h.under (.zeta hr) hr k)).mul (c := L / 2) (by linarith)).mono
        (fun w => ?_) (by linarith))
      --> w : W
      --> ⊢ |f r k w - f 0 0 w| ≤ L / 2 * ((zeta r w + 1010 * (theta - 1)) * wid (kappa kap) m d (Rb 0 0 (bit u) w) + (zeta r w + 1010 * (theta - 1)) * wid (kappa kap) m d (Rb r k (bit u) w))
      have p {r} (hr : r < 3) (k) : 0 ≤ (theta - 1) * L * wid (kappa kap) m d (Rb r k (bit u) w) :=
        mul_nonneg (mul_nonneg (sub_pos.2 theta_gt).le L0) (ratio_nonneg (Rb_pos hr _ _ _) h.boxes.pos h.nonneg)
      have := le_zeta (r := r) (w := w) _ (fun z hz => h.boxes.influence (Rb_pos three_pos 0 (bit u) w) (Rb_pos hr k (bit u) w)
        (Or.imp_right (fun c => by simpa [Rb, R, k0] using (c _).vecMul _) hz) r0 h1 h2)
      --> this : |val (share root) (scale 0 root * ↑lam * ratio (scaled lam (lane X 0)) (lane X n) (Rb r k (bit u) w)) - val (share root) (scale 0 root * ↑lam * ratio (scaled lam (lane X 0)) (lane X n) (Rb 0 0 (bit u) w))| ≤ (L * wid (kappa kap) m d (Rb 0 0 (bit u) w) + L * wid (kappa kap) m d (Rb r k (bit u) w)) / 2 * zeta r w
      linarith only [this, p hr k, p three_pos 0]
    rw [E_sub, E_const, abs_le] at a
    --> a : -(L * (1 * Z)) ≤ (E fun w => …) - … ∧ (E fun w => val (share root) (scale 0 root * ↑lam * ratio (scaled lam (lane X 0)) (lane X n) (Rb 0 0 (bit u) w))) - val (share root) (scale 0 root * ↑lam) ≤ L * (1 * Z)
    have ⟨_, _, g0, _, g1⟩ := fact% renew
    --> left✝² : stay + 0.17 * leave < 1
    --> left✝¹ : stay * (1 + num 3) + leave * (1 + 0.17 * num 3) ≤ 1 + num 3;  g0 : 0 < gain
    --> left✝ : gain ≤ 100;  g1 : 8 * gain * (num 3 + 1010 * (theta - 1)) ≤ 1
    cases j <;> simp [e, limit, wide, mean, worth_eq l0]
    --> ⊢ (E fun w => val (share root) (scale 0 root * ↑lam * ratio (scaled lam (lane X 0)) (lane X n) (Rb 0 0 (bit u) w))) ≤ L * Z + F
    · linarith
    · linear_combination gain * (b 1 (by simp) + b 2 (by simp)) + L * (1 * Z) / 4 * g1 + hG / 2
  --> e : ¬r = 0
  have ⟨h1, h2⟩ := both (hL.trans (if_neg e))
  --> h1 : 1.02 * ((1 / ↑M + drift k) * |alpha (scale 0 root) lam - share root| + alpha (scale 0 root) lam * (1 - alpha (scale 0 root) lam) * (|scale r root * ↑lam' - scale 0 root * ↑lam| / min (scale r root * ↑lam') (scale 0 root * ↑lam))) ≤ L * kappa kap
  --> h2 : 1.02 * (1 / ↑M + drift k / 4) * (alpha (scale 0 root) lam * (1 - alpha (scale 0 root) lam)) ≤ L
  replace hF : F = val _ _ - val _ _ := hF.trans (if_neg e)
  --> hF : F = val (share root) (scale r root * ↑lam') - val (share root) (scale 0 root * ↑lam)
  rify at hM
  --> hM : 200 ≤ ↑M
  have l1 := ((h.twins e).second hM).lam_pos
  --> l1 : 0 < lam'
  have n := (Box.mk (lt_min (mul_pos s1 (Nat.cast_pos.2 l1)) r0) (min_le_right _ _) (min_le_left _ _) le_rfl).near
  --> n : Near (|scale r root * ↑lam' - scale 0 root * ↑lam| / min (scale r root * ↑lam') (scale 0 root * ↑lam)) (scale 0 root * ↑lam) (scale r root * ↑lam')
  have t := theta_gt.le
  --> t : 1 ≤ theta
  have z : 0 ≤ drift k := sub_nonneg.2 (one_le_pow₀ t)
  have b (w) := (h.twins e).move hM ((R_drift hr k ((bit u == 1) :: w)).symm.mono (κ' := 1 + drift k) (by simp [drift]))
    (le_trans (by unfold drift; gcongr) (fact% tt).2.2.2.2.2.2.2) n h1 h2
  have a := (((h.under .one hr 0).mul (h2.trans' (mul_nonneg (by positivity) (mu_pos r0).le))).mono
    (fun w => (b w).trans (by simp [Rb])) le_rfl).abs
  --> a : |E fun w => val (share root) (scale r root * ↑lam' * ratio (scaled lam' (lane X (2 * Numerics.n))) (lane X (3 * Numerics.n)) (R r 0 ((bit u == 1) :: w))) - val (share root) (scale 0 root * ↑lam * ratio (scaled lam (lane X 0)) (lane X Numerics.n) (R r k ((bit u == 1) :: w))) - (val (share root) (scale r root * ↑lam') - val (share root) (scale 0 root * ↑lam))| ≤ L * (1 * Z)
  simp only [E_sub, E_const, abs_le, ← worth_eq l0, ← worth_eq l1] at a
  cases j <;> simp [e, limit, wide, mean, Rb, G0 e] <;> linarith only [a, hF]

end Fits

theorem truth_step {m' d' : Vec} {F G0 G1 est om up C : ℝ} (hr : r < 3) (hb : b < 2) (hg : 0 < g) (hM : 200 ≤ M) (o0 : 0 < om)
    (s0 : 0 < scale 0 root) (s1 : 0 < scale r root) (s : Steps r b g X Y)
    (h0 : Fits r M kap c0 u0 lam lam' Y Z0 m d) (h1 : Fits r M kap c1 u1 lam lam' Y Z1 m' d') (b0 : bit u0 = 0) (b1 : bit u1 = 1)
    (hu : up = om * (F - est) + om * 0.96 * G0 + om * 0.04 * G1)
    (hC : C = om * 0.96 * costs r root g u0 lam lam' c0 (alpha (scale 0 root) lam) Z0 +
      om * 0.04 * costs r root g u1 lam lam' c1 (alpha (scale 0 root) lam) Z1) (j : Bool) :
    om * truth r root (k + 1) b X est j ≤ cond j (if r = 0 then 4.0 * gain * C else C - up) (up + C) +
      om * 0.96 * truth r root k 0 Y (F + G0) j + om * 0.04 * truth r root k 1 Y (F + G1) j := by
  have a (r hr) := abs_le.1 (mean_step (r := r) hr hb (k + 1) (share root) s0 hg s.1 s.2.1 h0.first h1.first b0 b1)
  simp only [Nat.add_sub_cancel] at a
  simp only [truth, hu, hC, costs, show (4.0 : ℝ) = 4 by norm_num]
  split_ifs with e
  --> e : r = 0  ⊢ (long)
  · have c := abs_le.1 (mean_step three_pos hb 0 (share root) s0 hg s.1 s.2.1 h0.first h1.first b0 b1)
    generalize mean _ _ (lane X 0) _ = f at *
    --> f : ℕ → ℕ → ℕ → ℝ  ⊢ (long)
    generalize mean _ _ (lane Y 0) _ = f' at *
    --> f' : ℕ → ℕ → ℕ → ℝ
    --> a : ∀ r < 3, -(0.96 * cost (share root) (alpha (scale 0 root) lam) g u0 lam c0 Z0 + 4e-2 * cost (share root) (alpha (scale 0 root) lam) g u1 lam c1 Z1) ≤ f r (k + 1) b - (0.96 * f' r k 0 + 4e-2 * f' r k 1) ∧ f r (k + 1) b - (0.96 * f' r k 0 + 4e-2 * f' r k 1) ≤ 0.96 * cost (share root) (alpha (scale 0 root) lam) g u0 lam c0 Z0 + 4e-2 * cost (share root) (alpha (scale 0 root) lam) g u1 lam c1 Z1
    --> c : -(0.96 * cost (share root) (alpha (scale 0 root) lam) g u0 lam c0 Z0 + 4e-2 * cost (share root) (alpha (scale 0 root) lam) g u1 lam c1 Z1) ≤ f 0 0 b - (0.96 * f' 0 (0 - 1) 0 + 4e-2 * f' 0 (0 - 1) 1) ∧ f 0 0 b - (0.96 * f' 0 (0 - 1) 0 + 4e-2 * f' 0 (0 - 1) 1) ≤ 0.96 * cost (share root) (alpha (scale 0 root) lam) g u0 lam c0 Z0 + 4e-2 * cost (share root) (alpha (scale 0 root) lam) g u1 lam c1 Z1
    --> ⊢ (long)
    generalize cost _ _ g u0 _ _ _ = C0 at *
    --> C0 : ℝ;  a : ∀ r < 3, -(0.96 * C0 + …) ≤ … ∧ … ≤ 0.96 * C0 + …
    --> c : -(0.96 * C0 + …) ≤ … ∧ … ≤ 0.96 * C0 + …  ⊢ (long)
    generalize cost _ _ g u1 _ _ _ = C1 at *
    --> C1 : ℝ;  a : ∀ r < 3, -(0.96 * C0 + 4e-2 * C1) ≤ … ∧ … ≤ 0.96 * C0 + 4e-2 * C1
    --> c : -(0.96 * C0 + 4e-2 * C1) ≤ … ∧ … ≤ 0.96 * C0 + 4e-2 * C1  ⊢ (long)
    have d (r) (hr : r < 3) : |f r (k + 1) b - f 0 0 b| ≤
        0.96 * (|f' r k 0 - f' 0 0 0| + 2 * C0) + 0.04 * (|f' r k 1 - f' 0 0 1| + 2 * C1) := by
      have t (b) := abs_le.1 (le_refl |f' r k b - f' 0 0 b|)
      --> t : ∀ (b : ℕ), -|f' r k b - f' 0 0 b| ≤ f' r k b - f' 0 0 b ∧ f' r k b - f' 0 0 b ≤ |f' r k b - f' 0 0 b|
      refine abs_le.2 ⟨?_, ?_⟩ <;> linarith only [a r hr, c, t 0, t 1]
    have := (fact% renew).2.2.1
    --> this : 0 < gain  ⊢ (long)
    cases j <;> dsimp
    --> ⊢ om * (f 0 0 b - est) ≤ om * (F - est) + om * 0.96 * G0 + om * 4e-2 * G1 + (om * 0.96 * (C0 + 0) + om * 4e-2 * (C1 + 0)) + om * 0.96 * (f' 0 0 0 - (F + G0)) + om * 4e-2 * (f' 0 0 1 - (F + G1))
    · linear_combination om * c.2
    --> ⊢ om * (gain * (|f 1 (k + 1) b - f 0 0 b| + |f 2 (k + 1) b - f 0 0 b|)) ≤ 4 * gain * (om * 0.96 * (C0 + 0) + om * 4e-2 * (C1 + 0)) + om * 0.96 * (gain * (|f' 1 k 0 - f' 0 0 0| + |f' 2 k 0 - f' 0 0 0|)) + om * 4e-2 * (gain * (|f' 1 k 1 - f' 0 0 1| + |f' 2 k 1 - f' 0 0 1|))
    · linear_combination om * gain * (d 1 (by simp) + d 2 (by simp))
  --> e : ¬r = 0  ⊢ (long)
  rify at hM
  --> hM : 200 ≤ ↑M  ⊢ (long)
  have c := abs_le.1 (mean_step hr hb 0 (share root) s1 hg (s.2.2 e).1 (s.2.2 e).2
    (h0.loose ((h0.twins e).second hM)) (h1.loose ((h1.twins e).second hM)) b0 b1)
  cases j <;> dsimp
  · linear_combination om * (c.2 + (a r hr).1)
  · linear_combination om * (c.1 + (a r hr).2)

end RD

end
end

section -- Up.Level


/-! A node of the search is sound if its children are. -/
noncomputable section
namespace RD
open Finset Numerics

def width (r : ℕ) : ℕ := if r = 0 then 2 * n else 4 * n
def Agree (r : ℕ) (X Y : ℕ → ℕ) : Prop := ∀ i < width r, X i = Y i
def next (r : ℕ) (X : ℕ → ℕ) (j i : ℕ) : ℕ := step X (if i < 2 * n then t0 else tt r) (min j 1 * (4 * n)) (gains j) i

def vec (r root : ℕ) (p : ℕ → ℕ) : ℕ → ℕ → ℕ
  | 0 => origin r root
  | j + 1 => next r (vec r root (fun i => p (i + 1)) j) (p 0)

abbrev Call := ℕ → ℕ → ℕ → ℕ → ℕ → ℝ → ℝ → Game
abbrev Go := ℕ → ℕ → ℕ → ℕ → ℕ → Call

def level (r root : ℕ) (total : ℕ → ℕ → ℕ → ℕ → ℕ → ℕ → ℕ → ℕ) (low : ℕ → ℕ → ℕ → ℕ → ℕ) (peak : ℕ → ℕ)
    (dots : ℕ → ℕ → ℕ → ℕ) (guess : ℕ → ℕ → ℕ → ℕ → ℕ → ℕ → ℝ → ℝ → ℝ) (go : Go) : Go :=
  fun k q0 q1 q2 q3 u lam lam2 c hint est V om lin z z' =>
  let p := share root
  let ρ := scale 0 root
  let ρ' := scale r root
  let g := gains (q0 % 4)
  let M := 200 + nearness root k
  let sig := unit u g hint
  let dx a b := dots a (2 * u + b) 0
  let mx a e := dots a e 1 - dots a e 0
  let a := centre lam (mx 0 (2 * u + 0)) (mx n (2 * u + 0))
  let a2 := if r = 0 then a else beside M a (centre lam2 (mx (2 * n) (2 * u)) (mx (3 * n) (2 * u)))
  let o := coding r root k a a2
  let s := total (wat (nx u 0)) (wat (nx u 1)) (odds u) sig o a a2
  let F1 := estimate r p ρ ρ' a a2
  let L1 := Numerics.slope r M k p ρ ρ' (alpha ρ a) a a2 o
  let keep := fits r lin u (g * c) sig lam a s F1 L1 est V
  let A := if keep = 1 then a else lam
  let B := if keep = 1 then a2 else lam2
  let O := if keep = 1 then o else coding r root k lam lam2
  let S := if keep = 1 then s else total (wat (nx u 0)) (wat (nx u 1)) (odds u) sig O A B
  let α := if keep = 1 then alpha ρ a else alpha ρ A
  let F := if keep = 1 then F1 else estimate r p ρ ρ' A B
  let L := if keep = 1 then L1 else Numerics.slope r M k p ρ ρ' α A B O
  let ct b := track u b g c lam A
  let rule b om := ruler (2 * u + b) (nx u b) (ct b) (mx n (2 * u + b)) sig (unpack b (odds u) S) L om
  let c' b r := max (ct b) (if r = 0 then 0 else seen r (offset (ct b) r) (low (lat (nx u b)) A r (offset (ct b) r)))
  let c0 := c' 0 (rule 0 (om * 0.96))
  let c1 := c' 1 (rule 1 (om * 0.04))
  let Z b c := size (nx u b) sig (unpack b (odds u) S) c
  let G b c := if r = 0 then
    min (guess (2 * u + b) (mx 0 (2 * u + b)) (mx n (2 * u + b)) (dx 0 b) (dx n b) A α (L * Z b c)) (L * Z b c * 0.5) else 0
  let up := om * (F - est) + om * 0.96 * G 0 c0 + om * 0.04 * G 1 c1
  let C := om * 0.96 * costs r root g (nx u 0) A B c0 α (Z 0 c0) + om * 0.04 * costs r root g (nx u 1) A B c1 α (Z 1 c1)
  let child b top c := go (k - 1) (q3 * 4 + b * (top % 3 + 1)) q0 q1 q2 (nx u b) A B c
    (rescale sig (unpack b (odds u) S)) (F + G b c) (L * Z b c - G b c)
  play r k (L * Z 0 c0) (L * Z 1 c1) (L * Z 0 c0 - G 0 c0) (L * Z 1 c1 - G 1 c1) V (up + C)
    (if r = 0 then 4.0 * gain * C else C - up) (child 0 0 c0) (child 1 (boost (if c1 < 2 ^ 26 then peak n else 2 ^ 32)) c1) om lin z z'

def peak (X : ℕ → ℕ) (a : ℕ) : ℕ := ∑ i ∈ range n, (max (X (i + a)) (X i) / 2 ^ 56 + max (X (i + a)) (X i) / 2 ^ 58 * 2 ^ 32)
def dots (X : ℕ → ℕ) (a e r : ℕ) : ℕ := rest X a (rowat e r) groups

def guess (p : ℝ) (X : ℕ → ℕ) (e x y dx dy lam : ℕ) (a W : ℝ) : ℝ :=
  correction p a W lam x y dx dy (dots X 0 e 2) (dots X n e 2) (dots X 0 e 3) (dots X n e 3) (dots X 0 e 4) (dots X n e 4)

def node (r root : ℕ) (X : ℕ → ℕ) (go : Go) : Go := fun k =>
  level r root (total X r (200 + nearness root k)) (low X) (peak X) (dots X) (guess (share root) X) go k

def wrap (r root : ℕ) (G : (ℕ → ℕ) → Go) (X : ℕ → ℕ) : Go := fun k q =>
  node r root (next r X (q % 4)) (G (next r X (q % 4))) k q

def Sound (r root k j : ℕ) (X : ℕ → ℕ) (go : Call) : Prop := ∀ u lam lam2 c hint est V, u < U → bit u = min j 1 →
  Above c u lam X → (∀ j, truth r root (k + 1) (bit u) X est j ≤ limit r V j) →
    Plays r (go u lam lam2 c hint est V) (truth r root (k + 1) (bit u) X est) V

def Right (r root k : ℕ) (X : ℕ → ℕ) (go : Go) : Prop := k ≤ K → ∀ q0 q1 q2 q3,
  Agree r X (vec r root (path q1 q2 q3 (q0 / 4)) (K - k)) → Sound r root k (q0 % 4) X (go k q0 q1 q2 q3)

variable [Fact Facts] {r root k q0 q1 q2 q3 j : ℕ} {X Y : ℕ → ℕ} {go : Go}

theorem vec_succ : vec r root (path q0 q1 q2 q3) (j + 1) = next r (vec r root (path q1 q2 q3 (q0 / 4)) j) (q0 % 4) := by
  simp [vec, path.eq_1 q0]

theorem Agree.next (h : Agree r X Y) (hr : r < 3) (j : ℕ) : Agree r (next r X j) (next r Y j) := by
  intro i hi
  --> i : ℕ;  hi : i < width r  ⊢ RD.next r X j i = RD.next r Y j i
  obtain ⟨l, hl, e⟩ : ∃ l ≤ 4, width r = l * n := ⟨if r = 0 then 2 else 4, by split <;> simp, by simp [width]⟩
  have lt : i / n < l := (Nat.div_lt_iff_lt_mul (NeZero.pos n)).2 (e ▸ hi)
  simpa only [RD.next, t0, Nat.div_add_mod', apply_ite tt] using step_congr (r := if i < 2 * n then 0 else r) (b := min j 1)
    (by split <;> omega) (by omega) (lt.trans_le hl) (i.mod_lt (NeZero.pos n)) (gains j) fun k hk => h _ (by nlinarith)

theorem Agree.steps (h : Agree r Y (RD.next r X j)) (hr : r < 3) : Steps r (min j 1) (gains j) X Y := by
  have this (l) (hl : l < 4) (e : r = 0 → l < 2) :
      Rounds (gains j) ((mat (if l < 2 then 0 else r) (min j 1)).mulVec (lane X (l * n))) (lane Y (l * n)) := by
    convert step_rounds (r := if l < 2 then 0 else r) (b := min j 1) (by split <;> omega) (by omega) hl (gains j) X with i
    --> i : Fin n
    --> ⊢ lane Y (l * n) i = ↑(step X (tt (if l < 2 then 0 else r)) (min j 1 * (4 * n)) (gains j) (l * n + ↑i))
    rw [lane, h _ (by unfold width; /-> ⊢ l * n + ↑i < if r = 0 then 2 * n else 4 * n -/ interval_cases l <;> split <;> omega)]
    --> ⊢ ↑(RD.next r X j (l * n + ↑i)) = …
    simp only [RD.next, t0, apply_ite tt, show l * n + i < 2 * n ↔ l < 2 by interval_cases l <;> omega]
  exact ⟨by simpa using this 0, by simpa using this 1, fun e => ⟨by simpa [e] using this 2, by simpa [e] using this 3⟩⟩

theorem replay (hr : r < 3) (j : ℕ) (p q : ℕ → ℕ) (h : ∀ i < j, q i = p (j - 1 - i)) :
    Agree r (fun i => vector.Y r root (width r) (tt r) q (j * width r + i)) (vec r root p j) := by
  have e (m pos) : vector.Y r root m (tt r) q pos = if pos < m then origin r root pos else next r (fun i =>
      if pos - pos % m - m + i < pos then ∑ _ ∈ range 1, vector.Y r root m (tt r) q (pos - pos % m - m + i) else 2 ^ 64)
      (q (pos / m - 1)) (pos % m) := by
    rewrite [vector.Y]
    generalize vector.Y r root m (tt r) q = Y
    --> Y : ℕ → ℕ  ⊢ (long)
    kernel_rfl
  --> e : ∀ (m pos : ℕ), vector.Y r root m (tt r) q pos = if pos < m then origin r root pos else next r (fun i => if pos - pos % m - m + i < pos then ∑ x ∈ range 1, vector.Y r root m (tt r) q (pos - pos % m - m + i) else 2 ^ 64) (q (pos / m - 1)) (pos % m)
  induction j generalizing p with (intro i hi; beta_reduce; rewrite [e])
  --> h : ∀ i < 0, q i = p (0 - 1 - i);  i : ℕ;  hi : i < width r
  --> ⊢ (if 0 * width r + i < width r then origin r root (0 * width r + i) else next r (fun i_1 => if 0 * width r + i - (0 * width r + i) % width r - width r + i_1 < 0 * width r + i then ∑ x ∈ range 1, vector.Y r root (width r) (tt r) q (0 * width r + i - (0 * width r + i) % width r - width r + i_1) else 2 ^ 64) (q ((0 * width r + i) / width r - 1)) ((0 * width r + i) % width r)) = vec r root p 0 i
  | zero => simp [hi, vec]
  | succ j ih =>
    --> ih : ∀ (p : ℕ → ℕ), (∀ i < j, q i = p (j - 1 - i)) → Agree r (fun i => vector.Y r root (width r) (tt r) q (j * width r + i)) (vec r root p j)
    --> h : ∀ i < j + 1, q i = p (j + 1 - 1 - i);  i : ℕ;  hi : i < width r  ⊢ (long)
    rewrite [if_neg (by nlinarith), Nat.mul_add_mod', Nat.mod_eq_of_lt hi, mul_comm, Nat.mul_add_div (by omega),
      Nat.div_eq_of_lt hi, h _ (by simp), add_zero, Nat.sub_self]
    --> ⊢ next r (fun i_1 => if width r * (j + 1) + i - i - width r + i_1 < width r * (j + 1) + i then ∑ x ∈ range 1, vector.Y r root (width r) (tt r) q (width r * (j + 1) + i - i - width r + i_1) else 2 ^ 64) (p 0) i = vec r root p (j + 1) i
    refine Agree.next (fun k hk => ?_) hr _ i hi
    --> k : ℕ;  hk : k < width r
    --> ⊢ (if width r * (j + 1) + i - i - width r + k < width r * (j + 1) + i then ∑ x ∈ range 1, vector.Y r root (width r) (tt r) q (width r * (j + 1) + i - i - width r + k) else 2 ^ 64) = vec r root (fun i => p (i + 1)) j k
    rw [← ih (fun i => p (i + 1)) (fun i hi => (h i (by omega)).trans congr(p $(by omega))) k hk]
    --> ⊢ … = (fun i => vector.Y r root (width r) (tt r) q (j * width r + i)) k
    rw [mul_comm, add_one_mul, if_pos (by omega)]
    --> ⊢ ∑ x ∈ range 1, vector.Y r root (width r) (tt r) q (j * width r + width r + i - i - width r + k) = …
    simp

theorem coef_mem (hr : r < 3) (h : root < NM) :
    0 < coef1 r root ∧ 0 < coef2 r root ∧ coef1 r root < 2 ^ 32 ∧ coef2 r root < 2 ^ 32 :=
  have ⟨a, b, c, d, _⟩ := of_ite (((fact% merges) root h).2.2.2.2.2 r hr)
  ⟨a, b, c, d⟩

theorem scale_pos (hr : r < 3) (h : root < NM) : 0 < scale r root := by
  have ⟨_, _, _⟩ := coef_mem hr h
  --> left✝¹ : 0 < coef1 r root;  left✝ : 0 < coef2 r root
  --> right✝ : coef1 r root < 2 ^ 32 ∧ coef2 r root < 2 ^ 32
  unfold scale
  --> ⊢ 0 < ↑(coef2 r root) / ↑(coef1 r root) / 4611686018427387904
  positivity

theorem level_sound {peak dots guess} (hr : r < 3) (ht : root < NM) (hk : k ≤ K) (hY : Agree r Y (next r X (q0 % 4)))
    (hv : Agree r Y (vec r root (path q0 q1 q2 q3) (K - k + 1))) (ih : k ≠ 0 → Right r root (k - 1) Y go) :
    Sound r root k (q0 % 4) X (level r root (total Y r (200 + nearness root k)) (low Y) peak dots guess go k q0 q1 q2 q3) := by
  intro u lam lam2 c hint est V hu hb hc hV om lin z z' o0 hz
  --> u lam lam2 c hint : ℕ;  est V : ℝ;  hu : u < U;  hb : bit u = min (q0 % 4) 1;  hc : Above c u lam X
  --> hV : ∀ (j : Bool), truth r root (k + 1) (bit u) X est j ≤ limit r V j;  om : ℝ;  lin : ℕ;  z z' : ℝ
  --> o0 : 0 < om;  hz : lin ≠ 0 → ∀ (j : Bool), limit r (om * V) j < bif j then z' else z
  --> ⊢ Out r (level r root (total Y r (200 + nearness root k)) (low Y) peak dots guess go k q0 q1 q2 q3 u lam lam2 c hint est V om lin z z') fun j => fair lin (bif j then z' else z) (om * truth r root (k + 1) (bit u) X est j)
  unfold level
  extract_lets p ρ ρ' g M sig dx mx a a2 o s F1 L1 keep A B O S α F L ct rule c' c0 c1 Z G up C child
  --> p ρ ρ' : ℝ;  g M sig : ℕ;  dx mx : ℕ → ℕ → ℕ;  a a2 o s : ℕ;  F1 L1 : ℝ;  keep A B O S : ℕ;  α F L : ℝ
  --> ct : ℕ → ℕ;  rule : ℕ → ℝ → ℕ;  c' : ℕ → ℕ → ℕ;  c0 c1 : ℕ;  Z G : ℕ → ℕ → ℝ;  up C : ℝ
  --> child : ℕ → ℕ → ℕ → Game
  --> ⊢ Out r (play r k (L * Z 0 c0) (L * Z 1 c1) (L * Z 0 c0 - G 0 c0) (L * Z 1 c1 - G 1 c1) V (up + C) (if r = 0 then 4.0 * gain * C else C - up) (child 0 0 c0) (child 1 (boost (if c1 < 2 ^ 26 then peak n else 2 ^ 32)) c1) om lin z z') …
  obtain ⟨hS, ha, hF, hL⟩ : S = total Y r M (wat (nx u 0)) (wat (nx u 1)) (odds u) sig O A B ∧ α = alpha ρ A ∧
      F = estimate r p ρ ρ' A B ∧ L = Numerics.slope r M k p ρ ρ' (alpha ρ A) A B O := by
    by_cases e : keep = 1 <;> simp only [S, α, F, L, O, A, B, e, s, M, F1, L1, if_true, if_false, and_self]
  clear_value rule L F α S O B A sig
  have st := hb ▸ hY.steps hr
  --> st : Steps r (bit u) (gains (q0 % 4)) X Y
  have hM : 200 ≤ M := Nat.le_add_right _ _
  have s0 := scale_pos three_pos ht
  --> s0 : 0 < scale 0 root
  have s1 := scale_pos hr ht
  --> s1 : 0 < scale r root
  refine out_play (t0 := truth r root k 0 Y (F + G 0 c0)) (t1 := truth r root k 1 Y (F + G 1 c1)) o0 hz hV fun k0 w0 w1 => ?_
  --> k0 : k ≠ 0;  w0 : 0 < L * Z 0 c0;  w1 : 0 < L * Z 1 c1
  --> ⊢ (0 < L * Z 0 c0 - G 0 c0 ∧ Plays r (child 0 0 c0) (truth r root k 0 Y (F + G 0 c0)) (L * Z 0 c0 - G 0 c0)) ∧ (0 < L * Z 1 c1 - G 1 c1 ∧ Plays r … (truth r root k 1 Y (F + G 1 c1)) (L * Z 1 c1 - G 1 c1)) ∧ ∀ (j : Bool), om * … ≤ (bif j then if r = 0 then 4.0 * gain * C else C - up else up + C) + om * 0.96 * truth r root k 0 Y (F + G 0 c0) j + om * 4e-2 * truth r root k 1 Y (F + G 1 c1) j
  have key {b x c} (hb : b < 2) (e : c = c' b x) (w : 0 < L * Z b c) : (∃ m d, Fits r M O c (nx u b) A B Y (Z b c) m d) ∧
      ∀ top, 0 < L * Z b c - G b c ∧ Plays r (child b top c) (truth r root k b Y (F + G b c)) (L * Z b c - G b c) := by
    have ab : Above c (nx u b) A Y := e ▸ (track_above hu hb hc A st.1 st.2.1).max (.ite fun _ => seen_above (nx_lt hu hb) _ _)
    have ⟨m, d, f⟩ := total_fits hu hb ab (right_ne_zero_of_mul w.ne') congr(size _ sig (unpack b _ $hS) c)
    --> m d : Vec;  f : Fits r M O c (nx u b) A B Y (Z b c) m d
    have hG : G b c ≤ L * Z b c * 0.5 := by
      unfold G
      --> ⊢ (if r = 0 then min (guess (2 * u + b) (mx 0 (2 * u + b)) (mx n (2 * u + b)) (dx 0 b) (dx n b) A α (L * Z b c)) (L * Z b c * 0.5) else 0) ≤ L * Z b c * 0.5
      split
      --> h✝ : r = 0  ⊢ … ≤ L * Z b c * 0.5
      exacts [min_le_right _ _, by linarith only [w]]
    refine ⟨⟨m, d, f⟩, fun top => ⟨by linarith only [w, hG], ?_⟩⟩
    --> top : ℕ  ⊢ Plays r (child b top c) (truth r root k b Y (F + G b c)) (L * Z b c - G b c)
    have ⟨e1, e2⟩ : (q3 * 4 + b * (top % 3 + 1)) / 4 = q3 ∧ b = min ((q3 * 4 + b * (top % 3 + 1)) % 4) 1 := by
      clear * - hb
      interval_cases b <;> omega
    have t := f.truth_le hr k0 hk hM s0 s1 hF hL hG (if_neg ·)
    --> t : ∀ (j : Bool), truth r root k (bit (nx u b)) Y (F + G b c) j ≤ limit r (L * Z b c - G b c) j
    have := ih k0 (by omega) (q3 * 4 + b * (top % 3 + 1)) q0 q1 q2 (by rwa [e1, show K - (k - 1) = K - k + 1 by omega])
      (nx u b) A B c (rescale sig (unpack b (odds u) S)) (F + G b c) (L * Z b c - G b c) (nx_lt hu hb)
    --> this : bit (nx u b) = min ((q3 * 4 + b * (top % 3 + 1)) % 4) 1 → Above c (nx u b) A Y → (∀ (j : Bool), truth r root (k - 1 + 1) (bit (nx u b)) Y (F + G b c) j ≤ limit r (L * Z b c - G b c) j) → Plays r (go (k - 1) (q3 * 4 + b * (top % 3 + 1)) q0 q1 q2 (nx u b) A B c (rescale sig (unpack b (odds u) S)) (F + G b c) (L * Z b c - G b c)) (truth r root (k - 1 + 1) (bit (nx u b)) Y (F + G b c)) (L * Z b c - G b c)
    rewrite [bit_nx hu hb] at t this
    --> t : ∀ (j : Bool), truth r root k b Y (F + G b c) j ≤ limit r (L * Z b c - G b c) j
    --> this : b = … → Above c (nx u b) A Y → (∀ (j : Bool), truth r root (k - 1 + 1) b Y (F + G b c) j ≤ limit r (L * Z b c - G b c) j) → Plays r … (truth r root (k - 1 + 1) b Y (F + G b c)) (L * Z b c - G b c)
    rewrite [Nat.sub_one_add_one k0] at this
    --> this : … → Above c (nx u b) A Y → (∀ (j : Bool), truth r root k b Y (F + G b c) j ≤ limit r (L * Z b c - G b c) j) → Plays r … (truth r root k b Y (F + G b c)) (L * Z b c - G b c)
    exact this e2 ab t
  have ⟨⟨_, _, f0⟩, p0⟩ := key two_pos rfl w0
  --> w✝¹ w✝ : Vec
  --> f0 : Fits r M O (c' 0 (rule 0 (om * 0.96))) (nx u 0) A B Y (Z 0 (c' 0 (rule 0 (om * 0.96)))) w✝¹ w✝
  --> p0 : ∀ (top : ℕ), 0 < L * Z 0 (c' 0 (rule 0 (om * 0.96))) - G 0 (c' 0 (rule 0 (om * 0.96))) ∧ Plays r (child 0 top (c' 0 (rule 0 (om * 0.96)))) (truth r root k 0 Y (F + G 0 (c' 0 (rule 0 (om * 0.96))))) (L * Z 0 (c' 0 (rule 0 (om * 0.96))) - G 0 (c' 0 (rule 0 (om * 0.96))))
  have ⟨⟨_, _, f1⟩, p1⟩ := key one_lt_two rfl w1
  --> f0 : Fits r M O (c' 0 (rule 0 (om * 0.96))) (nx u 0) A B Y (Z 0 (c' 0 (rule 0 (om * 0.96)))) w✝³ w✝²
  --> f1 : Fits r M O (c' 1 (rule 1 (om * 4e-2))) (nx u 1) A B Y (Z 1 (c' 1 (rule 1 (om * 4e-2)))) w✝¹ w✝
  --> p1 : ∀ (top : ℕ), 0 < L * Z 1 (c' 1 (rule 1 (om * 4e-2))) - G 1 (c' 1 (rule 1 (om * 4e-2))) ∧ Plays r (child 1 top (c' 1 (rule 1 (om * 4e-2)))) (truth r root k 1 Y (F + G 1 (c' 1 (rule 1 (om * 4e-2))))) (L * Z 1 (c' 1 (rule 1 (om * 4e-2))) - G 1 (c' 1 (rule 1 (om * 4e-2))))
  exact ⟨p0 _, p1 _, truth_step hr (bit_lt hu) (by unfold gains; positivity) hM o0 s0 s1 st f0 f1
    (bit_nx hu two_pos) (bit_nx hu one_lt_two) rfl (by rw [← ha])⟩

attribute [irreducible] level

def far (v : ℕ → ℕ → ℕ → ℕ → ℕ → ℕ → ℕ → ℕ → ℕ) : Go → Go :=
  level r root (v 0) (v 1 · · · · 0 0 0) (v 2 · 0 0 0 0 0 0) (fun a b c => if b % 2 = 0 ∧ c = 1 then v 3 a b c 0 0 0 0 else 0)
    fun _ _ _ _ _ _ _ _ => 0

theorem slow_eq : slow r root k q0 q1 q2 q3 = @far r root (vector r root k q0 q1 q2 q3 (200 + nearness root k))
    (fun a b c d e f g h i j l m n o p q s => if k = 0 then 0 else slow r root a b c d e f g h i j l m n o p q s) k q0 q1 q2 q3 := by
  funext u lam lam2 c hint est V om lin z z' d
  --> u lam lam2 c hint : ℕ;  est V om : ℝ;  lin : ℕ;  z z' : ℝ;  d : Chance.Draw
  --> ⊢ slow r root k q0 q1 q2 q3 u lam lam2 c hint est V om lin z z' d = far … … k q0 q1 q2 q3 u lam lam2 c hint est V om lin z z' d
  refine (slow.eq_def ..).trans ?_
  kernel_rfl slow vector

theorem right_slow (hr : r < 3) (ht : root < NM) (k : ℕ) (X : ℕ → ℕ) : Right r root k X (slow r root) := by
  induction k using Nat.strong_induction_on generalizing X with | _ k ih => ?_
  --> ih : ∀ m < k, ∀ (X : ℕ → ℕ), Right r root m X (slow r root)
  intro hk q0 q1 q2 q3 hX
  --> hk : k ≤ K;  q0 q1 q2 q3 : ℕ;  hX : Agree r X (vec r root (path q1 q2 q3 (q0 / 4)) (K - k))
  --> ⊢ Sound r root k (q0 % 4) X (slow r root k q0 q1 q2 q3)
  obtain ⟨Y, hY, e0, e1⟩ : ∃ Y, Agree r Y (vec r root (path q0 q1 q2 q3) (K - k + 1)) ∧
      (∀ M, vector r root k q0 q1 q2 q3 M 0 = total Y r M) ∧ ∀ M a b c d, vector r root k q0 q1 q2 q3 M 1 a b c d 0 0 0 = low Y a b c d := by
    let Y (i) := vector.Y r root (width r) (tt r) (fun j => path q0 q1 q2 q3 (K - k - j)) ((K - k + 1) * width r + i)
    have e (M w) : vector r root k q0 q1 q2 q3 M w = fun a b c d e f g => if w = 0 then total Y r M a b c d e f g else
        if w = 1 then low Y a b c d else if w = 2 then peak Y a else dots Y a b 1 - dots Y a b 0 := by
      unfold Y
      delta vector
      kernel_rfl vector.Y path
    exact ⟨Y, replay hr _ _ _ (by simp), by simp [e], by simp [e]⟩
  rewrite [slow_eq]
  --> ⊢ Sound r root k (q0 % 4) X (far (vector r root k q0 q1 q2 q3 (200 + nearness root k)) (fun a b c d e f g h i j l m n o p q s => if k = 0 then 0 else slow r root a b c d e f g h i j l m n o p q s) k q0 q1 q2 q3)
  simp only [far, e0, e1]
  --> ⊢ Sound r root k (q0 % 4) X (level r root (total Y r (200 + nearness root k)) (fun x1 x2 x3 x4 => low Y x1 x2 x3 x4) (fun x => vector r root k q0 q1 q2 q3 (200 + nearness root k) 2 x 0 0 0 0 0 0) (fun a b c => if b % 2 = 0 ∧ c = 1 then vector r root k q0 q1 q2 q3 (200 + nearness root k) 3 a b c 0 0 0 0 else 0) (fun x x_1 x_2 x_3 x_4 x_5 x_6 x_7 => 0) … k q0 q1 q2 q3)
  refine level_sound hr ht hk (fun i hi => by rw [hY i hi, vec_succ, hX.next hr _ i hi]) hY fun k0 => ?_
  --> k0 : k ≠ 0  ⊢ Right r root (k - 1) Y fun a b c d e f g h i j l m n o p q s => …
  simp only [if_neg k0]
  --> ⊢ Right r root (k - 1) Y fun a b c d e f g h i j l m n o p q s => slow r root a b c d e f g h i j l m n o p q s
  exact ih _ (by omega) Y

theorem right_wrap {G : (ℕ → ℕ) → Go} (hr : r < 3) (ht : root < NM) (ih : ∀ k X, Right r root k X (G X)) (k : ℕ) (X : ℕ → ℕ) :
    Right r root k X (wrap r root G X) := by
  intro hk _ _ _ _ hX
  --> hk : k ≤ K;  hX : Agree r X (vec r root (path q1✝ q2✝ q3✝ (q0✝ / 4)) (K - k))
  --> ⊢ Sound r root k (q0✝ % 4) X (wrap r root G X k q0✝ q1✝ q2✝ q3✝)
  unfold wrap node
  --> ⊢ Sound r root k (q0✝ % 4) X (level r root (total (next r X (q0✝ % 4)) r (200 + nearness root k)) (low (next r X (q0✝ % 4))) (peak (next r X (q0✝ % 4))) (dots (next r X (q0✝ % 4))) (guess (share root) (next r X (q0✝ % 4))) (G (next r X (q0✝ % 4))) k q0✝ q1✝ q2✝ q3✝)
  refine level_sound hr ht hk (by simp [Agree]) ?_ fun _ => ih _ _
  --> ⊢ Agree r (next r X (q0✝ % 4)) (vec r root (path q0✝ q1✝ q2✝ q3✝) (K - k + 1))
  rewrite [vec_succ]
  --> ⊢ Agree r (next r X (q0✝ % 4)) (next r (vec r root (path q1✝ q2✝ q3✝ (q0✝ / 4)) (K - k)) (q0✝ % 4))
  exact hX.next hr _

end RD

end
end

section -- Up.Nest


/-! The nested functions of `search` are copies of `wrap`.

Comparing them all at once takes exponential time, so each level is compared while its neighbours are variables.
The proof has the same binders as the definition, and so shares its subterms. -/
noncomputable section
namespace RD
open Numerics

def nest (r root : ℕ) : ℕ → (ℕ → ℕ) → Go
  | 0 => fun _ => slow r root
  | L + 1 => wrap r root (nest r root L)

def launch (r root : ℕ) (go : Go) : Chance.Draw → ℝ :=
  go K (bit (cls (NS + root))) 0 0 0 (cls (NS + root)) (start root) (start root)
    (min (mul (start root) (cc (NS + root))) (cc (NS + (NM + root)))) (2 ^ hints r root)
    (shift 0 root * (min r 1 : ℕ) - shift r root) 1000000 (Numerics.prob root / budget r) 0 1 1

def Same (f g : Go) : Prop := ∀ k q0 q1 q2 q3 u a b c s e V o l z z' d,
  f k q0 q1 q2 q3 u a b c s e V o l z z' d = g k q0 q1 q2 q3 u a b c s e V o l z z' d

theorem Same.eq {f g : Go} (h : Same f g) : f = g := by ext; /-> x✝¹⁶ x✝¹⁵ x✝¹⁴ x✝¹³ x✝¹² x✝¹¹ x✝¹⁰ x✝⁹ x✝⁸ x✝⁷ : ℕ;  x✝⁶ x✝⁵ x✝⁴ : ℝ;  x✝³ : ℕ;  x✝² x✝¹ : ℝ;  x✝ : Chance.Draw  ⊢ f x✝¹⁶ x✝¹⁵ x✝¹⁴ x✝¹³ x✝¹² x✝¹¹ x✝¹⁰ x✝⁹ x✝⁸ x✝⁷ x✝⁶ x✝⁵ x✝⁴ x✝³ x✝² x✝¹ x✝ = g x✝¹⁶ x✝¹⁵ x✝¹⁴ x✝¹³ x✝¹² x✝¹¹ x✝¹⁰ x✝⁹ x✝⁸ x✝⁷ x✝⁶ x✝⁵ x✝⁴ x✝³ x✝² x✝¹ x✝ -/ apply h

theorem nest_zero (r root X) : Same (slow r root) (nest r root 0 X) := by simp [Same, nest]

theorem nest_succ (r root L Y go) (f : Go → ℝ) (h : Same go (nest r root L Y)) (X k q0 q1 q2 q3 u a b c s e V o l z z' d)
    (hY : Y = next r X (q0 % 4)) (hf : f = (node r root Y · k q0 q1 q2 q3 u a b c s e V o l z z' d)) :
    f go = nest r root L.succ X k q0 q1 q2 q3 u a b c s e V o l z z' d := by
  simp only [hf, h.eq, hY, nest, wrap]

theorem nest_top (r root L Y go) (f : Go → ℝ) (h : Same go (nest r root L Y)) (d)
    (hY : Y = origin r root) (hf : f = (launch r root · d)) : f go = launch r root (nest r root L (origin r root)) d := by
  simp only [hf, h.eq, hY]

section
open Lean Meta

structure Binder where
  name : String
  var : Expr
  value : Option Expr

/-- Proves an equation by `rfl`, letting the kernel see only the values of the variables named. -/
def rflSeeing (names : List String) (goal : Expr) (all : Array Expr) : List Binder → MetaM Expr
  | [] => return mkAppN (.const (← mkAuxLemma [] (← mkForallFVars all goal) (← mkLambdaFVars all (← mkEqRefl goal.appArg!))) []) all
  | ⟨name, x, some v⟩ :: more => do
    unless name ∈ names do return ← rflSeeing names goal all more
    return mkAppN (.const ``Eq.ndrec [0, 1])
      #[← inferType x, v, ← mkLambdaFVars #[x] goal, ← rflSeeing names (goal.replaceFVar x v) all more, x, ← mkEqRefl v]
  | _ :: more => rflSeeing names goal all more

/-- Gives the depth and the proof. -/
def walkNest : ℕ → Expr → List Binder → MetaM (Expr × Expr)
  | 0, _, _ => failure
  | fuel + 1, e, ctx => do
    let stem (n : Name) := (n.toString.splitOn "_").head!
    let find (s : String) := (ctx.filter (·.name == s)).map (·.var)
    let under n t v (b : Expr) (close : Expr → Expr) := withLocalDeclD n t fun x => do
      let (L, p) ← walkNest fuel (b.instantiate1 x) (⟨stem n, x, v⟩ :: ctx)
      return (L, close (p.abstract #[x]))
    if let .lam n t b i := e then return ← under n t none b (.lam n t · i)
    let args := ((ctx.filter (·.value.isNone)).take 17).reverse.map (·.var)
    let call (n : Name) (a : List Expr) := mkAppN (.const n []) (find "run" ++ find "root" ++ a).toArray
    let .letE n t v b _ := e | return (.const ``Nat.zero [], call ``nest_zero ((find "X")[0]! :: args))
    if stem n != "go" then return ← under n t v b (.letE n t v · false)
    let (L, p) ← walkNest fuel v ctx
    let first := [L, (find "X")[0]!, v, .lam n t b .default, p]
    let p := if let some X := (find "X")[1]? then call ``nest_succ (first ++ X :: args) else call ``nest_top (first ++ find "d")
    let goals ← inferType p
    let all := (ctx.reverse.map (·.var)).toArray
    return (if args.length < 17 then L else .app (.const ``Nat.succ []) L, mkApp2 p
      (← rflSeeing ["X", "rest", "g", "half", "t1"] goals.bindingDomain! all (ctx.filter fun b => !(find "X").tail.contains b.var))
      (← rflSeeing ["rest", "g", "p", "rho", "rho2"] goals.bindingBody!.bindingDomain! all ctx))

elab "search_proof" : tactic => Elab.Tactic.liftMetaFinishingTactic fun g => do
  let (L, p) ← walkNest 9999 (← getConstInfo ``Numerics.search).value! []
  g.assign (mkAppN (.const ``Exists.intro [1]) ((← g.getType').getAppArgs ++ #[L, p]))

end

theorem search_eq : ∃ L, ∀ r root d, search r root d = launch r root (nest r root L (origin r root)) d := by
  search_proof

end RD

end
end

section -- Up.Network


/-! The growth rate in terms of the values of the merges. -/
noncomputable section
namespace RD
open Finset Real Numerics
open scoped Matrix

def height (r k b : ℕ) (x : Vec) : ℝ := E fun w => log (ratio 1 x (Rb r k b w))
def growth (r : ℕ) : ℝ := rate fun w => log (1 ⬝ᵥ R r 0 w)
def port (r k : ℕ) : Vec := lane pool (addr r k)
def merged (r j : ℕ) : Vec := (coef1 r j / 2 ^ 30 : ℝ) • port r (NS + j) + (coef2 r j / 2 ^ 30 : ℝ) • port r (NS + (NM + j))

def gap (s j r k : ℕ) : ℝ :=
  mean (share j) (scale s j) (port s (NS + j)) (port s (NS + (NM + j))) r k (bit (cls (NS + j))) + shift s j

theorem Pos.one : Pos (1 : Vec) := fun _ => one_pos

variable {r s k b j : ℕ} {x : Vec}

theorem bdd_log {R : W → Vec} (hR : ∀ w, Pos (R w)) (hx : Pos x) : Bdd fun w => log (ratio 1 x (R w)) :=
  bdd_comp_ratio hR .one hx log fun _ h => continuousAt_log h.ne'

theorem log_ratio {R : Vec} (hR : Pos R) (hx : Pos x) : log (ratio 1 x R) = log (x ⬝ᵥ R) - log (1 ⬝ᵥ R) :=
  log_div (hR.dot hx).ne' (hR.dot .one).ne'

variable [Fact Facts]

theorem dot_cons (r : ℕ) (b : Bool) (w : W) (x : Vec) : x ⬝ᵥ R r 0 (b :: w) = mat r b.toNat *ᵥ x ⬝ᵥ R r 0 w := dot_vecMul _ _ _

theorem norm_cons (r : ℕ) (b : Bool) (w : W) : 1 ⬝ᵥ R r 0 (b :: w) = mat r 0 *ᵥ 1 ⬝ᵥ R r 0 w := by
  simpa [← dot_vecMul, R, one_dotProduct, vecMul_swap r b.toNat] using (swap_swap b.toNat).bijective.sum_comp _

theorem height_step (hr : r < 3) (hb : b < 2) (hx : Pos x) :
    0.96 * height r 0 0 (mat r b *ᵥ x) + 0.04 * height r 0 1 (mat r b *ᵥ x) = height r 0 b x + growth r := by
  have := E_step (bdd_log (R_pos hr 0) (hx.mulVec hr b))
  --> this : (E fun w => log (ratio 1 (mat r b *ᵥ x) (R r 0 w))) = ∑ b_1, pb b_1 * E fun w => log (ratio 1 (mat r b *ᵥ x) (R r 0 (b_1 :: w)))
  convert this.symm
  --> ⊢ … = ∑ b_1, pb b_1 * E fun w => log (ratio 1 (mat r b *ᵥ x) (R r 0 (b_1 :: w)))
  · norm_num [height, Rb_toNat, add_comm]
  --> ⊢ height r 0 b x + growth r = E fun w => log (ratio 1 (mat r b *ᵥ x) (R r 0 w))
  rw [height, growth, rate, ← E_add]
  --> ⊢ (E fun w => log (ratio 1 x (Rb r 0 b w)) + (∑ b, pb b * log (1 ⬝ᵥ R r 0 (b :: w)) - log (1 ⬝ᵥ R r 0 w))) = …
  refine congrArg E (funext fun w => ?_)
  --> w : W
  --> ⊢ log (ratio 1 x (Rb r 0 b w)) + (∑ b, pb b * log (1 ⬝ᵥ R r 0 (b :: w)) - log (1 ⬝ᵥ R r 0 w)) = log (ratio 1 (mat r b *ᵥ x) (R r 0 w))
  simp [log_ratio, R_pos hr, Rb, hx, hx.mulVec hr, norm_cons, dot_cons _ _ _ x, toNat_beq hb]
  --> ⊢ log (mat r b *ᵥ x ⬝ᵥ R r 0 w) - log (mat r 0 *ᵥ 1 ⬝ᵥ R r 0 w) + (25⁻¹ * log (mat r 0 *ᵥ 1 ⬝ᵥ R r 0 w) + 24 / 25 * log (mat r 0 *ᵥ 1 ⬝ᵥ R r 0 w) - log (1 ⬝ᵥ R r 0 w)) = log (mat r b *ᵥ x ⬝ᵥ R r 0 w) - log (1 ⬝ᵥ R r 0 w)
  ring

theorem height_mem (hr : r < 3) (k b : ℕ) (h : ∀ i, 1 ≤ x i ∧ x i ≤ 10 ^ 19) : 0 ≤ height r k b x ∧ height r k b x ≤ 44 := by
  have p := Rb_pos hr k b
  --> p : ∀ (w : W), Pos (Rb r k b w)
  have d := bdd_log p fun i => one_pos.trans_le (h i).1
  --> d : Bdd fun w => log (ratio 1 x (Rb r k b w))
  have l (w) := le_ratio (y := x) (c := 1) (p w) .one (by simp [h])
  --> l : ∀ (w : W), 1 ≤ ratio 1 x (Rb r k b w)
  refine ⟨le_E d fun w => log_nonneg (l w), E_le d fun w => ?_⟩
  --> w : W  ⊢ log (ratio 1 x (Rb r k b w)) ≤ 44
  grw [log_le_iff_le_exp (one_pos.trans_le (l w)), ratio_le (c := 10 ^ 19) (p w) .one (by simp [h]),
    show exp 44 = exp 1 ^ 44 by simp, ← exp_one_gt_d9]
  --> ⊢ 10 ^ 19 ≤ 2.7182818283 ^ 44
  norm_num

theorem cls_lt (hk : k < NW) : cls k < U := ((fact% ports) k hk).2.2.1

theorem port_mem (hr : r < 3) (hk : k < NW) (i : Fin n) :
    cc k / 2 ^ 28 * lv (cls k) i ≤ port r k i ∧ 1 ≤ port r k i ∧ port r k i ≤ 2 ^ 63 := by
  have f : times _ _ < _ ∧ _ := of_ite (((fact% ports) k hk).2.2.2.2 r hr) i i.2
  --> f : times (cc k) (pool (lat (cls k) + ↑i)) < pool (addr r k + ↑i) / 16 ∧ pool (addr r k + ↑i) < 9223372036854775808
  rw [times_eq] at f
  --> f : cc k * pool (lat (cls k) + ↑i) / 2 ^ 32 < pool (addr r k + ↑i) / 16 ∧ …
  have : cc k * pool (lat (cls k) + i) ≤ 2 ^ 28 * pool (addr r k + i) ∧ 1 ≤ pool (addr r k + i) ∧ pool (addr r k + i) ≤ 2 ^ 63 := by omega
  rify at this
  --> this : ↑(cc k) * ↑(pool (lat (cls k) + ↑i)) ≤ 2 ^ 28 * ↑(pool (addr r k + ↑i)) ∧ 1 ≤ ↑(pool (addr r k + ↑i)) ∧ ↑(pool (addr r k + ↑i)) ≤ 2 ^ 63
  unfold lv port lane
  --> ⊢ ↑(cc k) / 2 ^ 28 * ↑(pool (lat (cls k) + ↑i)) ≤ ↑(pool (addr r k + ↑i)) ∧ 1 ≤ ↑(pool (addr r k + ↑i)) ∧ ↑(pool (addr r k + ↑i)) ≤ 2 ^ 63
  and_intros <;> linarith

theorem port_pos (hr : r < 3) (hk : k < NW) : Pos (port r k) := fun i => one_pos.trans_le (port_mem hr hk i).2.1

theorem port_height (hs : s < 3) (hj : j < NW) (hr : r < 3) (k b : ℕ) : 0 ≤ height r k b (port s j) ∧ height r k b (port s j) ≤ 44 :=
  height_mem hr k b fun i => (port_mem hs hj i).2.imp_right (·.trans (by norm_num))

theorem height_round {g e : ℝ} (hr : r < 3) (hk : k < NW) (g0 : 0 < g) (e0 : 0 ≤ e)
    (h : ∀ i, port r (dest k) i ≤ g * x i ∧ g * x i ≤ port r (dest k) i + e * errs i) :
    |height r 0 (bit (cls (dest k))) x + log g - height r 0 (bit (cls (dest k))) (port r (dest k))| ≤ e * blur k := by
  replace hk := ((fact% ports) k hk).1
  --> hk : dest k < NW
  rw [height, height, blur, ← E_const (log g), ← E_add, ← E_sub]
  --> ⊢ |E fun w => log (ratio 1 x (Rb r 0 (bit (cls (dest k))) w)) + log g - log (ratio 1 (port r (dest k)) (Rb r 0 (bit (cls (dest k))) w))| ≤ e * (noise1 (cls (dest k)) / ↑(cc (dest k)))
  generalize dest k = k at *
  --> h : ∀ (i : Fin n), port r k i ≤ g * x i ∧ g * x i ≤ port r k i + e * errs i;  hk : k < NW
  --> ⊢ |E fun w => log (ratio 1 x (Rb r 0 (bit (cls k)) w)) + log g - log (ratio 1 (port r k) (Rb r 0 (bit (cls k)) w))| ≤ e * (noise1 (cls k) / ↑(cc k))
  have := ((fact% ports) k hk).2.2.2.1
  --> this : 0 < cc k
  refine (((under_ratio (v := errs) hr (cls_lt hk) 0 (by positivity) (port_mem hr hk · |>.1) fun _ => Nat.cast_nonneg _).mul e0).mono
    (fun w => ?_) ?_).abs
  --> w : W  ⊢ |…| ≤ e * ratio (port r k) errs (Rb r 0 (bit (cls k)) w)
  · have p := Rb_pos hr 0 (bit (cls k)) w
    --> p : Pos (Rb r 0 (bit (cls k)) w)
    have q := port_pos hr hk
    --> q : Pos (port r k)
    have hx : Pos x := fun i => pos_of_mul_pos_right ((q i).trans_le (h i).1) g0.le
    have a := p.le (y := g • x) (h · |>.1)
    --> a : port r k ⬝ᵥ Rb r 0 (bit (cls k)) w ≤ g • x ⬝ᵥ Rb r 0 (bit (cls k)) w
    have b := p.le (a := g • x) (y := port r k + e • errs) (h · |>.2)
    --> b : g • x ⬝ᵥ Rb r 0 (bit (cls k)) w ≤ (port r k + e • errs) ⬝ᵥ Rb r 0 (bit (cls k)) w
    simp only [add_dotProduct, smul_dotProduct, smul_eq_mul] at a b
    --> a : port r k ⬝ᵥ Rb r 0 (bit (cls k)) w ≤ g * x ⬝ᵥ Rb r 0 (bit (cls k)) w
    --> b : g * x ⬝ᵥ Rb r 0 (bit (cls k)) w ≤ port r k ⬝ᵥ Rb r 0 (bit (cls k)) w + e * errs ⬝ᵥ Rb r 0 (bit (cls k)) w
    have := (Box.mk (p.dot q) le_rfl a ((abs_of_nonneg (sub_nonneg.2 a)).trans_le (sub_le_iff_le_add'.2 b))).near.log
    --> this : |log (g * x ⬝ᵥ Rb r 0 (bit (cls k)) w) - log (port r k ⬝ᵥ Rb r 0 (bit (cls k)) w)| ≤ e * errs ⬝ᵥ Rb r 0 (bit (cls k)) w / port r k ⬝ᵥ Rb r 0 (bit (cls k)) w
    rw [log_mul g0.ne' (p.dot hx).ne', mul_div_assoc] at this
    --> this : |log g + log (x ⬝ᵥ Rb r 0 (bit (cls k)) w) - …| ≤ e * (errs ⬝ᵥ Rb r 0 (bit (cls k)) w / port r k ⬝ᵥ Rb r 0 (bit (cls k)) w)
    rw [log_ratio p hx, log_ratio p q]
    --> ⊢ |log (x ⬝ᵥ Rb r 0 (bit (cls k)) w) - log (1 ⬝ᵥ Rb r 0 (bit (cls k)) w) + log g - (log (port r k ⬝ᵥ Rb r 0 (bit (cls k)) w) - log (1 ⬝ᵥ Rb r 0 (bit (cls k)) w))| ≤ …
    exact this.trans_eq' congr(|$(by ring)|)
  --> ⊢ e * (errs ⬝ᵥ wt (cls k) / (↑(cc k) / 2 ^ 28)) ≤ e * (noise1 (cls k) / ↑(cc k))
  · exact le_of_eq (by rw [noise1_eq]; /-> ⊢ e * (errs ⬝ᵥ wt (cls k) / (↑(cc k) / 2 ^ 28)) = e * (2 ^ 28 * errs ⬝ᵥ wt (cls k) / ↑(cc k)) -/ field)

theorem merged_mem (hr : r < 3) (hj : j < NM) (i : Fin n) :
    port r (dest (NS + (NS + j))) i ≤ merged r j i ∧ merged r j i ≤ port r (dest (NS + (NS + j))) i + 12 := by
  have f : _ ≤ 4 * (times _ _ + times _ _) ∧ 4 * (times _ _ + times _ _) ≤ _ :=
    of_ite ((of_ite (((fact% merges) j hj).2.2.2.2.2 r hr)).2.2.2.2 i i.2)
  --> f : pool (addr r (dest (NS + (NS + j))) + ↑i) ≤ 4 * (times (coef1 r j) (pool (addr r (NS + j) + ↑i)) + times (coef2 r j) (pool (addr r (NS + (NM + j)) + ↑i))) ∧ 4 * (times (coef1 r j) (pool (addr r (NS + j) + ↑i)) + times (coef2 r j) (pool (addr r (NS + (NM + j)) + ↑i))) ≤ pool (addr r (dest (NS + (NS + j))) + ↑i) + 4
  rify at f
  --> f : ↑(pool …) ≤ 4 * (↑(times (coef1 r j) (pool (addr r (NS + j) + ↑i))) + ↑(times (coef2 r j) …)) ∧ 4 * (↑(times (coef1 r j) (pool (addr r (NS + j) + ↑i))) + ↑(times (coef2 r j) …)) ≤ ↑(pool …) + 4
  dsimp [merged, port, lane]
  --> ⊢ ↑(pool (addr r (dest (NS + (NS + j))) + ↑i)) ≤ ↑(coef1 r j) / 2 ^ 30 * ↑(pool (addr r (NS + j) + ↑i)) + ↑(coef2 r j) / 2 ^ 30 * ↑(pool (addr r (NS + (NM + j)) + ↑i)) ∧ ↑(coef1 r j) / 2 ^ 30 * ↑(pool (addr r (NS + j) + ↑i)) + ↑(coef2 r j) / 2 ^ 30 * ↑(pool (addr r (NS + (NM + j)) + ↑i)) ≤ ↑(pool (addr r (dest (NS + (NS + j))) + ↑i)) + 12
  constructor <;> linarith [times_bounds (coef1 r j) (pool (addr r (NS + j) + i)),
    times_bounds (coef2 r j) (pool (addr r (NS + (NM + j)) + i))]

theorem merge_lt (hj : j < NM) : NS + j < NW ∧ NS + (NM + j) < NW ∧ NS + (NS + j) < NW := by
  have := (fact% slopes).1
  --> this : NS ≤ NM
  unfold NW
  --> ⊢ NS + j < NS + (NM + NM) ∧ NS + (NM + j) < NS + (NM + NM) ∧ NS + (NS + j) < NS + (NM + NM)
  omega

theorem gap_eq (hs : s < 3) (hj : j < NM) (hr : r < 3) (k : ℕ) : let H := height r k (bit (cls (NS + j)))
    gap s j r k = H (merged s j) - (1 - share j) * H (port s (NS + j)) - share j * H (port s (NS + (NM + j))) := by
  rw [gap, mean, ← E_const (shift s j), ← E_add]
  --> ⊢ let H := height r k (bit (cls (NS + j))); (E fun w => worth (share j) (scale s j) (port s (NS + j)) (port s (NS + (NM + j))) (Rb r k (bit (cls (NS + j))) w) + shift s j) = …
  simp only [height, ← E_mul, ← E_sub]
  --> ⊢ … = E fun w => log (ratio 1 (merged s j) (Rb r k (bit (cls (NS + j))) w)) - (1 - share j) * log (ratio 1 (port s (NS + j)) (Rb r k (bit (cls (NS + j))) w)) - share j * log (ratio 1 (port s (NS + (NM + j))) (Rb r k (bit (cls (NS + j))) w))
  refine congrArg E (funext fun w => ?_)
  --> w : W
  --> ⊢ worth (share j) (scale s j) (port s (NS + j)) (port s (NS + (NM + j))) (Rb r k (bit (cls (NS + j))) w) + shift s j = log (ratio 1 (merged s j) (Rb r k (bit (cls (NS + j))) w)) - (1 - share j) * log (ratio 1 (port s (NS + j)) (Rb r k (bit (cls (NS + j))) w)) - share j * log (ratio 1 (port s (NS + (NM + j))) (Rb r k (bit (cls (NS + j))) w))
  have p := Rb_pos hr k (bit (cls (NS + j))) w
  --> p : Pos (Rb r k (bit (cls (NS + j))) w)
  have := p.dot (port_pos hs (merge_lt hj).1)
  --> this : 0 < port s (NS + j) ⬝ᵥ Rb r k (bit (cls (NS + j))) w
  have := p.dot (port_pos hs (merge_lt hj).2.1)
  --> this : 0 < port s (NS + (NM + j)) ⬝ᵥ Rb r k (bit (cls (NS + j))) w
  have := p.dot .one
  --> this : 0 < 1 ⬝ᵥ Rb r k (bit (cls (NS + j))) w
  have ⟨_, _, _⟩ := coef_mem hs hj
  --> left✝¹ : 0 < coef1 s j;  left✝ : 0 < coef2 s j;  right✝ : coef1 s j < 2 ^ 32 ∧ coef2 s j < 2 ^ 32
  simp only [worth, val, ratio, merged, add_dotProduct, smul_dotProduct, smul_eq_mul, shift]
  generalize port s (NS + j) ⬝ᵥ _ = x at *
  --> x : ℝ;  this : 0 < x  ⊢ (long)
  generalize port s _ ⬝ᵥ _ = y at *
  --> y : ℝ;  this : 0 < y
  --> ⊢ log (1 + scale s j * 2 ^ 62 * (y / x)) - share j * log (scale s j * 2 ^ 62 * (y / x)) + (log (↑(coef1 s j) / 1073741824) + share j * log (↑(coef2 s j) / ↑(coef1 s j))) = log ((↑(coef1 s j) / 2 ^ 30 * x + ↑(coef2 s j) / 2 ^ 30 * y) / 1 ⬝ᵥ Rb r k (bit (cls (NS + j))) w) - (1 - share j) * log (x / 1 ⬝ᵥ Rb r k (bit (cls (NS + j))) w) - share j * log (y / 1 ⬝ᵥ Rb r k (bit (cls (NS + j))) w)
  rw [show scale s j * 2 ^ 62 = coef2 s j / coef1 s j by unfold scale; /-> ⊢ ↑(coef2 s j) / ↑(coef1 s j) / 4611686018427387904 * 2 ^ 62 = ↑(coef2 s j) / ↑(coef1 s j) -/ ring,
    show coef1 s j / 2 ^ 30 * x + coef2 s j / 2 ^ 30 * y = coef1 s j / 1073741824 * x * (1 + coef2 s j / coef1 s j * (y / x)) by field]
  --> ⊢ log (1 + ↑(coef2 s j) / ↑(coef1 s j) * (y / x)) - share j * log (↑(coef2 s j) / ↑(coef1 s j) * (y / x)) + … = log (↑(coef1 s j) / 1073741824 * x * (1 + ↑(coef2 s j) / ↑(coef1 s j) * (y / x)) / 1 ⬝ᵥ Rb r k (bit (cls (NS + j))) w) - … - …
  simp (disch := positivity) only [log_mul, log_div]
  --> ⊢ … - share j * (log ↑(coef2 s j) - log ↑(coef1 s j) + (log y - log x)) + (log ↑(coef1 s j) - log 1073741824 + share j * (log ↑(coef2 s j) - log ↑(coef1 s j))) = log ↑(coef1 s j) - log 1073741824 + log x + log … - log (1 ⬝ᵥ Rb r k (bit (cls (NS + j))) w) - (1 - share j) * (log x - log (1 ⬝ᵥ Rb r k (bit (cls (NS + j))) w)) - share j * (log y - log (1 ⬝ᵥ Rb r k (bit (cls (NS + j))) w))
  ring

theorem gap_mem (hs : s < 3) (hj : j < NM) (hr : r < 3) (k : ℕ) : |gap s j r k| ≤ 44 := by
  have ⟨a, b, c⟩ := merge_lt hj
  --> a : NS + j < NW;  b : NS + (NM + j) < NW;  c : NS + (NS + j) < NW
  have ⟨_, p0, p1, _⟩ := (fact% merges) j hj
  --> left✝ : 0 < Numerics.prob j;  p0 : 0 ≤ share j;  p1 : share j ≤ 1
  --> right✝ : cls (NS + (NM + j)) = cls (NS + j) ∧ bit (cls (dest (NS + (NS + j)))) = bit (cls (NS + j)) ∧ ∀ r < 3, merges (addr r (NS + j)) (addr r (NS + (NM + j))) (coef1 r j) (coef2 r j) (addr r (dest (NS + (NS + j)))) = 1
  have ⟨a0, a1⟩ := port_height hs a hr k (bit (cls (NS + j)))
  --> a0 : 0 ≤ height r k (bit (cls (NS + j))) (port s (NS + j))
  --> a1 : height r k (bit (cls (NS + j))) (port s (NS + j)) ≤ 44
  have ⟨b0, b1⟩ := port_height hs b hr k (bit (cls (NS + j)))
  --> b0 : 0 ≤ height r k (bit (cls (NS + j))) (port s (NS + (NM + j)))
  --> b1 : height r k (bit (cls (NS + j))) (port s (NS + (NM + j))) ≤ 44
  have := height_mem (x := merged s j) hr k (bit (cls (NS + j))) fun i => by
    --> i : Fin n  ⊢ 1 ≤ merged s j i ∧ merged s j i ≤ 10 ^ 19
    constructor <;> linarith [merged_mem hs hj i, (port_mem hs ((fact% ports) _ c).1 i).2]
  --> this : 0 ≤ height r k (bit (cls (NS + j))) (merged s j) ∧ height r k (bit (cls (NS + j))) (merged s j) ≤ 44
  rw [gap_eq hs hj hr, abs_le]
  --> ⊢ -44 ≤ height r k (bit (cls (NS + j))) (merged s j) - (1 - share j) * height r k (bit (cls (NS + j))) (port s (NS + j)) - share j * height r k (bit (cls (NS + j))) (port s (NS + (NM + j))) ∧ height r k (bit (cls (NS + j))) (merged s j) - (1 - share j) * height r k (bit (cls (NS + j))) (port s (NS + j)) - share j * height r k (bit (cls (NS + j))) (port s (NS + (NM + j))) ≤ 44
  constructor <;> nlinarith only [this, a0, a1, b0, b1, p0, p1]

theorem balance (f : ℕ → ℝ) : ∑ e ∈ range NW, (supply e - demand (dest e)) * f (dest e) =
    ∑ j ∈ range NS, flow j * (0.96 * f (dest j) + 0.04 * f (dest (NS + j)) - f j) +
    ∑ j ∈ range NM, Numerics.prob j * (f (dest (NS + (NS + j))) - (1 - share j) * f (NS + j) - share j * f (NS + (NM + j))) := by
  have : ∑ e ∈ range NW, demand (dest e) * f (dest e) = ∑ k ∈ range NW, demand k * f k := by
    rw [sum_range, sum_range]
    --> ⊢ ∑ i, demand (dest ↑i) * f (dest ↑i) = ∑ i, demand ↑i * f ↑i
    refine (Function.Injective.bijective_of_finite (f := fun e : Fin NW => ⟨_, ((fact% ports) e e.2).1⟩)
      fun a b e => Fin.ext ?_).sum_comp fun k => demand k * f k
    --> a b : Fin NW;  e : (fun e => ⟨dest ↑e, ⋯⟩) a = (fun e => ⟨dest ↑e, ⋯⟩) b  ⊢ ↑a = ↑b
    simpa [((fact% ports) _ (Fin.isLt _)).2.1] using congr(src $e)
  rw [sum_congr rfl fun _ _ => sub_mul _ _ _, sum_sub_distrib, this]
  --> ⊢ ∑ x ∈ range NW, supply x * f (dest x) - ∑ k ∈ range NW, demand k * f k = …
  nth_rw 1 [show NW = NS + (NS + (NM + (NM - NS))) by have := (fact% slopes).1; unfold NW; /-> this : NS ≤ NM  ⊢ NS + (NM + NM) = NS + (NS + (NM + (NM - NS))) -/ omega]
  --> ⊢ ∑ x ∈ range (NS + (NS + (NM + (NM - NS)))), supply x * f (dest x) - ∑ k ∈ range NW, demand k * f k = …
  simp only [NW, sum_range_add]
  --> ⊢ ∑ x ∈ range NS, supply x * f (dest x) + (∑ x ∈ range NS, supply (NS + x) * f (dest (NS + x)) + (∑ x ∈ range NM, supply (NS + (NS + x)) * f (dest (NS + (NS + x))) + ∑ x ∈ range (NM - NS), supply (NS + (NS + (NM + x))) * f (dest (NS + (NS + (NM + x)))))) - (∑ k ∈ range NS, demand k * f k + (∑ x ∈ range NM, demand (NS + x) * f (NS + x) + ∑ x ∈ range NM, demand (NS + (NM + x)) * f (NS + (NM + x)))) = …
  simp [sum_range, supply, demand]
  rw [← add_assoc, add_sub_add_comm]
  simp only [← sum_add_distrib, ← sum_sub_distrib]
  congr! 2 <;> ring

theorem growth_eq (hr : r < 3) :
    |mass * growth r + ∑ j ∈ range NS, flow j * log (grow j) + ∑ j ∈ range NM, Numerics.prob j * gap r j r 0| ≤ slack := by
  let f (k) := height r 0 (bit (cls k)) (port r k) - 22
  have sum {m : ℕ} {a b : ℕ → ℝ} (h : ∀ j < m, |a j| ≤ b j) :=
    abs_le.1 ((abs_sum_le_sum_abs a (range m)).trans (sum_le_sum fun j hj => h j (mem_range.1 hj)))
  --> sum : ∀ {m : ℕ} {a b : ℕ → ℝ}, (∀ j < m, |a j| ≤ b j) → -∑ i ∈ range m, b i ≤ ∑ i ∈ range m, a i ∧ ∑ i ∈ range m, a i ≤ ∑ i ∈ range m, b i
  have a (e) (he : e < NW) : |(supply e - demand (dest e)) * f (dest e)| ≤ |supply e - demand (dest e)| * 22 := by
    have := port_height hr ((fact% ports) e he).1 hr 0 (bit (cls (dest e)))
    --> this : 0 ≤ height r 0 (bit (cls (dest e))) (port r (dest e)) ∧ height r 0 (bit (cls (dest e))) (port r (dest e)) ≤ 44
    grw [abs_mul, show |f (dest e)| ≤ 22 by unfold f; /-> ⊢ |height r 0 (bit (cls (dest e))) (port r (dest e)) - 22| ≤ 22 -/ exact abs_le.2 ⟨by linarith, by linarith⟩]
  have b (j) (hj : j < NS) : |flow j * growth r + flow j * log (grow j) - flow j * (0.96 * f (dest j) + 0.04 * f (dest (NS + j)) - f j)| ≤
      flow j * grow j * (0.96 * blur j + 0.04 * blur (NS + j)) := by
    have ⟨f0, g0, b0, b1, h⟩ := (fact% splits) j hj
    --> f0 : 0 < flow j;  g0 : 0 < grow j;  b0 : bit (cls (dest j)) = 0;  b1 : bit (cls (dest (NS + j))) = 1
    --> h : ∀ r < 3, addr r (dest (NS + j)) = addr r (dest j) ∧ splits (tt r) (addr r j) (bit (cls j)) (grow j) (addr r (dest j)) = 1
    have l1 := (merge_lt (hj.trans_le (fact% slopes).1)).1
    --> l1 : NS + j < NW
    have l0 : j < NW := by omega
    have m := move_rounds hr (bit_lt (cls_lt l0)) (grow j) (addr r j)
    --> m : Rounds (grow j) (mat r (bit (cls j)) *ᵥ lane pool (addr r j)) fun i => ↑(move (tt r) (addr r j) (bit (cls j)) (grow j) ↑i)
    simp only [← of_ite (h r hr).2 _ (Fin.isLt _)] at m
    --> m : Rounds (grow j) (mat r (bit (cls j)) *ᵥ lane pool (addr r j)) fun i => ↑(pool (addr r (dest j) + ↑i))
    rify at g0
    --> g0 : 0 < ↑(grow j)
    have x := abs_le.1 (height_round hr l0 g0 g0.le m)
    --> x : -(↑(grow j) * blur j) ≤ height r 0 (bit (cls (dest j))) (mat r (bit (cls j)) *ᵥ lane pool (addr r j)) + log ↑(grow j) - height r 0 (bit (cls (dest j))) (port r (dest j)) ∧ height r 0 (bit (cls (dest j))) (mat r (bit (cls j)) *ᵥ lane pool (addr r j)) + log ↑(grow j) - height r 0 (bit (cls (dest j))) (port r (dest j)) ≤ ↑(grow j) * blur j
    have y := abs_le.1 (height_round hr l1 g0 g0.le (by rw [port, (h r hr).1]; /-> ⊢ ∀ (i : Fin n), lane pool (addr r (dest j)) i ≤ ↑(grow j) * ?m.509 i ∧ ↑(grow j) * ?m.509 i ≤ lane pool (addr r (dest j)) i + ↑(grow j) * errs i -/ exact m))
    --> y : -(↑(grow j) * blur (NS + j)) ≤ height r 0 (bit (cls (dest (NS + j)))) (mat r (bit (cls j)) *ᵥ lane pool (addr r j)) + log ↑(grow j) - height r 0 (bit (cls (dest (NS + j)))) (port r (dest (NS + j))) ∧ height r 0 (bit (cls (dest (NS + j)))) (mat r (bit (cls j)) *ᵥ lane pool (addr r j)) + log ↑(grow j) - height r 0 (bit (cls (dest (NS + j)))) (port r (dest (NS + j))) ≤ ↑(grow j) * blur (NS + j)
    have z := height_step hr (bit_lt (cls_lt l0)) (port_pos hr l0)
    --> z : 0.96 * height r 0 0 (mat r (bit (cls j)) *ᵥ port r j) + 4e-2 * height r 0 1 (mat r (bit (cls j)) *ᵥ port r j) = height r 0 (bit (cls j)) (port r j) + growth r
    simp only [f, b0, b1, port] at x y z ⊢
    --> z : 0.96 * height r 0 0 (mat r (bit (cls j)) *ᵥ lane pool (addr r j)) + 4e-2 * height r 0 1 (mat r (bit (cls j)) *ᵥ lane pool (addr r j)) = height r 0 (bit (cls j)) (lane pool (addr r j)) + growth r
    --> x : -(↑(grow j) * blur j) ≤ height r 0 0 … + log ↑(grow j) - height r 0 0 (lane pool (addr r (dest j))) ∧ height r 0 0 … + log ↑(grow j) - height r 0 0 (lane pool (addr r (dest j))) ≤ ↑(grow j) * blur j
    --> y : -(↑(grow j) * blur (NS + j)) ≤ height r 0 1 … + log ↑(grow j) - height r 0 1 (lane pool (addr r (dest (NS + j)))) ∧ height r 0 1 … + log ↑(grow j) - height r 0 1 (lane pool (addr r (dest (NS + j)))) ≤ ↑(grow j) * blur (NS + j)
    --> ⊢ |… - flow j * (0.96 * (height r 0 0 (lane pool (addr r (dest j))) - 22) + 4e-2 * (height r 0 1 (lane pool (addr r (dest (NS + j)))) - 22) - (height r 0 (bit (cls j)) (lane pool (addr r j)) - 22))| ≤ …
    exact abs_le.2 ⟨by linear_combination flow j * (0.96 * x.1 + 0.04 * y.1 + z), by linear_combination flow j * (0.96 * x.2 + 0.04 * y.2 - z)⟩
  have c (j) (hj : j < NM) : |Numerics.prob j * gap r j r 0 - Numerics.prob j *
      (f (dest (NS + (NS + j))) - (1 - share j) * f (NS + j) - share j * f (NS + (NM + j)))| ≤ Numerics.prob j * 6 * blur (NS + (NS + j)) := by
    have ⟨f0, _, _, b0, b1, _⟩ := (fact% merges) j hj
    --> f0 : 0 < Numerics.prob j;  left✝¹ : 0 ≤ share j;  left✝ : share j ≤ 1
    --> b0 : cls (NS + (NM + j)) = cls (NS + j);  b1 : bit (cls (dest (NS + (NS + j)))) = bit (cls (NS + j))
    --> right✝ : ∀ r < 3, merges (addr r (NS + j)) (addr r (NS + (NM + j))) (coef1 r j) (coef2 r j) (addr r (dest (NS + (NS + j)))) = 1
    have x := abs_le.1 (height_round (x := merged r j) (e := 6) hr (merge_lt hj).2.2 one_pos (by simp) fun i => by
      --> i : Fin n
      --> ⊢ port r (dest (NS + (NS + j))) i ≤ 1 * merged r j i ∧ 1 * merged r j i ≤ port r (dest (NS + (NS + j))) i + 6 * errs i
      have : 2 ≤ errs i := Nat.ofNat_le_cast.2 (Nat.le_add_left _ _)
      constructor <;> linarith [merged_mem hr hj i])
    --> x : -(6 * blur (NS + (NS + j))) ≤ height r 0 (bit (cls (dest (NS + (NS + j))))) (merged r j) + log 1 - height r 0 (bit (cls (dest (NS + (NS + j))))) (port r (dest (NS + (NS + j)))) ∧ height r 0 (bit (cls (dest (NS + (NS + j))))) (merged r j) + log 1 - height r 0 (bit (cls (dest (NS + (NS + j))))) (port r (dest (NS + (NS + j)))) ≤ 6 * blur (NS + (NS + j))
    rw [gap_eq hr hj hr]
    --> ⊢ |Numerics.prob j * (height r 0 (bit (cls (NS + j))) (merged r j) - (1 - share j) * height r 0 (bit (cls (NS + j))) (port r (NS + j)) - share j * height r 0 (bit (cls (NS + j))) (port r (NS + (NM + j)))) - …| ≤ …
    simp only [f, b0, b1, log_one] at x ⊢
    --> x : -(6 * blur (NS + (NS + j))) ≤ height r 0 (bit (cls (NS + j))) (merged r j) + 0 - height r 0 (bit (cls (NS + j))) (port r (dest (NS + (NS + j)))) ∧ height r 0 (bit (cls (NS + j))) (merged r j) + 0 - height r 0 (bit (cls (NS + j))) (port r (dest (NS + (NS + j)))) ≤ 6 * blur (NS + (NS + j))
    --> ⊢ |… - Numerics.prob j * (height r 0 (bit (cls (NS + j))) (port r (dest (NS + (NS + j)))) - 22 - (1 - share j) * (height r 0 (bit (cls (NS + j))) (port r (NS + j)) - 22) - share j * (height r 0 (bit (cls (NS + j))) (port r (NS + (NM + j))) - 22))| ≤ …
    exact abs_le.2 ⟨by linear_combination Numerics.prob j * x.1, by linear_combination Numerics.prob j * x.2⟩
  replace a := sum a
  --> a : -∑ i ∈ range NW, |supply i - demand (dest i)| * 22 ≤ ∑ i ∈ range NW, (supply i - demand (dest i)) * f (dest i) ∧ ∑ i ∈ range NW, (supply i - demand (dest i)) * f (dest i) ≤ ∑ i ∈ range NW, |supply i - demand (dest i)| * 22
  replace b := sum b
  --> b : -∑ i ∈ range NS, flow i * ↑(grow i) * (0.96 * blur i + 4e-2 * blur (NS + i)) ≤ ∑ i ∈ range NS, (flow i * growth r + flow i * log ↑(grow i) - flow i * (0.96 * f (dest i) + 4e-2 * f (dest (NS + i)) - f i)) ∧ ∑ i ∈ range NS, (flow i * growth r + flow i * log ↑(grow i) - flow i * (0.96 * f (dest i) + 4e-2 * f (dest (NS + i)) - f i)) ≤ ∑ i ∈ range NS, flow i * ↑(grow i) * (0.96 * blur i + 4e-2 * blur (NS + i))
  replace c := sum c
  simp only [balance, sum_sub_distrib, sum_add_distrib, ← sum_mul] at a b c
  --> b : … ≤ (∑ i ∈ range NS, flow i) * growth r + ∑ x ∈ range NS, flow x * log ↑(grow x) - ∑ x ∈ range NS, flow x * (0.96 * f (dest x) + 4e-2 * f (dest (NS + x)) - f x) ∧ (∑ i ∈ range NS, flow i) * growth r + ∑ x ∈ range NS, flow x * log ↑(grow x) - ∑ x ∈ range NS, flow x * (0.96 * f (dest x) + 4e-2 * f (dest (NS + x)) - f x) ≤ …
  rw [mass, slack, abs_le]
  constructor <;> linarith only [a, b, c]

def emit (c : ℕ) (x : ℕ → ℝ) (j : ℕ) : ℝ := ∑ s ∈ range h, x s * (entry c s j / 2 ^ 32)

def weight : W → ℕ → ℝ
  | [] => fun j => emit 0 (fun _ => 1) j + emit 1 (fun _ => 1) j
  | c :: u => emit c.toNat (weight u)

/-- The law of the reproduction, up to a factor. -/
def Q (u : W) : ℝ := ∑ j ∈ range h, perron j * weight u j

theorem weight_nonneg (u : W) (j : ℕ) : 0 ≤ weight u j := by
  induction u generalizing j with
  --> ⊢ 0 ≤ weight [] j
  | nil => unfold weight emit; /-> ⊢ 0 ≤ ∑ s ∈ range h, (fun x => 1) s * (↑(entry 0 s j) / 2 ^ 32) + ∑ s ∈ range h, (fun x => 1) s * (↑(entry 1 s j) / 2 ^ 32) -/ positivity
  --> c : Bool;  u : List Bool;  ih : ∀ (j : ℕ), 0 ≤ weight u j  ⊢ 0 ≤ weight (c :: u) j
  | cons c u ih => rw [weight, emit]; /-> ⊢ 0 ≤ ∑ s ∈ range h, weight u s * (↑(entry c.toNat s j) / 2 ^ 32) -/ exact sum_nonneg fun s _ => by have := ih s; /-> s : ℕ;  x✝ : s ∈ range h;  this : 0 ≤ weight u s  ⊢ 0 ≤ weight u s * (↑(entry c.toNat s j) / 2 ^ 32) -/ positivity

theorem R_eq (b : Bool) (w : W) :
    R r 0 (b :: w) = fun j : Fin n => ∑ u ∈ words w.length, weight u (j / 2) * tr r ^ mis ((j % 2 == (1 : ℕ)) ^^ b) w u := by
  have this (x : ℕ → ℝ) (b : Bool) (j : Fin n) :=
    sum_pairs fun i => x i * (entry ((i + j + b.toNat) % 2) (i / 2) (j / 2) / 2 ^ 32 * tr r ^ ((j + b.toNat) % 2))
  --> this : ∀ (x : ℕ → ℝ) (b : Bool) (j : Fin n), ∑ i, x ↑i * (↑(entry ((↑i + ↑j + b.toNat) % 2) (↑i / 2) (↑j / 2)) / 2 ^ 32 * tr r ^ ((↑j + b.toNat) % 2)) = ∑ j_1 ∈ range h, (x (2 * j_1) * (↑(entry ((2 * j_1 + ↑j + b.toNat) % 2) (2 * j_1 / 2) (↑j / 2)) / 2 ^ 32 * tr r ^ ((↑j + b.toNat) % 2)) + x (2 * j_1 + 1) * (↑(entry ((2 * j_1 + 1 + ↑j + b.toNat) % 2) ((2 * j_1 + 1) / 2) (↑j / 2)) / 2 ^ 32 * tr r ^ ((↑j + b.toNat) % 2)))
  induction w generalizing b with ext j
  | nil =>
    --> j : Fin n
    --> ⊢ R r 0 [b] j = ∑ u ∈ words [].length, weight u (↑j / 2) * tr r ^ mis (↑j % 2 == 1 ^^ b) [] u
    refine (this 1 b j).trans ?_
    --> ⊢ ∑ j_1 ∈ range h, (1 (2 * j_1) * (↑(entry ((2 * j_1 + ↑j + b.toNat) % 2) (2 * j_1 / 2) (↑j / 2)) / 2 ^ 32 * tr r ^ ((↑j + b.toNat) % 2)) + 1 (2 * j_1 + 1) * (↑(entry ((2 * j_1 + 1 + ↑j + b.toNat) % 2) ((2 * j_1 + 1) / 2) (↑j / 2)) / 2 ^ 32 * tr r ^ ((↑j + b.toNat) % 2))) = …
    rcases Nat.mod_two_eq_zero_or_one j with e | e <;> cases b <;>
      simp [Nat.add_mod, e, Nat.mul_add_div, weight, emit, mis, sum_add_distrib, ← sum_mul] <;> ring
  | cons c w ih =>
    --> c : Bool;  w : List Bool
    --> ih : ∀ (b : Bool), R r 0 (b :: w) = fun j => ∑ u ∈ words w.length, weight u (↑j / 2) * tr r ^ mis (↑j % 2 == 1 ^^ b) w u
    --> j : Fin n
    --> ⊢ R r 0 (b :: c :: w) j = ∑ u ∈ words (c :: w).length, weight u (↑j / 2) * tr r ^ mis (↑j % 2 == 1 ^^ b) (c :: w) u
    rw [R, ih]
    --> ⊢ ((fun j => ∑ u ∈ words w.length, weight u (↑j / 2) * tr r ^ mis (↑j % 2 == 1 ^^ c) w u) ᵥ* mat (if 0 = 0 then r else 0) b.toNat) j = …
    refine (this (fun j => ∑ u ∈ words w.length, weight u (j / 2) * tr r ^ mis ((j % 2 == 1) ^^ c) w u) b j).trans ?_
    simp only [List.length_cons, sum_words_succ, Fintype.sum_bool, weight, emit, sum_mul, ← sum_add_distrib, mis]
    rw [sum_comm]
    congr! 2
    --> a✝¹ : x✝¹ ∈ words w.length;  a✝ : x✝ ∈ range h  ⊢ (long)
    rcases Nat.mod_two_eq_zero_or_one j with e | e <;> cases b <;> simp [Nat.add_mod, e, Nat.mul_add_div] <;> ring

def initial : Vec := fun j => perron (j / 2)

theorem initial_pos : Pos initial := fun j => ((fact% perron) _ (by have := n_eq; omega)).1

theorem partn_eq (r : ℕ) (w : W) : partn Q (tr r) w = mat r 0 *ᵥ initial ⬝ᵥ R r 0 w := by
  refine .trans ?_ (dot_cons r false w _)
  --> ⊢ partn Q (tr r) w = initial ⬝ᵥ R r 0 (false :: w)
  rw [R_eq]
  --> ⊢ partn Q (tr r) w = initial ⬝ᵥ fun j => ∑ u ∈ words (List.length w), weight u (↑j / 2) * tr r ^ mis (↑j % 2 == 1 ^^ false) w u
  refine .trans ?_ (sum_pairs fun j => perron (j / 2) * ∑ u ∈ words w.length, weight u (j / 2) * tr r ^ mis ((j % 2 == 1) ^^ false) w u).symm
  --> ⊢ partn Q (tr r) w = ∑ j ∈ range h, (perron (2 * j / 2) * ∑ u ∈ words (List.length w), weight u (2 * j / 2) * tr r ^ mis (2 * j % 2 == 1 ^^ false) w u + perron ((2 * j + 1) / 2) * ∑ u ∈ words (List.length w), weight u ((2 * j + 1) / 2) * tr r ^ mis ((2 * j + 1) % 2 == 1 ^^ false) w u)
  simp only [partn, Q, Fintype.sum_bool, sum_mul, mul_sum, ← sum_add_distrib]
  --> ⊢ ∑ x ∈ words (List.length w), ∑ x_1 ∈ range h, (perron x_1 * weight x x_1 * tr r ^ mis true w x + perron x_1 * weight x x_1 * tr r ^ mis false w x) = ∑ x ∈ range h, ∑ x_1 ∈ words (List.length w), (perron (2 * x / 2) * (weight x_1 (2 * x / 2) * tr r ^ mis (2 * x % 2 == 1 ^^ false) w x_1) + perron ((2 * x + 1) / 2) * (weight x_1 ((2 * x + 1) / 2) * tr r ^ mis ((2 * x + 1) % 2 == 1 ^^ false) w x_1))
  rw [sum_comm]
  --> ⊢ ∑ y ∈ range h, ∑ x ∈ words (List.length w), (perron y * weight x y * tr r ^ mis true w x + perron y * weight x y * tr r ^ mis false w x) = …
  simp [Nat.mul_add_div, mul_assoc, add_comm (G := ℝ)]

theorem sum_Q (m : ℕ) : 2 * ∑ u ∈ words m, Q u ≤ exp (2 * Q [] + m * num 2) := by
  induction m with
  --> ⊢ 2 * ∑ u ∈ words 0, Q u ≤ rexp (2 * Q [] + ↑0 * num 2)
  | zero => simpa using (le_add_of_nonneg_right zero_le_one).trans (add_one_le_exp _)
  | succ m ih =>
    --> ih : 2 * ∑ u ∈ words m, Q u ≤ rexp (2 * Q [] + ↑m * num 2)
    --> ⊢ 2 * ∑ u ∈ words (m + 1), Q u ≤ rexp (2 * Q [] + ↑(m + 1) * num 2)
    grw [Nat.cast_succ, add_one_mul, ← add_assoc, exp_add, ← ih, mul_assoc, sum_words_succ, sum_comm, sum_mul]
    --> ⊢ 2 * ∑ y ∈ words m, ∑ x, Q (x :: y) ≤ 2 * ∑ i ∈ words m, Q i * rexp (num 2)
    gcongr with u
    --> u : W;  a✝ : u ∈ words m  ⊢ ∑ x, Q (x :: u) ≤ Q u * rexp (num 2)
    have := sum_le_sum fun s hs => mul_le_mul_of_nonneg_left ((fact% perron) s (mem_range.1 hs)).2
      (div_nonneg (weight_nonneg u s) (b := 2 ^ 32) (by simp))
    --> this : ∑ i ∈ range h, weight u i / 2 ^ 32 * ∑ j ∈ range h, ↑(entry 0 i j + entry 1 i j) * perron j ≤ ∑ i ∈ range h, weight u i / 2 ^ 32 * (4294967296 * rexp (num 2) * perron i)
    simp only [Q, Fintype.sum_bool, weight, emit, sum_mul, mul_sum, ← sum_add_distrib] at this ⊢
    --> this : ∑ x ∈ range h, ∑ i ∈ range h, weight u x / 2 ^ 32 * (↑(entry 0 x i + entry 1 x i) * perron i) ≤ …
    --> ⊢ ∑ x ∈ range h, ∑ x_1 ∈ range h, (perron x * (weight u x_1 * (↑(entry true.toNat x_1 x) / 2 ^ 32)) + perron x * (weight u x_1 * (↑(entry false.toNat x_1 x) / 2 ^ 32))) ≤ ∑ i ∈ range h, perron i * weight u i * rexp (num 2)
    rw [sum_comm]
    --> ⊢ ∑ y ∈ range h, ∑ x ∈ range h, (perron x * (weight u y * (↑(entry true.toNat y x) / 2 ^ 32)) + perron x * (weight u y * (↑(entry false.toNat y x) / 2 ^ 32))) ≤ …
    exact (this.trans_eq (sum_congr rfl fun _ _ => by ring)).trans_eq' (by congr! 2; simp; /-> a✝¹ : x✝¹ ∈ range h;  a✝ : x✝ ∈ range h  ⊢ weight u x✝¹ / 2 ^ 32 * ((↑(entry 0 x✝¹ x✝) + ↑(entry 1 x✝¹ x✝)) * perron x✝) = perron x✝ * (weight u x✝¹ * (↑(entry 1 x✝¹ x✝) / 2 ^ 32)) + perron x✝ * (weight u x✝¹ * (↑(entry 0 x✝¹ x✝) / 2 ^ 32)) -/ ring)

theorem value_le : ∃ d : ℝ → ℝ, (∀ r < 3, ∀ s < 3, growth r + (log (tr s) - log (tr r)) * d (log (tr r)) ≤ growth s) ∧
    ∀ a b, d a < 1 / 16 → 1 / 16 < d b → ∃ x ∈ Set.uIcc a b,
      _root_.value * log 2 + growth 0 + (x - log (tr 0)) * d (log (tr 0)) ≤ num 2 + x / 16 := by
  have h0 (u) : 0 ≤ Q u := sum_nonneg fun s hs => mul_nonneg ((fact% perron) s (mem_range.1 hs)).1.le (weight_nonneg _ _)
  have b {r x} (hr : r < 3) (hx : Pos x) := (bdd_log (R_pos hr 0) (hx.mulVec hr 0)).congr
    fun w => log_ratio (R_pos hr 0 w) (hx.mulVec hr 0)
  --> b : ∀ {r : ℕ} {x : Fin n → ℝ}, r < 3 → Pos x → Bdd fun w => log (mat r 0 *ᵥ x ⬝ᵥ R r 0 w) - log (1 ⬝ᵥ R r 0 w)
  have e (r) (hr : r < 3) : gam Q (log (tr r)) = growth r :=
    rate_congr (by simpa only [exp_log (tr_pos hr), partn_eq] using b hr initial_pos)
  obtain ⟨d, h1, h2⟩ := value_upper (I := (fun r => log (tr r)) '' {r | r < 3}) h0 (fun m => by
    --> m : ℕ  ⊢ ∃ u ∈ words m, 0 < Q u
    by_contra! h
    --> h : ∀ u ∈ words m, Q u ≤ 0  ⊢ False
    refine ((R_pos three_pos 0 (.replicate m true)).dot (initial_pos.mulVec three_pos 0)).ne' ?_
    --> ⊢ mat 0 0 *ᵥ initial ⬝ᵥ R 0 0 (List.replicate m true) = 0
    rw [← partn_eq, partn, List.length_replicate]
    --> ⊢ ∑ σ, ∑ u ∈ words m, Q u * tr 0 ^ mis σ (List.replicate m true) u = 0
    exact sum_eq_zero fun _ _ => sum_eq_zero fun u hu => by simp [(h u hu).antisymm (h0 u)]) sum_Q (by
    --> ⊢ ∀ s ∈ (fun r => log (tr r)) '' {r | r < 3}, ∀ (b : Bool), Bdd fun w => log (partn Q (rexp s) (b :: w)) - log (partn Q (rexp s) w)
    rintro _ ⟨r, hr, rfl⟩ c
    --> r : ℕ;  hr : r ∈ {r | r < 3};  c : Bool
    --> ⊢ Bdd fun w => log (partn Q (rexp ((fun r => log (tr r)) r)) (c :: w)) - log (partn Q (rexp ((fun r => log (tr r)) r)) w)
    refine ((((b hr initial_pos).comp (c :: ·)).sub (b hr initial_pos)).add (b hr .one)).congr fun w => ?_
    --> w : List Bool
    --> ⊢ log (mat r 0 *ᵥ initial ⬝ᵥ R r 0 (c :: w)) - log (1 ⬝ᵥ R r 0 (c :: w)) - (log (mat r 0 *ᵥ initial ⬝ᵥ R r 0 w) - log (1 ⬝ᵥ R r 0 w)) + (log (mat r 0 *ᵥ 1 ⬝ᵥ R r 0 w) - log (1 ⬝ᵥ R r 0 w)) = …
    simp only [exp_log (tr_pos hr), partn_eq, norm_cons]
    --> ⊢ … - log (mat r 0 *ᵥ 1 ⬝ᵥ R r 0 w) - … + … = log (mat r 0 *ᵥ initial ⬝ᵥ R r 0 (c :: w)) - log (mat r 0 *ᵥ initial ⬝ᵥ R r 0 w)
    ring)
  --> d : ℝ → ℝ
  --> h1 : ∀ s ∈ (fun r => log (tr r)) '' {r | r < 3}, ∀ s' ∈ (fun r => log (tr r)) '' {r | r < 3}, gam Q s + (s' - s) * d s ≤ gam Q s'
  --> h2 : ∀ (a b : ℝ), d a < 1 / 16 → 1 / 16 < d b → ∃ x ∈ Set.uIcc a b, ∀ s ∈ (fun r => log (tr r)) '' {r | r < 3}, _root_.value * log 2 + gam Q s + (x - s) * d s ≤ num 2 + x / 16
  exact ⟨d, fun r hr s hs => e r hr ▸ e s hs ▸ h1 _ ⟨r, hr, rfl⟩ _ ⟨s, hs, rfl⟩,
    fun a b ha hb => (h2 a b ha hb).imp fun x h => ⟨h.1, e 0 three_pos ▸ h.2 _ ⟨0, by simp, rfl⟩⟩⟩

end RD

end
end

section -- Up.Final



/-! The three runs bound the growth rates at three nearby slopes, and convexity does the rest. -/
noncomputable section
namespace RD
open Finset Real Numerics

def score (r root : ℕ) (j : Bool) : ℝ :=
  let y := gap r root r 0 - gap 0 root r (K + 1)
  if r = 0 then cond j (gain * (|gap 0 root 1 (K + 1) - gap 0 root 0 0| + |gap 0 root 2 (K + 1) - gap 0 root 0 0|)) (gap 0 root 0 0)
  else cond j (-y) y

variable [Fact Facts] {r root : ℕ}

theorem out_search (hr : r < 3) (ht : root < NM) :
    Out r (search r root) fun j => exp (-(Numerics.prob root / budget r * score r root j)) := by
  obtain ⟨L, e⟩ := search_eq
  --> L : ℕ
  --> e : ∀ (r root : ℕ) (d : Chance.Draw), search r root d = launch r root (nest r root L (origin r root)) d
  rewrite [funext (e r root)]
  --> ⊢ Out r (launch r root (nest r root L (origin r root))) …
  clear e
  have right : ∀ k X, Right r root k X (nest r root L X) := by
    induction L with
    --> ⊢ ∀ (k : ℕ) (X : ℕ → ℕ), Right r root k X (nest r root 0 X)
    | zero => exact right_slow hr ht
    --> ih : ∀ (k : ℕ) (X : ℕ → ℕ), Right r root k X (nest r root L X)
    --> ⊢ ∀ (k : ℕ) (X : ℕ → ℕ), Right r root k X (nest r root (L + 1) X)
    | succ L ih => rewrite [nest]; /-> ⊢ ∀ (k : ℕ) (X : ℕ → ℕ), Right r root k X (wrap r root (nest r root L) X) -/ exact right_wrap hr ht ih
  have lanes (l) (hl : l < 4) : lane (origin r root) (l * n) = port (if l < 2 then 0 else r) (NS + (l % 2 * NM + root)) := by
    ext i
    --> i : Fin n
    --> ⊢ lane (origin r root) (l * n) i = port (if l < 2 then 0 else r) (NS + (l % 2 * NM + root)) i
    have e (i) : origin r root i = pool (addr (if i < 2 * n then 0 else r) (NS + (i / n % 2 * NM + root)) + i % n) := by kernel_rfl
    simp only [lane, port, e, show l * n + i < 2 * n ↔ l < 2 by interval_cases l <;> omega]
    --> ⊢ ↑(pool (addr (if l < 2 then 0 else r) (NS + ((l * n + ↑i) / n % 2 * NM + root)) + (l * n + ↑i) % n)) = ↑(pool (addr (if l < 2 then 0 else r) (NS + (l % 2 * NM + root)) + ↑i))
    simp [mul_comm l, Nat.mul_add_div (NeZero.pos n), Nat.mod_eq_of_lt i.2, Nat.div_eq_of_lt i.2]
  simp [Nat.forall_lt_succ_right, -Order.lt_two_iff] at lanes
  --> lanes : ((lane (origin r root) 0 = port 0 (NS + root) ∧ lane (origin r root) n = port 0 (NS + (NM + root))) ∧ lane (origin r root) (2 * n) = port r (NS + root)) ∧ lane (origin r root) (3 * n) = port r (NS + (NM + root))
  have e : truth r root (K + 1) (bit (cls (NS + root))) (origin r root) (shift 0 root * (min r 1 : ℕ) - shift r root) = score r root := by
    ext j
    --> j : Bool  ⊢ truth r root (K + 1) (bit (cls (NS + root))) (origin r root) … j = score r root j
    rcases r with _ | r <;> cases j <;> simp [truth, score, gap, lanes] <;> ring
  have ⟨a, b, _⟩ := merge_lt ht
  --> a : NS + root < NW;  b : NS + (NM + root) < NW;  right✝ : NS + (NS + root) < NW
  have ⟨p0, _, _, c, _⟩ := (fact% merges) root ht
  --> p0 : 0 < Numerics.prob root;  left✝¹ : 0 ≤ share root;  left✝ : share root ≤ 1
  --> c : cls (NS + (NM + root)) = cls (NS + root)
  --> right✝ : bit (cls (dest (NS + (NS + root)))) = bit (cls (NS + root)) ∧ ∀ r < 3, merges (addr r (NS + root)) (addr r (NS + (NM + root))) (coef1 r root) (coef2 r root) (addr r (dest (NS + (NS + root)))) = 1
  have bl := bit_lt (cls_lt a)
  --> bl : bit (cls (NS + root)) < 2
  rewrite [← e]
  --> ⊢ Out r … fun j => rexp (-(Numerics.prob root / budget r * truth r root (K + 1) (bit (cls (NS + root))) (origin r root) (shift 0 root * ↑(min r 1) - shift r root) j))
  refine right K _ le_rfl _ 0 0 0 (by simp [Agree, vec]) _ _ _ _ _ _ _ (cls_lt a) (by omega) (fun i => le_min ?_ ?_) (fun j => ?_)
    _ 0 1 1 (div_pos p0 ((fact% slopes).2.2.1 r hr)) (by simp)
  --> i : Fin n
  --> ⊢ ↑(min (mul (start root) (cc (NS + root))) (cc (NS + (NM + root)))) / 2 ^ 28 * lv (cls (NS + root)) i ≤ scaled (start root) (lane (origin r root) 0) i
  · have := lv_pos (cls_lt a) i
    --> this : 0 < lv (cls (NS + root)) i
    simp only [lanes, scaled, Pi.smul_apply, smul_eq_mul]
    --> ⊢ … ≤ ↑(start root) / 2 ^ 62 * port 0 (NS + root) i
    grw [min_le_left, (mul_bounds _ _).1, ← (port_mem three_pos a i).1]
    --> ⊢ ↑(start root) / 2 ^ 62 * ↑(cc (NS + root)) / 2 ^ 28 * lv (cls (NS + root)) i ≤ ↑(start root) / 2 ^ 62 * (↑(cc (NS + root)) / 2 ^ 28 * lv (cls (NS + root)) i)
    linarith
  --> i : Fin n
  --> ⊢ ↑(min (mul (start root) (cc (NS + root))) (cc (NS + (NM + root)))) / 2 ^ 28 * lv (cls (NS + root)) i ≤ lane (origin r root) n i
  · have := lv_pos (cls_lt a) i
    --> this : 0 < lv (cls (NS + root)) i
    simp only [lanes]
    --> ⊢ … ≤ port 0 (NS + (NM + root)) i
    grw [min_le_right, ← (port_mem three_pos b i).1, c]
  --> j : Bool  ⊢ … ≤ limit r 1000000 j
  have ⟨_, _, g0, g1, _⟩ := fact% renew
  --> left✝¹ : stay + 0.17 * leave < 1;  left✝ : stay * (1 + num 3) + leave * (1 + 0.17 * num 3) ≤ 1 + num 3
  --> g0 : 0 < gain;  g1 : gain ≤ 100;  right✝ : 8 * gain * (num 3 + 1010 * (theta - 1)) ≤ 1
  have x := abs_le.1 (gap_mem hr ht hr 0)
  --> x : -44 ≤ gap r root r 0 ∧ gap r root r 0 ≤ 44
  have y := abs_le.1 (gap_mem three_pos ht hr (K + 1))
  --> y : -44 ≤ gap 0 root r (K + 1) ∧ gap 0 root r (K + 1) ≤ 44
  rw [e]
  --> ⊢ score r root j ≤ limit r 1000000 j
  rcases r with _ | r <;> cases j <;> simp [score, limit, wide] <;> try linarith only [x, y]
  --> hr : 0 < 3;  right : ∀ (k : ℕ) (X : ℕ → ℕ), Right 0 root k X (nest 0 root L X)
  --> lanes : ((lane (origin 0 root) 0 = port 0 (NS + root) ∧ lane (origin 0 root) n = port 0 (NS + (NM + root))) ∧ lane (origin 0 root) (2 * n) = port 0 (NS + root)) ∧ lane (origin 0 root) (3 * n) = port 0 (NS + (NM + root))
  --> e : truth 0 root (K + 1) (bit (cls (NS + root))) (origin 0 root) (shift 0 root * ↑(min 0 1) - shift 0 root) = score 0 root
  --> x : -44 ≤ gap 0 root 0 0 ∧ gap 0 root 0 0 ≤ 44
  --> y : -44 ≤ gap 0 root 0 (K + 1) ∧ gap 0 root 0 (K + 1) ≤ 44
  --> ⊢ gain * (|gap 0 root 1 (K + 1) - gap 0 root 0 0| + |gap 0 root 2 (K + 1) - gap 0 root 0 0|) ≤ 1000000 / 2
  grw [abs_sub, abs_sub, gap_mem hr ht hr, gap_mem hr ht, gap_mem hr ht, g1] <;> norm_num

theorem score_le (hr : r < 3) (j : Bool) : ∑ i ∈ range NM, Numerics.prob i * score r i j ≤ cond j (most2 r) (most1 r) := by
  have ⟨T, e, m⟩ := Out.sum fun i hi => out_search hr (mem_range.1 hi)
  --> T : Chance.Draw → Bool → ℝ
  --> e : ∀ (d : Chance.Draw), Enc r ((fun d => ∑ i ∈ range NM, search r i (Chance.part d i)) d) (T d)
  --> m : ∀ (j : Bool), Mean (fun d => rexp (-T d j)) ((fun j => rexp (-∑ i ∈ range NM, Numerics.prob i / budget r * score r i j)) j)
  have B := (fact% slopes).2.2.1 r hr
  --> B : 0 < budget r
  have := (m j).chernoff (fact% chance) fun d ⟨a, b, c, _⟩ => (e d).accept (by interval_cases r; exacts [c, a, b]) B j
  --> this : ∑ i ∈ range NM, Numerics.prob i / budget r * score r i j ≤ (bif j then most2 r else most1 r) / budget r
  simpa only [div_mul_eq_mul_div, ← sum_div, div_le_div_iff_of_pos_right B] using this

theorem growth_diff (hr : r < 3) (r0 : r ≠ 0) :
    growth 0 - growth r ≤ (most1 r + loose) / mass ∧ growth r - growth 0 ≤ (most2 r + loose) / mass := by
  have g := (fact% renew).2.2.1
  --> g : 0 < gain
  have c : |∑ i ∈ range NM, Numerics.prob i * (gap 0 i r (K + 1) - gap 0 i 0 0)| ≤ most2 0 / gain := by
    grw [abs_sum_le_sum_abs, le_div_iff₀ g, sum_mul]
    --> ⊢ ∑ i ∈ range NM, |Numerics.prob i * (gap 0 i r (K + 1) - gap 0 i 0 0)| * gain ≤ most2 0
    refine le_trans (sum_le_sum fun i hi => ?_) (score_le three_pos true)
    --> i : ℕ;  hi : i ∈ range NM
    --> ⊢ |Numerics.prob i * (gap 0 i r (K + 1) - gap 0 i 0 0)| * gain ≤ Numerics.prob i * score 0 i true
    have p := ((fact% merges) i (mem_range.1 hi)).1
    --> p : 0 < Numerics.prob i
    rw [abs_mul, abs_of_pos p, mul_assoc, mul_comm _ gain]
    --> ⊢ Numerics.prob i * (gain * |gap 0 i r (K + 1) - gap 0 i 0 0|) ≤ Numerics.prob i * score 0 i true
    interval_cases r <;> simp_all [score]
  have a := score_le hr false
  --> a : ∑ i ∈ range NM, Numerics.prob i * score r i false ≤ bif false then most2 r else most1 r
  have b := score_le hr true
  --> b : ∑ i ∈ range NM, Numerics.prob i * score r i true ≤ bif true then most2 r else most1 r
  simp only [score, if_neg r0, cond_true, cond_false, neg_sub, mul_sub, sum_sub_distrib, abs_le] at a b c
  --> a : ∑ x ∈ range NM, Numerics.prob x * gap r x r 0 - ∑ x ∈ range NM, Numerics.prob x * gap 0 x r (K + 1) ≤ most1 r
  --> b : ∑ x ∈ range NM, Numerics.prob x * gap 0 x r (K + 1) - ∑ x ∈ range NM, Numerics.prob x * gap r x r 0 ≤ most2 r
  --> c : -(most2 0 / gain) ≤ ∑ x ∈ range NM, Numerics.prob x * gap 0 x r (K + 1) - ∑ x ∈ range NM, Numerics.prob x * gap 0 x 0 0 ∧ ∑ x ∈ range NM, Numerics.prob x * gap 0 x r (K + 1) - ∑ x ∈ range NM, Numerics.prob x * gap 0 x 0 0 ≤ most2 0 / gain
  constructor <;> rw [le_div_iff₀ (fact% slopes).2.1, loose] <;> linarith [abs_le.1 (growth_eq hr), abs_le.1 (growth_eq three_pos)]

theorem upper : _root_.value ≤ (num 2 + log (t0 / 4294967296) / 16 +
    (most1 0 + slack + ∑ j ∈ range NS, flow j * log (grow j)) / mass + max (excess 1) (excess 2)) / log 2 := by
  have ⟨d, tan, fin⟩ := value_le
  --> d : ℝ → ℝ;  tan : ∀ r < 3, ∀ s < 3, growth r + (log (tr s) - log (tr r)) * d (log (tr r)) ≤ growth s
  --> fin : ∀ (a b : ℝ), d a < 1 / 16 → 1 / 16 < d b → ∃ x ∈ Set.uIcc a b, _root_.value * log 2 + growth 0 + (x - log (tr 0)) * d (log (tr 0)) ≤ num 2 + x / 16
  have ⟨_, m, _, s⟩ := fact% slopes
  --> left✝¹ : NS ≤ NM;  m : 0 < mass;  left✝ : ∀ r < 3, 0 < budget r
  --> s : ∀ r < 2, (most1 (r + 1) + loose) / mass + tilted (r + 1) / 16 < 0
  have g0 : -growth 0 ≤ (most1 0 + slack + ∑ j ∈ range NS, flow j * log (grow j)) / mass := by
    have := score_le three_pos false
    --> this : ∑ i ∈ range NM, Numerics.prob i * score 0 i false ≤ bif false then most2 0 else most1 0
    simp [score] at this
    --> this : ∑ x ∈ range NM, Numerics.prob x * gap 0 x 0 0 ≤ most1 0
    exact (le_div_iff₀ m).2 (by linarith [abs_le.1 (growth_eq three_pos)])
  have h1 : 1 < 3 := by simp
  have h2 : 2 < 3 := by simp
  have g1 := growth_diff h1 one_ne_zero
  --> g1 : growth 0 - growth 1 ≤ (most1 1 + loose) / mass ∧ growth 1 - growth 0 ≤ (most2 1 + loose) / mass
  have g2 := growth_diff h2 two_ne_zero
  --> g2 : growth 0 - growth 2 ≤ (most1 2 + loose) / mass ∧ growth 2 - growth 0 ≤ (most2 2 + loose) / mass
  have e (r) : (tt r / 4294967296 : ℝ) = tr r := by norm_num [tr]
  have l1 := sub_pos.2 (log_lt_log (tr_pos three_pos) tr_order.2.1)
  --> l1 : 0 < log (tr 1) - log (tr 0)
  have l2 := sub_neg.2 (log_lt_log (tr_pos h2) tr_order.1)
  --> l2 : log (tr 2) - log (tr 0) < 0
  have s1 := s 0 two_pos
  --> s1 : (most1 (0 + 1) + loose) / mass + tilted (0 + 1) / 16 < 0
  have s2 := s 1 one_lt_two
  --> s2 : (most1 (1 + 1) + loose) / mass + tilted (1 + 1) / 16 < 0
  simp only [excess, tilted, t0, e, Nat.reduceAdd, Nat.reduceSub] at s1 s2 ⊢
  --> s1 : (most1 1 + loose) / mass + (log (tr 1) - log (tr 0)) / 16 < 0
  --> s2 : (most1 2 + loose) / mass + (log (tr 2) - log (tr 0)) / 16 < 0
  --> ⊢ _root_.value ≤ (num 2 + log (tr 0) / 16 + … + max (((most2 1 + loose) / mass - (log (tr 1) - log (tr 0)) / 16) * -(log (tr 2) - log (tr 0)) / (log (tr 1) - log (tr 0))) (((most2 2 + loose) / mass - (log (tr 2) - log (tr 0)) / 16) * -(log (tr 1) - log (tr 0)) / (log (tr 2) - log (tr 0)))) / log 2
  obtain ⟨x, hx, h⟩ := fin (log (tr 2)) (log (tr 1)) (by nlinarith only [tan 2 h2 0 three_pos, s2, l2, g2.1])
    (by nlinarith only [tan 1 h1 0 three_pos, s1, l1, g1.1])
  --> x : ℝ;  hx : x ∈ Set.uIcc (log (tr 2)) (log (tr 1))
  --> h : _root_.value * log 2 + growth 0 + (x - log (tr 0)) * d (log (tr 0)) ≤ num 2 + x / 16
  rw [Set.uIcc_of_le (by linarith)] at hx
  --> hx : x ∈ Set.Icc (log (tr 2)) (log (tr 1))
  grw [le_div_iff₀ (log_pos one_lt_two), ← show (log (tr 0) - x) * (d (log (tr 0)) - 1 / 16) ≤ max _ _ from ?_]
  --> ⊢ _root_.value * log 2 ≤ … + (log (tr 0) - x) * (d (log (tr 0)) - 1 / 16)
  · linarith only [h, g0]
  --> ⊢ (log (tr 0) - x) * (d (log (tr 0)) - 1 / 16) ≤ …
  rw [le_max_iff, le_div_iff₀ l1, le_div_iff_of_neg l2]
  --> ⊢ … * (log (tr 1) - log (tr 0)) ≤ … ∨ … ≤ (log (tr 0) - x) * (d (log (tr 0)) - 1 / 16) * (log (tr 2) - log (tr 0))
  refine (le_total 0 (d (log (tr 0)) - 1 / 16)).imp (fun k => ?_) fun k => ?_
  --> k : 0 ≤ d (log (tr 0)) - 1 / 16
  --> ⊢ (log (tr 0) - x) * (d (log (tr 0)) - 1 / 16) * (log (tr 1) - log (tr 0)) ≤ ((most2 1 + loose) / mass - (log (tr 1) - log (tr 0)) / 16) * -(log (tr 2) - log (tr 0))
  · nlinarith only [tan 0 three_pos 1 h1, g1.2, l2, hx.1, mul_nonneg k l1.le]
  --> k : d (log (tr 0)) - 1 / 16 ≤ 0
  --> ⊢ ((most2 2 + loose) / mass - (log (tr 2) - log (tr 0)) / 16) * -(log (tr 1) - log (tr 0)) ≤ (log (tr 0) - x) * (d (log (tr 0)) - 1 / 16) * (log (tr 2) - log (tr 0))
  · nlinarith only [tan 0 three_pos 2 h2, g2.2, l1, hx.2, mul_nonneg_of_nonpos_of_nonpos k l2.le]

end RD

end
end

section -- Up.Main


theorem main : Facts → Upper (0.08399275668921933) :=
  fun h => have := Fact.mk h; RD.upper.trans (fact% bound)

end
```
